# The hydride ion in an intense laser field: bounds proved in Lean

## Problem

I want a rigorous lower bound on the ground-state energy of the hydride ion H⁻ in an intense, linearly polarised laser field of high frequency. In the frame of Kramers and Henneberger, which quivers with the electrons, the proton swings along the z axis with an amplitude α of 3 bohr, and the electrons feel only its average over a cycle. So in atomic units H = ∑ (-∇²/2 - V) + 1/r₁₂, where V is the mean over t of the inverse distance from the point (0, 0, α cos t). The proton lingers at its turning points, so the ion stretches and begins to resemble a molecule. This is the model of the stabilisation of atoms in very intense light. The known value, from my own variational calculation, is -0.28900 hartree.

## Result

The exact value is between -0.289006241690 and -0.289006238444. The bounds differ by 1.1e-8 of the size of the lower one. The known value quoted above is only approximate.

## The claim in Lean 4

```lean
import Mathlib

open MeasureTheory

abbrev Space := EuclideanSpace ℝ (Fin 3)

/-- The charge of the nucleus. -/
noncomputable def charge : ℝ := 1

/-- The amplitude with which the laser makes a free electron quiver. -/
noncomputable def amplitude : ℝ := 3

/-- The potential at `r` of a unit charge that swings along the last axis, averaged over a cycle. -/
noncomputable def dressed (r : Space) : ℝ :=
  (∫ t in (0 : ℝ)..Real.pi, 1 / ‖r - !₂[0, 0, amplitude * Real.cos t]‖) / Real.pi

/-- The potential energy of electrons at `x`. -/
noncomputable def potential {N : ℕ} (x : Fin N → Space) : ℝ :=
  ∑ i, ((∑ j ∈ Finset.Iio i, 1 / ‖x i - x j‖) - charge * dressed (x i))

noncomputable def kinetic {N : ℕ} (ψ : (Fin N → Space) → ℝ) (x : Fin N → Space) : ℝ :=
  ∑ i, ∑ k, fderiv ℝ ψ x (Pi.single i (EuclideanSpace.single k 1)) ^ 2 / 2

/-- Every state of `N` electrons, of which the first `up` have spin up, has energy at least `E`. -/
def EnergyAtLeast (N up : ℕ) (E : ℝ) : Prop :=
  ∀ ψ : (Fin N → Space) → ℝ, ContDiff ℝ (⊤ : ℕ∞) ψ → HasCompactSupport ψ →
    (∀ i j : Fin N, i ≠ j → (i.val < up ↔ j.val < up) → ∀ x, ψ (x ∘ Equiv.swap i j) = -ψ x) →
    E * ∫ x, ψ x ^ 2 ≤ ∫ x, (kinetic ψ x + potential x * ψ x ^ 2)

def Claim (bound : ℝ) : Prop :=
  EnergyAtLeast 2 1 bound
```

## Numerical facts

These assertions were checked in ball arithmetic. The proof assumes them, as the proposition `Facts` about exact real numbers, with their definitions in the namespace `Numerics`. A body of `...` stands for an array in the certificate.

```python
bits = 128
Zc = real(1)
amp = real(3)
lower = real(-0.289006241690)
upper = real(-0.289006238444)

def rp(i: Nat) -> Real: ...
def np(i: Nat) -> Nat: ...

def sg(s: Nat) -> Real:
    return 1 if s == 0 else -1
def half(i: Nat, j: Nat) -> Real:
    return 1 / 2 if i == j else 1
def ga(a: Real, m: Real, x: Real) -> Real:
    return exp(-a * (x - m) ** 2)
# The overlap of two Gaussians, and of two even pairs of Gaussians.
def ov(a: Real, m: Real, b: Real, n: Real) -> Real:
    return ga(a * b / (a + b), m, n) * sqrt(pi / (a + b))
def eve(a: Real, m: Real, b: Real, n: Real) -> Real:
    c = a * b / (a + b)
    return 2 * (ga(c, m, n) + ga(c, m, -n)) * sqrt(pi / (a + b))

# ---------- 1. Sums of exponentials in s = r^2, compared with 1/r ----------
# Sum q uses the exponents xa(q - 3, .). 0: above -1/r. 1: above 1/r. 2: above the squared error of sum 4.
# 3: above the square of sum 4. 4: a short fit of 1/r. 5: a crude one above 1/r. 6: a crude one above -1/r.
def xn(l: Nat) -> Nat: ...
def xa(l: Nat, k: Nat) -> Real: ...
def xc(q: Nat, k: Nat) -> Real: ...
def eta(q: Nat, i: Nat) -> Real: ...
def sgrid(i: Nat) -> Real: ...
ncell = np(0)
hb = rp(0)
tiny = 1 / real(10) ** 20
def sig(q: Nat) -> Real:
    return -1 if q == 0 or q == 6 else 0 if q == 2 or q == 3 else 1
def rootder(n: Nat, s: Real) -> Real:
    return prod(-(k + 1 / 2) for k in range(n)) / (s ** n * sqrt(s))
def expder(c: Real, a: Real, n: Nat, s: Real) -> Real:
    return c * (-a) ** n * exp(-a * s)
def der(q: Nat, n: Nat, s: Real) -> Real:
    return (sum(expder(xc(q, k), xa(q - 3, k), n, s) for k in range(xn(q - 3))) + -sig(q) * rootder(n, s)
            + sum(expder(-(xc(4, u) * xc(4, v)), xa(1, u) + xa(1, v), n, s) for u in range(xn(1) if q == 3 else 0) for v in range(xn(1))))
def derbound(q: Nat, s: Real) -> Real:
    return (sum(abs(expder(xc(q, k), xa(q - 3, k), 10, s)) for k in range(xn(q - 3))) + abs(-sig(q) * rootder(10, s))
            + sum(abs(expder(-(xc(4, u) * xc(4, v)), xa(1, u) + xa(1, v), 10, s)) for u in range(xn(1) if q == 3 else 0) for v in range(xn(1))))
def vary(q: Nat, i: Nat) -> Real:
    return sum((derbound(q, sgrid(i)) if n == 9 else abs(der(q, n + 1, sgrid(i)))) * ((sgrid(i + 1) - sgrid(i)) ** (n + 1) / factorial(n + 1)) for n in range(10))
def least(q: Nat, i: Nat) -> Real:
    return der(q, 0, sgrid(i)) - vary(q, i) + eta(q, 0) + eta(q, 1) / sgrid(i + 1)
#: ends
assert sqrt(sgrid(0)) <= tiny and 1 / tiny <= sqrt(sgrid(ncell)) and 1 / 1000000 <= hb
#: sums
assert all(all(0 < xa(q - 3, k) for k in range(xn(q - 3))) and sum(abs(xc(q, k)) for k in range(xn(q - 3))) <= 1 / tiny
           and sum(abs(xc(q, k)) / xa(q - 3, k) for k in range(xn(q - 3))) <= 1 / tiny
           and all((0 if q == 6 else (2 + sum(abs(xc(4, k)) for k in range(xn(1)))) * tiny) <= eta(q, i) for i in range(2)) for q in range(7))
#: cells
assert all(0 < sgrid(i) and all(q == 2 or q == 4 or 0 <= least(q, i) for q in range(7))
           and (abs(der(4, 0, sgrid(i))) + vary(4, i)) ** 2 <= least(2, i) * (1 + hb / sgrid(i + 1)) for i in range(ncell))

# ---------- 2. A mixture of Gaussians within tv of the law of cos t ----------
def mixt(j: Nat) -> Real: ...
def mixp(j: Nat) -> Real: ...
def mixd(j: Nat) -> Real: ...
def cellt(i: Nat) -> Real: ...
def window(i: Nat, c: Nat) -> Nat: ...
nmix = np(1)
nsub = np(2)
nyc = np(3)
def htan(t: Real) -> Real:
    return 1 - 2 / (exp(2 * t) + 1)
@table(nmix)
def mixy(j: Nat) -> Real:
    return htan(mixt(j))
@table(nyc + 1)
def ygrid(i: Nat) -> Real:
    return htan(cellt(i // nsub) + (cellt(i // nsub + 1) - cellt(i // nsub)) * (i % nsub) / nsub)
def cubic(n: Nat, a: Real, p: Real) -> Real:
    return (1 if n == 0 else a if n == 1 else a * a / 2 - p if n == 2 else a * (a * a / 6 - p) if n == 3
            else p * (p - a * a) / 2 if n == 4 else a * p * p / 2 if n == 5 else -p * p * p / 6)
# A lower bound on max(0, a + b x + c x^2 + d x^3)^2 (1 - (m + x)^2) for |x| <= h.
def sqlow(a: Real, b: Real, c: Real, d: Real, m: Real, h: Real) -> Real:
    e = a * a - abs(c * c + 2 * b * d) * h ** 4 - abs(2 * c * d) * h ** 5
    f = 2 * a * b
    g = b * b + 2 * a * c
    k = 2 * (a * d + b * c)
    w = 1 - m * m
    return (0 if a < abs(b) * h ** 1 + abs(c) * h ** 2 + abs(d) * h ** 3 else
            e * w - abs(f * w - 2 * m * e) * h ** 1 - abs(g * w - 2 * m * f - e) * h ** 2 - abs(k * w - 2 * m * g - f) * h ** 3
            - abs(-2 * m * k - g) * h ** 4 - abs(-k) * h ** 5)
def mixlow(o: Nat, n: Nat, s: Nat, m: Real, h: Real) -> Real:
    @table(n, 2 if o == 0 else 1)
    def e(j: Nat, b: Nat) -> Real:
        return mixd(o + j) * ga(mixp(o + j), sg(s) * sg(b) * mixy(o + j), m)
    @table(n, 2 if o == 0 else 1)
    def a(j: Nat, b: Nat) -> Real:
        return -2 * mixp(o + j) * (m - sg(s) * sg(b) * mixy(o + j))
    def f(k: Nat) -> Real:
        return sum(e(j, b) * cubic(k, a(j, b), mixp(o + j)) for j in range(n) for b in range(2 if o == 0 else 1))
    return sqlow(f(0) - abs(f(4)) * h ** 4 - abs(f(5)) * h ** 5 - abs(f(6)) * h ** 6, f(1), f(2), f(3), m, h)
def cover(i: Nat) -> Real:
    return min(1 / pi, sqrt(mixlow(window(i // nsub, 0), window(i // nsub, 1), window(i // nsub, 2),
                                   (ygrid(i) + ygrid(i + 1)) / 2, (ygrid(i) - ygrid(i + 1)) / 2)))
#: mix
assert all(0 < mixp(j) and 0 <= mixd(j) for j in range(nmix)) and sum(mixd(j) * (2 * sqrt(pi / mixp(j))) for j in range(nmix)) <= 1
#: ygrid
assert all(-1 <= ygrid(i + 1) and ygrid(i + 1) <= ygrid(i) and ygrid(i) <= 1 and window(i // nsub, 0) + window(i // nsub, 1) <= nmix for i in range(nyc))
tv = show(1 - sum(cover(i) * (arcsin(ygrid(i)) - arcsin(ygrid(i + 1))) for i in range(nyc)))
# The mean of exp(-a (z - amp y)^2) over the mixture has these coefficients and exponents.
def prc(a: Real, j: Nat) -> Real:
    return mixd(j) * sqrt(pi / (mixp(j) + a * amp ** 2))
def pra(a: Real, j: Nat) -> Real:
    return mixp(j) * a / (mixp(j) + a * amp ** 2)

# ---------- 3. Two one-electron inequalities, o = 0 and 1, which give the gap ----------
rho = rp(1)       # The level below which there is only one symmetric state,
theta = rp(2)     # even without this share of the kinetic energy.
share = rp(3)     # The share of the repulsion that is bounded pointwise.
uoff = rp(4)
spread = rp(5)
kinc = (1 - theta) / 2 - 4 * Zc * eta(5, 1)
def ow(o: Nat, i: Nat) -> Real: ...    # 0: the rank-one weight. 1: Poincare's share. 2, 3: shares of the norm. 4: the grid's unit.
def oc(o: Nat, i: Nat) -> Nat: ...     # 0, 1: cells. 2, 3: types. 4: heat times. 5: bin width.
# The repulsion is at least ucore(|x|^2) + ucore(|y|^2) - 2 uoff.
def corer(k: Nat) -> Real: ...
def corew(k: Nat) -> Real: ...
def rgrid(i: Nat) -> Real: ...
nrg = np(14)
def ucore(s: Real) -> Real:
    return sum(corew(k) / (max(sqrt(s), corer(k)) + corer(k)) for k in range(np(13)))
@table(nrg + 1)
def unodes(i: Nat) -> Real:
    return ucore(rgrid(i) ** 2) - uoff
#: pair
assert rgrid(0) == 0 and all(0 <= rgrid(i) and all(unodes(i) + unodes(j) <= (1 / (rgrid(i + 1) + rgrid(j + 1)) if i < nrg and j < nrg else 0)
                                                   for j in range(nrg + 1)) for i in range(nrg + 1))
def orba(i: Nat, d: Nat) -> Real: ...
def orbw(i: Nat) -> Real: ...
norb = np(4)
def orbs(i: Nat, j: Nat) -> Real:
    return orbw(i) * orbw(j) * prod(sqrt(pi / (orba(i, d) + orba(j, d))) for d in range(3))
orbn = sum(orbs(i, j) for i in range(norb) for j in range(norb))
#: orb
assert all(0 < orba(i, d) for i in range(norb) for d in range(3)) and 0 < orbn and sum(
    orbs(i, j) * sum(1 / (2 * (orba(i, d) + orba(j, d))) for d in range(3)) for i in range(norb) for j in range(norb)) <= spread * orbn
#: gap
assert (0 <= Zc and 0 < theta and 0 <= share and share <= 1 and all(0 < corer(k) and 0 <= corew(k) for k in range(np(13))) and 0 < spread and eta(6, 0) == 0 and eta(6, 1) == 0
        and all(0 <= xc(5, k) for k in range(xn(2))) and all(xc(6, k) <= 0 for k in range(xn(3))))
def scn(o: Nat) -> Nat:
    return 1 if o == 0 else xn(3)
def sca(o: Nat, k: Nat) -> Real:
    return 0 if o == 0 else xa(3, k)
def scc(o: Nat, k: Nat) -> Real:
    return 1 if o == 0 else -xc(6, k) * exp(-xa(3, k) * spread)
def screen(o: Nat, s: Real) -> Real:
    return sum(scc(o, k) * exp(-sca(o, k) * s) for k in range(scn(o)))
def repel(o: Nat, s: Real) -> Real:
    return share * ucore(s) + o * (1 - share) * screen(1, s)
def level(o: Nat) -> Real:
    return rho / 2 + o * ow(0, 0) + share * uoff + Zc * eta(5, 0)
@table(2, np(5))
def repelbin(o: Nat, b: Nat) -> Real:
    return share * ucore((oc(o, 5) * (b + 1)) * ow(o, 4) ** 2)

def ta(o: Nat, d: Nat, t: Nat) -> Real: ...
def tm(o: Nat, d: Nat, t: Nat) -> Real: ...
def ty(o: Nat, j: Nat, d: Nat) -> Nat: ...
def gc(o: Nat, j: Nat) -> Real: ...
def st(o: Nat, t: Nat) -> Nat: ...
def gn(o: Nat, d: Nat, i: Nat) -> Nat: ...
def pidx(o: Nat, i: Nat, k: Nat) -> Nat: ...
def ht(o: Nat, k: Nat) -> Real: ...
def hw(o: Nat, k: Nat) -> Real: ...
def hv(o: Nat, j: Nat) -> Real: ...
maxtype = np(6)
maxnode = np(7)
maxg = np(8)
def ng(o: Nat) -> Nat:
    return st(o, oc(o, 3))
def gx(o: Nat, d: Nat, i: Nat) -> Real:
    return gn(o, d, i) * ow(o, 4)
def gA(o: Nat, j: Nat, d: Nat) -> Real:
    return ta(o, d // 2, ty(o, j, d))
def gM(o: Nat, j: Nat, d: Nat) -> Real:
    return tm(o, d // 2, ty(o, j, d))
#: list
assert all(st(o, 0) == 0 and all(st(o, t) <= st(o, t + 1) and all(ty(o, st(o, t) + q, 2) == t for q in range(st(o, t + 1) - st(o, t))) for t in range(oc(o, 3)))
           and all(0 < gc(o, j) and all(0 < gA(o, j, d) for d in range(3)) for j in range(ng(o))) and all(gn(o, d, 0) == 0 and all(gx(o, d, i + 1) <= gx(o, d, i + 2) for i in range(oc(o, d))) for d in range(2))
           and 0 <= ow(o, 0) and ow(o, 1) <= kinc and 0 < ow(o, 2) and 0 < ow(o, 3) and 0 < oc(o, 4) and ht(o, 0) == 0
           and all(0 <= ht(o, k) for k in range(oc(o, 4))) and 0 < oc(o, 5) for o in range(2))
#: pidx
assert all(pidx(o, i, k) < ng(o) and all(gA(o, pidx(o, i, k), d) == orba(i, d) + sca(o, k) and gM(o, pidx(o, i, k), d) == 0 for d in range(3))
           for o in range(2) for i in range(norb) for k in range(scn(o)))
# Values at the nodes whose linear interpolation is above, or below, a Gaussian.
def above(o: Nat, d: Nat, a: Real, m: Real, i: Nat) -> Real:
    return exp(-a * (gx(o, d, i) - m if i < oc(o, d) else max(gx(o, d, i) - m, 0)) ** 2
               + a * max((gx(o, d, i + 1) - gx(o, d, i)) ** 2, (gx(o, d, i) - gx(o, d, i - 1)) ** 2) / 4)
def tangent(x: Real, y: Real) -> Real:
    return exp(min((x + y) / 2, min(x, y) + 1)) * (x - min((x + y) / 2, min(x, y) + 1) + 1)
def below(o: Nat, d: Nat, a: Real, m: Real, i: Nat) -> Real:
    return min(tangent(-a * (gx(o, d, i) - m) ** 2, -a * (gx(o, d, i + 1) - m) ** 2),
               tangent(-a * (gx(o, d, i) - m) ** 2, -a * (gx(o, d, i - 1) - m) ** 2)) if i < oc(o, d) else 0
@table(2, 2, 2, maxnode, maxtype)
def node(o: Nat, e: Nat, d: Nat, i: Nat, t: Nat) -> Real:
    return (below(o, d, ta(o, d, t), tm(o, d, t), i) + below(o, d, ta(o, d, t), -tm(o, d, t), i) if e == 0 else
            above(o, d, ta(o, d, t), tm(o, d, t), i) + above(o, d, ta(o, d, t), -tm(o, d, t), i))
@table(2, maxnode, xn(2))
def vnodex(o: Nat, i: Nat, u: Nat) -> Real:
    return above(o, 0, xa(2, u), 0, i)
@table(2, maxnode, xn(2))
def vnodez(o: Nat, i: Nat, u: Nat) -> Real:
    return sum(prc(xa(2, u), j) * (above(o, 1, pra(xa(2, u), j), amp * mixy(j), i) + above(o, 1, pra(xa(2, u), j), -(amp * mixy(j)), i)) for j in range(nmix)) + tv
@table(2, 2, maxnode, scn(1))
def unode(o: Nat, d: Nat, i: Nat, u: Nat) -> Real:
    return below(o, d, sca(1, u), 0, i)
@table(2, 2, maxg)
def gw(o: Nat, e: Nat, j: Nat) -> Real:
    return gc(o, j) if e == 0 else gc(o, j) * (1 / (2 * min(gA(o, j, 0), min(gA(o, j, 1), gA(o, j, 2)))))
# At height k only the types wl(o, k, .) matter. A column of the grid and its mirror image are checked together.
def wn(o: Nat, k: Nat) -> Nat: ...
def wl(o: Nat, k: Nat, q: Nat) -> Nat: ...
#: windows
assert all(wl(o, k, q) < oc(o, 3) for o in range(2) for k in range(oc(o, 1) + 1) for q in range(wn(o, k)))
#: sparse
assert all(abs(node(o, e, 1, k, t) - sum(node(o, e, 1, k, t) if wl(o, k, q) == t else 0 for q in range(wn(o, k)))) <= ow(o, 5) and abs(node(o, e, 1, k, t)) <= 1000
           for o in range(2) for e in range(2) for k in range(oc(o, 1) + 1) for t in range(oc(o, 3)))
def plane(o: Nat, i: Nat, j: Nat, e: Nat, t: Nat) -> Real:
    return sum(gw(o, e, st(o, t) + q) * node(o, e, 0, i, ty(o, st(o, t) + q, 0)) * node(o, e, 0, j, ty(o, st(o, t) + q, 1)) for q in range(st(o, t + 1) - st(o, t)))
def column(o: Nat, i: Nat, j: Nat) -> Nat:
    @table(2, oc(o, 3))
    def c(e: Nat, t: Nat) -> Real:
        return plane(o, i, j, e, t)
    @table(2)
    def slack(e: Nat) -> Real:
        return sum(abs(c(e, t)) * ow(o, 5) + abs(plane(o, j, i, e, t) - c(e, t)) * 1000 for t in range(oc(o, 3)))
    @table(xn(2))
    def v(u: Nat) -> Real:
        return Zc * xc(5, u) * vnodex(o, i, u) * vnodex(o, j, u)
    @table(scn(1))
    def w(u: Nat) -> Real:
        return o * (1 - share) * scc(1, u) * unode(o, 0, i, u) * unode(o, 0, j, u)
    base = level(o) + ow(o, 2) + ow(o, 3) + slack(0)
    return sum(0 if sum(v(u) * vnodez(o, k, u) for u in range(xn(2))) + base <= sum(c(0, wl(o, k, q)) * node(o, 0, 1, k, wl(o, k, q)) for q in range(wn(o, k)))
               + (repelbin(o, (gn(o, 0, i + 1) ** 2 + gn(o, 0, j + 1) ** 2 + gn(o, 1, k + 1) ** 2) // oc(o, 5)) if i < oc(o, 0) and j < oc(o, 0) and k < oc(o, 1) else 0)
               + sum(w(u) * unode(o, 1, k, u) for u in range(scn(1)))
               and sum(c(1, wl(o, k, q)) * node(o, 1, 1, k, wl(o, k, q)) for q in range(wn(o, k))) + slack(1) <= ow(o, 1) else 1 for k in range(oc(o, 1) + 1))
#: grid
assert all(column(o, i, j) == 0 for o in range(2) for i in range(oc(o, 0) + 1) for j in range(i + 1))

def heat(a: Real, t: Real) -> Real:
    return a / (1 + 4 * a * t)
def heatc(a: Real, t: Real) -> Real:
    return 1 / sqrt(1 + 4 * a * t)
@table(2, 2, 2, maxtype, maxtype, max(oc(0, 4), oc(1, 4)))
def hov(o: Nat, d: Nat, s: Nat, t: Nat, u: Nat, k: Nat) -> Real:
    return heatc(ta(o, d, u), ht(o, k)) * (ov(ta(o, d, t), tm(o, d, t), heat(ta(o, d, u), ht(o, k)), tm(o, d, u))
                                           + sg(s) * ov(ta(o, d, t), tm(o, d, t), heat(ta(o, d, u), ht(o, k)), -tm(o, d, u)))
@table(2, 2, 2, 2, maxg, maxg)
def green(o: Nat, a: Nat, b: Nat, c: Nat, i: Nat, j: Nat) -> Real:
    return sum(hw(o, k) * (hov(o, 0, a, ty(o, i, 0), ty(o, j, 0), k) * (hov(o, 0, b, ty(o, i, 1), ty(o, j, 1), k) * hov(o, 1, c, ty(o, i, 2), ty(o, j, 2), k)))
               for k in range(oc(o, 4))) if i < ng(o) and j < ng(o) else 0
@table(2, maxg, max(oc(0, 4), oc(1, 4)))
def hcoef(o: Nat, j: Nat, k: Nat) -> Real:
    return hw(o, k) * prod(heatc(gA(o, j, d), ht(o, k)) for d in range(3))
@table(2, maxg, max(oc(0, 4), oc(1, 4)), 3)
def hA(o: Nat, j: Nat, k: Nat, d: Nat) -> Real:
    return heat(gA(o, j, d), ht(o, k))
def resa(o: Nat, j: Nat, k: Nat) -> Real:
    return (1 if k == 0 else 0) - ow(o, 2) * hcoef(o, j, k)
def resb(o: Nat, j: Nat, k: Nat) -> Real:
    return (kinc - ow(o, 1)) * hcoef(o, j, k)
def respair(o: Nat, j: Nat, k: Nat, l: Nat) -> Real:
    def m(d: Nat) -> Real:
        return hA(o, j, k, d) * hA(o, j, l, d) / (hA(o, j, k, d) + hA(o, j, l, d))
    t = sum(m(d) for d in range(3))
    return prod(sqrt(pi / (hA(o, j, k, d) + hA(o, j, l, d))) for d in range(3)) * (
        resa(o, j, k) * resa(o, j, l) - 2 * t * (resa(o, j, k) * resb(o, j, l) + resb(o, j, k) * resa(o, j, l))
        + resb(o, j, k) * resb(o, j, l) * (4 * t ** 2 + 8 * sum(m(d) ** 2 for d in range(3))))
@table(2, maxg)
def gq(o: Nat, j: Nat) -> Real:
    return gc(o, j) / prod(sqrt(pi / gA(o, j, d)) for d in range(3))
@table(2, maxg)
def pv(o: Nat, j: Nat) -> Real:
    return sum(orbw(i) / sqrt(orbn) * scc(o, k) if pidx(o, i, k) == j else 0 for i in range(norb) for k in range(scn(o)))
@table(2, maxg)
def gr(o: Nat, j: Nat) -> Real:
    return gq(o, j) + (ow(o, 6) * pv(o, j)) ** 2
@table(2)
def resid(o: Nat) -> Real:
    return show((1 / (4 * ow(o, 2)) + 1 / (4 * ow(o, 3))) * sum(8 * (gr(o, j) * sum(respair(o, j, k, l) for k in range(oc(o, 4)) for l in range(oc(o, 4)))) for j in range(ng(o))))
def greenr(o: Nat, a: Nat, b: Nat, c: Nat, i: Nat, j: Nat) -> Real:
    return green(o, a, b, c, i, j) + (resid(o) / gr(o, i) if i == j else 0)
@table(2, maxg)
def gpl(o: Nat, i: Nat) -> Real:
    return sum(greenr(o, 0, 0, 0, i, j) * pv(o, j) for j in range(ng(o)))
@table(2, maxg)
def gpr(o: Nat, j: Nat) -> Real:
    return sum(pv(o, i) * greenr(o, 0, 0, 0, i, j) for i in range(ng(o)))
@table(2)
def gpp(o: Nat) -> Real:
    return sum(pv(o, i) * gpl(o, i) for i in range(ng(o)))
def kernel(o: Nat, a: Nat, b: Nat, c: Nat, i: Nat, j: Nat) -> Real:
    return (gq(o, i) if i == j else 0) - gq(o, i) * greenr(o, a, b, c, i, j) * gq(o, j)
#: even
assert all(psd(ng(o), lambda i, j: kernel(o, 0, 0, 0, i, j)
               + ow(o, 0) / 8 * (gq(o, i) * (gpl(o, i) + gpr(o, i)) - hv(o, i) * (ow(o, 0) / 8 * gpp(o) + 1)) * hv(o, j)) for o in range(2))
#: odd
assert all(a + b + c == 0 or (o == 1 and (a + b + c) % 2 == 1) or psd(ng(o), lambda i, j: kernel(o, a, b, c, i, j))
           for o in range(2) for a in range(2) for b in range(2) for c in range(2))

# ---------- 4. The trial function and its residual ----------
# Side a = 0 is transverse and a = 1 longitudinal. Set f = 0 is the trial function psi, f = 1 the approximations
# of V psi and psi / r12, and f = 2 a better psi, of which only the Laplacian is needed.
def nd(a: Nat, f: Nat) -> Nat: ...
def nr(f: Nat) -> Nat: ...
def sec(f: Nat, r: Nat) -> Nat: ...
def par(a: Nat, f: Nat, i: Nat, c: Nat) -> Real: ...
def digit(i: Nat) -> Nat: ...
def row(a: Nat, f: Nat, r: Nat, c: Nat) -> Nat: ...
def rowscale(a: Nat, f: Nat, r: Nat) -> Real: ...
def mate(h: Nat) -> Nat: ...
nv = np(9)
nw = np(10)
maxd = np(11)
@table(2, 3, max(nr(0), max(nv + nw, nr(2))), maxd)
def cf(a: Nat, f: Nat, r: Nat, i: Nat) -> Real:
    x = sum(digit(row(a, f, r, 0) + b * nd(a, f) + i) * 256 ** b for b in range(row(a, f, r, 1) if i < nd(a, f) else 0))
    return rowscale(a, f, r) * sg(x % 2) * (x // 2)
# A Gaussian is exp(-(A p^2 + 2 B p q + C q^2 + 2 D p + 2 E q + F)).
@table(2, 3, maxd, 6)
def qb(a: Nat, f: Nat, i: Nat, c: Nat) -> Real:
    A = par(a, f, i, 0) + par(a, f, i, 2)
    B = -par(a, f, i, 2)
    C = par(a, f, i, 1) + par(a, f, i, 2)
    D = -(A * par(a, f, i, 3) + B * par(a, f, i, 4))
    E = -(B * par(a, f, i, 3) + C * par(a, f, i, 4))
    return (A if c == 0 else B if c == 1 else C if c == 2 else D if c == 3 else E if c == 4 else
            -(D * par(a, f, i, 3) + E * par(a, f, i, 4)) - log(par(a, f, i, 5)))
@table(2, 3, maxd, 2, 6)
def qc(a: Nat, f: Nat, i: Nat, b: Nat, c: Nat) -> Real:
    return qb(a, f, i, c if b == 0 else 2 if c == 0 else 0 if c == 2 else 4 if c == 3 else 3 if c == 4 else c)
#: dict
assert all(0 < qc(a, f, i, b, 2) and qc(a, f, i, b, 1) ** 2 < qc(a, f, i, b, 0) * qc(a, f, i, b, 2)
           and (a == 1 or qc(a, f, i, b, 3) == 0 and qc(a, f, i, b, 4) == 0) for a in range(2) for f in range(3) for i in range(nd(a, f)) for b in range(2))
#: mate
assert all(sg(sec(1, h)) * sg(sec(1, mate(h))) == -1 for h in range(nv))
def centre(A: Real, B: Real, C: Real, D: Real, E: Real) -> Real:
    return (B * E - C * D) / (A * C - B * B)
def mass(A: Real, B: Real, C: Real, D: Real, E: Real, F: Real) -> Real:
    d = A * C - B * B
    return exp((C * D * D - 2 * B * D * E + A * E * E) / d - F) * (pi / sqrt(d))
# The integral of a product of two Gaussians. k = 0: plain. 1: T on the first. 2: T on both. 3: d/dp on both.
def two(k: Nat, a: Real, b: Real, c: Real, d: Real, e: Real, f: Real, A: Real, B: Real, C: Real, D: Real, E: Real, F: Real) -> Real:
    def poly(n: Nat) -> Real:
        p = centre(a + A, b + B, c + C, d + D, e + E)
        q = -((b + B) * p + (e + E)) / (c + C)
        w = 1 / (2 * ((a + A) * (c + C) - (b + B) * (b + B)))
        def cov(s: Real, t: Real, x: Real, y: Real) -> Real:
            return ((c + C) * s * x - (b + B) * (s * y + t * x) + (a + A) * t * y) * w
        def link(x: Real, y: Real) -> Real:
            return x * (x + 2 * y)
        u = a * p + b * q + d
        v = b * p + c * q + e
        U = A * p + B * q + D
        V = B * p + C * q + E
        m = a + c - 2 * (u * u + cov(a, b, a, b) + (v * v + cov(b, c, b, c)))
        return (m if n == 1 else 4 * (u * U + cov(a, b, A, B)) if n == 3 else
                m * (A + C - 2 * (U * U + cov(A, B, A, B) + (V * V + cov(B, C, B, C))))
                + 8 * (link(cov(a, b, A, B), u * U) + link(cov(a, b, B, C), u * V) + link(cov(b, c, A, B), v * U) + link(cov(b, c, B, C), v * V)))
    return (1 if k == 0 else poly(k)) * mass(a + A, b + B, c + C, d + D, e + E, f + F)
def pairint(a: Nat, k: Nat, s: Real, f: Nat, i: Nat, b: Nat, g: Nat, j: Nat, c: Nat) -> Real:
    return two(k, qc(a, f, i, b, 0), qc(a, f, i, b, 1), qc(a, f, i, b, 2), qc(a, f, i, b, 3), qc(a, f, i, b, 4), qc(a, f, i, b, 5),
               qc(a, g, j, c, 0), qc(a, g, j, c, 1), qc(a, g, j, c, 2), s * qc(a, g, j, c, 3), s * qc(a, g, j, c, 4), qc(a, g, j, c, 5))
def gram0(k: Nat, f: Nat, g: Nat, i: Nat, b: Nat, j: Nat, c: Nat) -> Real:
    s = pairint(0, 0, 1, f, i, b, g, j, c)
    return (s * s if k == 0 else 2 * (pairint(0, 1, 1, f, i, b, g, j, c) * s) if k == 1 else
            2 * (pairint(0, 2, 1, f, i, b, g, j, c) * s + pairint(0, 1, 1, f, i, b, g, j, c) * pairint(0, 1, 1, g, j, c, f, i, b)))
def gram1(k: Nat, f: Nat, g: Nat, i: Nat, b: Nat, j: Nat, c: Nat) -> Real:
    return 2 * (pairint(1, k, 1, f, i, b, g, j, c) + pairint(1, k, -1, f, i, b, g, j, c))
# The mass (n = 0), exponent (1) and centre (2) of a product's marginal in p - l q.
def marg(n: Nat, l: Real, A: Real, B: Real, C: Real, D: Real, E: Real, F: Real) -> Real:
    b = B + l * A
    c = C + l * (B + b)
    return mass(A, b, c, D, E + l * D, F) if n == 0 else (A * c - b * b) / c if n == 1 else centre(A, b, c, D, E + l * D)
def marginal(a: Nat, l: Real, s: Real, f: Nat, i: Nat, b: Nat, j: Nat, c: Nat, n: Nat) -> Real:
    return marg(n, l, qc(a, f, i, b, 0) + qc(a, 0, j, c, 0), qc(a, f, i, b, 1) + qc(a, 0, j, c, 1), qc(a, f, i, b, 2) + qc(a, 0, j, c, 2),
                qc(a, f, i, b, 3) + s * qc(a, 0, j, c, 3), qc(a, f, i, b, 4) + s * qc(a, 0, j, c, 4), qc(a, f, i, b, 5) + qc(a, 0, j, c, 5))
def tmarg(l: Real, f: Nat, i: Nat, b: Nat, j: Nat, c: Nat, n: Nat) -> Real:
    return marginal(0, l, 1, f, i, b, j, c, 1) * (marginal(0, l, 1, f, i, b, j, c, 0) ** 2 if n == 0 else 1)
def lmarg(l: Real, f: Nat, i: Nat, b: Nat, j: Nat, c: Nat, n: Nat) -> Real:
    return marginal(1, l, 1, f, i, b, j, c, n) if n < 3 else marginal(1, l, -1, f, i, b, j, c, 0 if n == 3 else 2)
def bell(a: Real, x: Real) -> Real:
    return exp(a * x * x)
def lopv(e: Real, z: Real, m: Real, p: Real, x: Real, n: Real, y: Real) -> Real:
    d = p / (p + e)
    a = -e * d
    return sqrt(d) * (m * (bell(a, x - z) + bell(a, x + z)) + n * (bell(a, y - z) + bell(a, y + z))) * 2
def lopw(e: Real, m: Real, p: Real, x: Real, n: Real, y: Real) -> Real:
    d = p / (p + e)
    a = -e * d
    return sqrt(d) * (m * bell(a, x) + n * bell(a, y)) * 2

# Even pairs of Gaussians along the axis: a long list (l = 0) and a short one (l = 1).
def zn(l: Nat) -> Nat: ...
def za(l: Nat, j: Nat) -> Real: ...
def zm(l: Nat, j: Nat) -> Real: ...
def zc(l: Nat, k: Nat, j: Nat) -> Real: ...
def zp(k: Nat, j: Nat) -> Real: ...
def txp(k: Nat, c: Nat) -> Real: ...
ntx = np(12)
kap = rp(6)
def tri(i: Nat, j: Nat) -> Nat:
    return max(i, j) * (max(i, j) + 1) // 2 + min(i, j)
def tix(u: Nat, v: Nat) -> Nat:
    return tri(u, v)
def fx(k: Nat) -> Nat: ...
def untri(p: Nat, c: Nat) -> Nat: ...
@table(ntx)
def tx(k: Nat) -> Real:
    return txp(k, 0) + txp(k, 1)
#: lists
assert (0 < kap and all(0 < za(l, j) for l in range(2) for j in range(zn(l))) and all(tx(fx(k)) == xa(0, k) for k in range(xn(0)))
        and all(tx(tix(u, v)) == xa(1, u) + xa(1, v) for u in range(xn(1)) for v in range(xn(1)))
        and all(untri(tri(i, j), 0) == i and untri(tri(i, j), 1) == j for i in range(zn(1)) for j in range(i + 1)))
@table(2, max(zn(0), zn(1)), max(zn(0), zn(1)))
def zgram(l: Nat, i: Nat, j: Nat) -> Real:
    return eve(za(l, i), zm(l, i), za(l, j), zm(l, j))
# The squared error of the fit of each profile.
@table(2, max(xn(0), xn(1)))
def zerr(l: Nat, k: Nat) -> Real:
    @table(nmix)
    def c(j: Nat) -> Real:
        return prc(xa(l, k), j)
    @table(nmix)
    def a(j: Nat) -> Real:
        return pra(xa(l, k), j)
    return (sum(c(i) * sum(half(i, j) * eve(a(i), amp * mixy(i), a(j), amp * mixy(j)) * c(j) for j in range(i + 1)) for i in range(nmix)) * 2
            - 2 * sum(c(i) * sum(eve(a(i), amp * mixy(i), za(l, j), zm(l, j)) * zc(l, k, j) for j in range(zn(l))) for i in range(nmix))
            + sum(zc(l, k, i) * sum(zgram(l, i, j) * zc(l, k, j) for j in range(zn(l))) for i in range(zn(l)))) if k < xn(l) else 0
# The squared error of the fit of each product of two profiles.
npair = tri(zn(1), 0)
@table(npair, 2, 3)
def zprod(p: Nat, s: Nat, n: Nat) -> Real:
    a = za(1, untri(p, 0))
    b = za(1, untri(p, 1))
    x = zm(1, untri(p, 0))
    y = sg(s) * zm(1, untri(p, 1))
    return ga(a * b / (a + b), x, y) if n == 0 else a + b if n == 1 else (a * x + b * y) / (a + b)
@table(npair, npair)
def zfour(p: Nat, q: Nat) -> Real:
    return sum(zprod(p, s, 0) * sum(eve(zprod(p, s, 1), zprod(p, s, 2), zprod(q, t, 1), zprod(q, t, 2)) * zprod(q, t, 0) for t in range(2)) for s in range(2)) if q <= p else 0
@table(zn(0), npair)
def zthree(j: Nat, p: Nat) -> Real:
    return sum(zprod(p, s, 0) * eve(zprod(p, s, 1), zprod(p, s, 2), za(0, j), zm(0, j)) for s in range(2))
@table(xn(1), zn(1), zn(1))
def zsq(u: Nat, i: Nat, j: Nat) -> Real:
    return 2 * half(i, j) * zc(1, u, i) * zc(1, u, j)
@table(npair, xn(1))
def zfourc(p: Nat, u: Nat) -> Real:
    return sum(zsq(u, i, j) * zfour(max(p, tri(i, j)), min(p, tri(i, j))) for i in range(zn(1)) for j in range(i + 1))
@table(zn(0), xn(1), zn(1))
def zthreec(j: Nat, v: Nat, i: Nat) -> Real:
    return sum(zc(1, v, k) * zthree(j, tri(i, k)) for k in range(zn(1)))
@table(xn(1), xn(1))
def perr(u: Nat, v: Nat) -> Real:
    return (sum(zsq(u, i, j) * zfourc(tri(i, j), v) for i in range(zn(1)) for j in range(i + 1))
            - 2 * sum(zp(tri(u, v), j) * sum(zc(1, u, i) * zthreec(j, v, i) for i in range(zn(1))) for j in range(zn(0)))
            + sum(zp(tri(u, v), i) * sum(zgram(0, i, j) * zp(tri(u, v), j) for j in range(zn(0))) for i in range(zn(0))))

@table(2, nd(0, 0), nd(0, 0), 2)
def SS0E(k: Nat, i: Nat, j: Nat, c: Nat) -> Real:
    return half(i, j) * gram0(k, 0, 0, i, 0, j, c) if j <= i else 0
@table(2, nd(0, 0), 2, nd(0, 0))
def SS0M(k: Nat, i: Nat, s: Nat, j: Nat) -> Real:
    return SS0E(k, i, j, 0) + sg(s) * SS0E(k, i, j, 1)
@table(2, nd(0, 0), nr(0))
def SS0Y(k: Nat, i: Nat, t: Nat) -> Real:
    return sum(SS0M(k, i, sec(0, t), j) * cf(0, 0, t, j) for j in range(i + 1))
@table(2, nr(0), nr(0))
def SS0H(k: Nat, t: Nat, r: Nat) -> Real:
    return 2 * sum(cf(0, 0, r, i) * SS0Y(k, i, t) for i in range(nd(0, 0))) if sg(sec(0, r)) == sg(sec(0, t)) else 0
@table(2, nr(0), nr(0))
def SS0(k: Nat, r: Nat, t: Nat) -> Real:
    return SS0H(k, t, r) + SS0H(k, r, t)
@table(2, nd(1, 0), nd(1, 0), 2)
def SS1E(k: Nat, i: Nat, j: Nat, c: Nat) -> Real:
    return half(i, j) * gram1(k, 0, 0, i, 0, j, c) if j <= i else 0
@table(2, nd(1, 0), 2, nd(1, 0))
def SS1M(k: Nat, i: Nat, s: Nat, j: Nat) -> Real:
    return SS1E(k, i, j, 0) + sg(s) * SS1E(k, i, j, 1)
@table(2, nd(1, 0), nr(0))
def SS1Y(k: Nat, i: Nat, t: Nat) -> Real:
    return sum(SS1M(k, i, sec(0, t), j) * cf(1, 0, t, j) for j in range(i + 1))
@table(2, nr(0), nr(0))
def SS1H(k: Nat, t: Nat, r: Nat) -> Real:
    return 2 * sum(cf(1, 0, r, i) * SS1Y(k, i, t) for i in range(nd(1, 0))) if sg(sec(0, r)) == sg(sec(0, t)) else 0
@table(2, nr(0), nr(0))
def SS1(k: Nat, r: Nat, t: Nat) -> Real:
    return SS1H(k, t, r) + SS1H(k, r, t)
@table(1, nd(0, 1), nd(0, 1), 2)
def MM0E(k: Nat, i: Nat, j: Nat, c: Nat) -> Real:
    return half(i, j) * gram0(k, 1, 1, i, 0, j, c) if j <= i else 0
@table(1, nd(0, 1), 2, nd(0, 1))
def MM0M(k: Nat, i: Nat, s: Nat, j: Nat) -> Real:
    return MM0E(k, i, j, 0) + sg(s) * MM0E(k, i, j, 1)
@table(1, nd(0, 1), nv + nw)
def MM0Y(k: Nat, i: Nat, t: Nat) -> Real:
    return sum(MM0M(k, i, sec(1, t), j) * cf(0, 1, t, j) for j in range(i + 1))
@table(1, nv + nw, nv + nw)
def MM0H(k: Nat, t: Nat, r: Nat) -> Real:
    return 2 * sum(cf(0, 1, r, i) * MM0Y(k, i, t) for i in range(nd(0, 1))) if sg(sec(1, r)) == sg(sec(1, t)) else 0
@table(1, nv + nw, nv + nw)
def MM0(k: Nat, r: Nat, t: Nat) -> Real:
    return MM0H(k, t, r) + MM0H(k, r, t)
@table(1, nd(1, 1), nd(1, 1), 2)
def MM1E(k: Nat, i: Nat, j: Nat, c: Nat) -> Real:
    return half(i, j) * gram1(k, 1, 1, i, 0, j, c) if j <= i else 0
@table(1, nd(1, 1), 2, nd(1, 1))
def MM1M(k: Nat, i: Nat, s: Nat, j: Nat) -> Real:
    return MM1E(k, i, j, 0) + sg(s) * MM1E(k, i, j, 1)
@table(1, nd(1, 1), nv + nw)
def MM1Y(k: Nat, i: Nat, t: Nat) -> Real:
    return sum(MM1M(k, i, sec(1, t), j) * cf(1, 1, t, j) for j in range(i + 1))
@table(1, nv + nw, nv + nw)
def MM1H(k: Nat, t: Nat, r: Nat) -> Real:
    return 2 * sum(cf(1, 1, r, i) * MM1Y(k, i, t) for i in range(nd(1, 1))) if sg(sec(1, r)) == sg(sec(1, t)) else 0
@table(1, nv + nw, nv + nw)
def MM1(k: Nat, r: Nat, t: Nat) -> Real:
    return MM1H(k, t, r) + MM1H(k, r, t)
@table(3, nd(0, 2), nd(0, 2), 2)
def BB0E(k: Nat, i: Nat, j: Nat, c: Nat) -> Real:
    return half(i, j) * gram0(k, 2, 2, i, 0, j, c) if j <= i else 0
@table(3, nd(0, 2), 2, nd(0, 2))
def BB0M(k: Nat, i: Nat, s: Nat, j: Nat) -> Real:
    return BB0E(k, i, j, 0) + sg(s) * BB0E(k, i, j, 1)
@table(3, nd(0, 2), nr(2))
def BB0Y(k: Nat, i: Nat, t: Nat) -> Real:
    return sum(BB0M(k, i, sec(2, t), j) * cf(0, 2, t, j) for j in range(i + 1))
@table(3, nr(2), nr(2))
def BB0H(k: Nat, t: Nat, r: Nat) -> Real:
    return 2 * sum(cf(0, 2, r, i) * BB0Y(k, i, t) for i in range(nd(0, 2))) if sg(sec(2, r)) == sg(sec(2, t)) else 0
@table(3, nr(2), nr(2))
def BB0(k: Nat, r: Nat, t: Nat) -> Real:
    return BB0H(k, t, r) + BB0H(k, r, t)
@table(3, nd(1, 2), nd(1, 2), 2)
def BB1E(k: Nat, i: Nat, j: Nat, c: Nat) -> Real:
    return half(i, j) * gram1(k, 2, 2, i, 0, j, c) if j <= i else 0
@table(3, nd(1, 2), 2, nd(1, 2))
def BB1M(k: Nat, i: Nat, s: Nat, j: Nat) -> Real:
    return BB1E(k, i, j, 0) + sg(s) * BB1E(k, i, j, 1)
@table(3, nd(1, 2), nr(2))
def BB1Y(k: Nat, i: Nat, t: Nat) -> Real:
    return sum(BB1M(k, i, sec(2, t), j) * cf(1, 2, t, j) for j in range(i + 1))
@table(3, nr(2), nr(2))
def BB1H(k: Nat, t: Nat, r: Nat) -> Real:
    return 2 * sum(cf(1, 2, r, i) * BB1Y(k, i, t) for i in range(nd(1, 2))) if sg(sec(2, r)) == sg(sec(2, t)) else 0
@table(3, nr(2), nr(2))
def BB1(k: Nat, r: Nat, t: Nat) -> Real:
    return BB1H(k, t, r) + BB1H(k, r, t)
@table(1, nd(0, 1), nd(0, 0), 2)
def MS0E(k: Nat, i: Nat, j: Nat, c: Nat) -> Real:
    return gram0(k, 1, 0, i, 0, j, c)
@table(1, nd(0, 1), 2, nd(0, 0))
def MS0M(k: Nat, i: Nat, s: Nat, j: Nat) -> Real:
    return MS0E(k, i, j, 0) + sg(s) * MS0E(k, i, j, 1)
@table(1, nd(0, 1), nr(0))
def MS0Y(k: Nat, i: Nat, t: Nat) -> Real:
    return sum(MS0M(k, i, sec(0, t), j) * cf(0, 0, t, j) for j in range(nd(0, 0)))
@table(1, nv + nw, nr(0))
def MS0(k: Nat, r: Nat, t: Nat) -> Real:
    return 2 * sum(cf(0, 1, r, i) * MS0Y(k, i, t) for i in range(nd(0, 1))) if sg(sec(1, r)) == sg(sec(0, t)) else 0
@table(1, nd(1, 1), nd(1, 0), 2)
def MS1E(k: Nat, i: Nat, j: Nat, c: Nat) -> Real:
    return gram1(k, 1, 0, i, 0, j, c)
@table(1, nd(1, 1), 2, nd(1, 0))
def MS1M(k: Nat, i: Nat, s: Nat, j: Nat) -> Real:
    return MS1E(k, i, j, 0) + sg(s) * MS1E(k, i, j, 1)
@table(1, nd(1, 1), nr(0))
def MS1Y(k: Nat, i: Nat, t: Nat) -> Real:
    return sum(MS1M(k, i, sec(0, t), j) * cf(1, 0, t, j) for j in range(nd(1, 0)))
@table(1, nv + nw, nr(0))
def MS1(k: Nat, r: Nat, t: Nat) -> Real:
    return 2 * sum(cf(1, 1, r, i) * MS1Y(k, i, t) for i in range(nd(1, 1))) if sg(sec(1, r)) == sg(sec(0, t)) else 0
@table(2, nd(0, 2), nd(0, 0), 2)
def BS0E(k: Nat, i: Nat, j: Nat, c: Nat) -> Real:
    return gram0(k, 2, 0, i, 0, j, c)
@table(2, nd(0, 2), 2, nd(0, 0))
def BS0M(k: Nat, i: Nat, s: Nat, j: Nat) -> Real:
    return BS0E(k, i, j, 0) + sg(s) * BS0E(k, i, j, 1)
@table(2, nd(0, 2), nr(0))
def BS0Y(k: Nat, i: Nat, t: Nat) -> Real:
    return sum(BS0M(k, i, sec(0, t), j) * cf(0, 0, t, j) for j in range(nd(0, 0)))
@table(2, nr(2), nr(0))
def BS0(k: Nat, r: Nat, t: Nat) -> Real:
    return 2 * sum(cf(0, 2, r, i) * BS0Y(k, i, t) for i in range(nd(0, 2))) if sg(sec(2, r)) == sg(sec(0, t)) else 0
@table(2, nd(1, 2), nd(1, 0), 2)
def BS1E(k: Nat, i: Nat, j: Nat, c: Nat) -> Real:
    return gram1(k, 2, 0, i, 0, j, c)
@table(2, nd(1, 2), 2, nd(1, 0))
def BS1M(k: Nat, i: Nat, s: Nat, j: Nat) -> Real:
    return BS1E(k, i, j, 0) + sg(s) * BS1E(k, i, j, 1)
@table(2, nd(1, 2), nr(0))
def BS1Y(k: Nat, i: Nat, t: Nat) -> Real:
    return sum(BS1M(k, i, sec(0, t), j) * cf(1, 0, t, j) for j in range(nd(1, 0)))
@table(2, nr(2), nr(0))
def BS1(k: Nat, r: Nat, t: Nat) -> Real:
    return 2 * sum(cf(1, 2, r, i) * BS1Y(k, i, t) for i in range(nd(1, 2))) if sg(sec(2, r)) == sg(sec(0, t)) else 0
@table(2, nd(0, 2), nd(0, 1), 2)
def BM0E(k: Nat, i: Nat, j: Nat, c: Nat) -> Real:
    return gram0(k, 2, 1, i, 0, j, c)
@table(2, nd(0, 2), 2, nd(0, 1))
def BM0M(k: Nat, i: Nat, s: Nat, j: Nat) -> Real:
    return BM0E(k, i, j, 0) + sg(s) * BM0E(k, i, j, 1)
@table(2, nd(0, 2), nv + nw)
def BM0Y(k: Nat, i: Nat, t: Nat) -> Real:
    return sum(BM0M(k, i, sec(1, t), j) * cf(0, 1, t, j) for j in range(nd(0, 1)))
@table(2, nr(2), nv + nw)
def BM0(k: Nat, r: Nat, t: Nat) -> Real:
    return 2 * sum(cf(0, 2, r, i) * BM0Y(k, i, t) for i in range(nd(0, 2))) if sg(sec(2, r)) == sg(sec(1, t)) else 0
@table(2, nd(1, 2), nd(1, 1), 2)
def BM1E(k: Nat, i: Nat, j: Nat, c: Nat) -> Real:
    return gram1(k, 2, 1, i, 0, j, c)
@table(2, nd(1, 2), 2, nd(1, 1))
def BM1M(k: Nat, i: Nat, s: Nat, j: Nat) -> Real:
    return BM1E(k, i, j, 0) + sg(s) * BM1E(k, i, j, 1)
@table(2, nd(1, 2), nv + nw)
def BM1Y(k: Nat, i: Nat, t: Nat) -> Real:
    return sum(BM1M(k, i, sec(1, t), j) * cf(1, 1, t, j) for j in range(nd(1, 1)))
@table(2, nr(2), nv + nw)
def BM1(k: Nat, r: Nat, t: Nat) -> Real:
    return 2 * sum(cf(1, 2, r, i) * BM1Y(k, i, t) for i in range(nd(1, 2))) if sg(sec(2, r)) == sg(sec(1, t)) else 0
@table(1, nd(1, 0), nd(1, 0) + 1, 2)
def DS1E(k: Nat, i: Nat, j: Nat, c: Nat) -> Real:
    return half(i, j) * gram1(3, 0, 0, i, 0, j, c) if j <= i else half(j - 1, i) * gram1(3, 0, 0, j - 1, 1, i, c)
@table(1, nd(1, 0), 2, nr(0))
def DS1Y(k: Nat, i: Nat, b: Nat, t: Nat) -> Real:
    return (sum((DS1E(k, i, j, 0) + DS1E(k, i, j, 1)) * cf(1, 0, t, j) for j in range(i + 1)) if sec(0, t) == 0 else sum((DS1E(k, i, j, 0) - DS1E(k, i, j, 1)) * cf(1, 0, t, j) for j in range(i + 1))) if b == 0 else (sum((DS1E(k, j, i + 1, 0) + DS1E(k, j, i + 1, 1)) * cf(1, 0, t, j) for j in range(i + 1)) if sec(0, t) == 0 else sum((DS1E(k, j, i + 1, 0) - DS1E(k, j, i + 1, 1)) * cf(1, 0, t, j) for j in range(i + 1)))
@table(1, nr(0), nr(0))
def DS1H(k: Nat, t: Nat, r: Nat) -> Real:
    return sum(cf(1, 0, r, i) * (DS1Y(k, i, 0, t) + DS1Y(k, i, 1, t)) for i in range(nd(1, 0))) if sec(0, r) == 0 else sum(cf(1, 0, r, i) * (DS1Y(k, i, 0, t) - DS1Y(k, i, 1, t)) for i in range(nd(1, 0)))
@table(1, nr(0), nr(0))
def DS1(k: Nat, r: Nat, t: Nat) -> Real:
    return DS1H(k, t, r) + DS1H(k, r, t)
@table(nd(0, 0), 2, nd(0, 0), 2, 2)
def VS0P(i: Nat, b: Nat, j: Nat, c: Nat, n: Nat) -> Real:
    return tmarg(0, 0, i, b, j, c, n)
@table(nd(1, 0), 2, nd(1, 0), 2, 5)
def VS1P(i: Nat, b: Nat, j: Nat, c: Nat, n: Nat) -> Real:
    return lmarg(0, 0, i, b, j, c, n)
@table(ntx, nd(0, 0), nd(0, 0) + 1, 2)
def VS0E(k: Nat, i: Nat, j: Nat, c: Nat) -> Real:
    return half(i, j) * (VS0P(i, 0, j, c, 0) / (VS0P(i, 0, j, c, 1) + tx(k))) if j <= i else half(j - 1, i) * (VS0P(j - 1, 1, i, c, 0) / (VS0P(j - 1, 1, i, c, 1) + tx(k)))
@table(ntx, nd(0, 0), 2, nr(0))
def VS0Y(k: Nat, i: Nat, b: Nat, t: Nat) -> Real:
    return (sum((VS0E(k, i, j, 0) + VS0E(k, i, j, 1)) * cf(0, 0, t, j) for j in range(i + 1)) if sec(0, t) == 0 else sum((VS0E(k, i, j, 0) - VS0E(k, i, j, 1)) * cf(0, 0, t, j) for j in range(i + 1))) if b == 0 else (sum((VS0E(k, j, i + 1, 0) + VS0E(k, j, i + 1, 1)) * cf(0, 0, t, j) for j in range(i + 1)) if sec(0, t) == 0 else sum((VS0E(k, j, i + 1, 0) - VS0E(k, j, i + 1, 1)) * cf(0, 0, t, j) for j in range(i + 1)))
@table(ntx, nr(0), nr(0))
def VS0H(k: Nat, t: Nat, r: Nat) -> Real:
    return sum(cf(0, 0, r, i) * (VS0Y(k, i, 0, t) + VS0Y(k, i, 1, t)) for i in range(nd(0, 0))) if sec(0, r) == 0 else sum(cf(0, 0, r, i) * (VS0Y(k, i, 0, t) - VS0Y(k, i, 1, t)) for i in range(nd(0, 0)))
@table(ntx, nr(0), nr(0))
def VS0(k: Nat, r: Nat, t: Nat) -> Real:
    return VS0H(k, t, r) + VS0H(k, r, t)
@table(zn(0), nd(1, 0), nd(1, 0) + 1, 2)
def VS1E(k: Nat, i: Nat, j: Nat, c: Nat) -> Real:
    return half(i, j) * lopv(za(0, k), zm(0, k), VS1P(i, 0, j, c, 0), VS1P(i, 0, j, c, 1), VS1P(i, 0, j, c, 2), VS1P(i, 0, j, c, 3), VS1P(i, 0, j, c, 4)) if j <= i else half(j - 1, i) * lopv(za(0, k), zm(0, k), VS1P(j - 1, 1, i, c, 0), VS1P(j - 1, 1, i, c, 1), VS1P(j - 1, 1, i, c, 2), VS1P(j - 1, 1, i, c, 3), VS1P(j - 1, 1, i, c, 4))
@table(zn(0), nd(1, 0), 2, nr(0))
def VS1Y(k: Nat, i: Nat, b: Nat, t: Nat) -> Real:
    return (sum((VS1E(k, i, j, 0) + VS1E(k, i, j, 1)) * cf(1, 0, t, j) for j in range(i + 1)) if sec(0, t) == 0 else sum((VS1E(k, i, j, 0) - VS1E(k, i, j, 1)) * cf(1, 0, t, j) for j in range(i + 1))) if b == 0 else (sum((VS1E(k, j, i + 1, 0) + VS1E(k, j, i + 1, 1)) * cf(1, 0, t, j) for j in range(i + 1)) if sec(0, t) == 0 else sum((VS1E(k, j, i + 1, 0) - VS1E(k, j, i + 1, 1)) * cf(1, 0, t, j) for j in range(i + 1)))
@table(zn(0), nr(0), nr(0))
def VS1H(k: Nat, t: Nat, r: Nat) -> Real:
    return sum(cf(1, 0, r, i) * (VS1Y(k, i, 0, t) + VS1Y(k, i, 1, t)) for i in range(nd(1, 0))) if sec(0, r) == 0 else sum(cf(1, 0, r, i) * (VS1Y(k, i, 0, t) - VS1Y(k, i, 1, t)) for i in range(nd(1, 0)))
@table(zn(0), nr(0), nr(0))
def VS1(k: Nat, r: Nat, t: Nat) -> Real:
    return VS1H(k, t, r) + VS1H(k, r, t)
@table(nd(0, 1), 2, nd(0, 0), 2, 2)
def VM0P(i: Nat, b: Nat, j: Nat, c: Nat, n: Nat) -> Real:
    return tmarg(0, 1, i, b, j, c, n)
@table(nd(1, 1), 2, nd(1, 0), 2, 5)
def VM1P(i: Nat, b: Nat, j: Nat, c: Nat, n: Nat) -> Real:
    return lmarg(0, 1, i, b, j, c, n)
@table(xn(1), nd(0, 1), 2, 2, nd(0, 0))
def VM0M(k: Nat, i: Nat, b: Nat, s: Nat, j: Nat) -> Real:
    return (VM0P(i, b, j, 0, 0) / (VM0P(i, b, j, 0, 1) + xa(1, k))) + sg(s) * (VM0P(i, b, j, 1, 0) / (VM0P(i, b, j, 1, 1) + xa(1, k)))
@table(xn(1), nd(0, 1), 2, nr(0))
def VM0Y(k: Nat, i: Nat, b: Nat, t: Nat) -> Real:
    return sum(VM0M(k, i, b, sec(0, t), j) * cf(0, 0, t, j) for j in range(nd(0, 0)))
@table(xn(1), nv, nr(0))
def VM0(k: Nat, r: Nat, t: Nat) -> Real:
    return sum(cf(0, 1, r, i) * (VM0Y(k, i, 0, t) + VM0Y(k, i, 1, t)) for i in range(nd(0, 1))) if sec(1, r) == 0 else sum(cf(0, 1, r, i) * (VM0Y(k, i, 0, t) - VM0Y(k, i, 1, t)) for i in range(nd(0, 1)))
@table(nd(1, 1), 2, nd(1, 0), 2, zn(1))
def VM1Z(i: Nat, b: Nat, j: Nat, c: Nat, k: Nat) -> Real:
    return lopv(za(1, k), zm(1, k), VM1P(i, b, j, c, 0), VM1P(i, b, j, c, 1), VM1P(i, b, j, c, 2), VM1P(i, b, j, c, 3), VM1P(i, b, j, c, 4))
@table(nd(1, 1), 2, nd(1, 0), 2, xn(1))
def VM1E(i: Nat, b: Nat, j: Nat, c: Nat, u: Nat) -> Real:
    return sum(zc(1, u, k) * VM1Z(i, b, j, c, k) for k in range(zn(1)))
@table(xn(1), nd(1, 1), 2, 2, nd(1, 0))
def VM1M(k: Nat, i: Nat, b: Nat, s: Nat, j: Nat) -> Real:
    return VM1E(i, b, j, 0, k) + sg(s) * VM1E(i, b, j, 1, k)
@table(xn(1), nd(1, 1), 2, nr(0))
def VM1Y(k: Nat, i: Nat, b: Nat, t: Nat) -> Real:
    return sum(VM1M(k, i, b, sec(0, t), j) * cf(1, 0, t, j) for j in range(nd(1, 0)))
@table(xn(1), nv, nr(0))
def VM1(k: Nat, r: Nat, t: Nat) -> Real:
    return sum(cf(1, 1, r, i) * (VM1Y(k, i, 0, t) + VM1Y(k, i, 1, t)) for i in range(nd(1, 1))) if sec(1, r) == 0 else sum(cf(1, 1, r, i) * (VM1Y(k, i, 0, t) - VM1Y(k, i, 1, t)) for i in range(nd(1, 1)))
@table(nd(0, 0), 1, nd(0, 0), 2, 2)
def WS0P(i: Nat, b: Nat, j: Nat, c: Nat, n: Nat) -> Real:
    return tmarg(1, 0, i, b, j, c, n)
@table(nd(1, 0), 1, nd(1, 0), 2, 5)
def WS1P(i: Nat, b: Nat, j: Nat, c: Nat, n: Nat) -> Real:
    return lmarg(1, 0, i, b, j, c, n)
def WS0E(k: Nat, i: Nat, j: Nat, c: Nat) -> Real:
    return half(i, j) * (WS0P(i, 0, j, c, 0) / (WS0P(i, 0, j, c, 1) + xa(0, k))) if j <= i else 0
@table(xn(0), nd(0, 0), 2, nd(0, 0))
def WS0M(k: Nat, i: Nat, s: Nat, j: Nat) -> Real:
    return WS0E(k, i, j, 0) + sg(s) * WS0E(k, i, j, 1)
@table(xn(0), nd(0, 0), nr(0))
def WS0Y(k: Nat, i: Nat, t: Nat) -> Real:
    return sum(WS0M(k, i, sec(0, t), j) * cf(0, 0, t, j) for j in range(i + 1))
@table(xn(0), nr(0), nr(0))
def WS0H(k: Nat, t: Nat, r: Nat) -> Real:
    return 2 * sum(cf(0, 0, r, i) * WS0Y(k, i, t) for i in range(nd(0, 0))) if sg(sec(0, r)) == sg(sec(0, t)) else 0
@table(xn(0), nr(0), nr(0))
def WS0(k: Nat, r: Nat, t: Nat) -> Real:
    return WS0H(k, t, r) + WS0H(k, r, t)
def WS1E(k: Nat, i: Nat, j: Nat, c: Nat) -> Real:
    return half(i, j) * lopw(xa(0, k), WS1P(i, 0, j, c, 0), WS1P(i, 0, j, c, 1), WS1P(i, 0, j, c, 2), WS1P(i, 0, j, c, 3), WS1P(i, 0, j, c, 4)) if j <= i else 0
@table(xn(0), nd(1, 0), 2, nd(1, 0))
def WS1M(k: Nat, i: Nat, s: Nat, j: Nat) -> Real:
    return WS1E(k, i, j, 0) + sg(s) * WS1E(k, i, j, 1)
@table(xn(0), nd(1, 0), nr(0))
def WS1Y(k: Nat, i: Nat, t: Nat) -> Real:
    return sum(WS1M(k, i, sec(0, t), j) * cf(1, 0, t, j) for j in range(i + 1))
@table(xn(0), nr(0), nr(0))
def WS1H(k: Nat, t: Nat, r: Nat) -> Real:
    return 2 * sum(cf(1, 0, r, i) * WS1Y(k, i, t) for i in range(nd(1, 0))) if sg(sec(0, r)) == sg(sec(0, t)) else 0
@table(xn(0), nr(0), nr(0))
def WS1(k: Nat, r: Nat, t: Nat) -> Real:
    return WS1H(k, t, r) + WS1H(k, r, t)
@table(nd(0, 1), 1, nd(0, 0), 2, 2)
def WM0P(i: Nat, b: Nat, j: Nat, c: Nat, n: Nat) -> Real:
    return tmarg(1, 1, i, b, j, c, n)
@table(nd(1, 1), 1, nd(1, 0), 2, 5)
def WM1P(i: Nat, b: Nat, j: Nat, c: Nat, n: Nat) -> Real:
    return lmarg(1, 1, i, b, j, c, n)
def WM0E(k: Nat, i: Nat, j: Nat, c: Nat) -> Real:
    return (WM0P(i, 0, j, c, 0) / (WM0P(i, 0, j, c, 1) + xa(1, k)))
@table(xn(1), nd(0, 1), 2, nd(0, 0))
def WM0M(k: Nat, i: Nat, s: Nat, j: Nat) -> Real:
    return WM0E(k, i, j, 0) + sg(s) * WM0E(k, i, j, 1)
@table(xn(1), nd(0, 1), nr(0))
def WM0Y(k: Nat, i: Nat, t: Nat) -> Real:
    return sum(WM0M(k, i, sec(0, t), j) * cf(0, 0, t, j) for j in range(nd(0, 0)))
@table(xn(1), nw, nr(0))
def WM0(k: Nat, r: Nat, t: Nat) -> Real:
    return 2 * sum(cf(0, 1, nv + r, i) * WM0Y(k, i, t) for i in range(nd(0, 1))) if sg(sec(1, nv + r)) == sg(sec(0, t)) else 0
def WM1E(k: Nat, i: Nat, j: Nat, c: Nat) -> Real:
    return lopw(xa(1, k), WM1P(i, 0, j, c, 0), WM1P(i, 0, j, c, 1), WM1P(i, 0, j, c, 2), WM1P(i, 0, j, c, 3), WM1P(i, 0, j, c, 4))
@table(xn(1), nd(1, 1), 2, nd(1, 0))
def WM1M(k: Nat, i: Nat, s: Nat, j: Nat) -> Real:
    return WM1E(k, i, j, 0) + sg(s) * WM1E(k, i, j, 1)
@table(xn(1), nd(1, 1), nr(0))
def WM1Y(k: Nat, i: Nat, t: Nat) -> Real:
    return sum(WM1M(k, i, sec(0, t), j) * cf(1, 0, t, j) for j in range(nd(1, 0)))
@table(xn(1), nw, nr(0))
def WM1(k: Nat, r: Nat, t: Nat) -> Real:
    return 2 * sum(cf(1, 1, nv + r, i) * WM1Y(k, i, t) for i in range(nd(1, 1))) if sg(sec(1, nv + r)) == sg(sec(0, t)) else 0


nrm = show(sum(SS0(0, r, t) * SS1(0, r, t) for r in range(nr(0)) for t in range(nr(0))))
kinE = show(sum(SS0(1, r, t) * SS1(0, r, t) + SS0(0, r, t) * SS1(1, r, t) for r in range(nr(0)) for t in range(nr(0))))
@table(ntx, zn(0))
def mom(k: Nat, j: Nat) -> Real:
    return sum(sum(VS0(k, r, t) * VS1(j, r, t) for t in range(r)) * 2 + VS0(k, r, r) * VS1(j, r, r) for r in range(nr(0)))
@table(ntx)
def momS(k: Nat) -> Real:
    return sum(VS0(k, r, t) * SS1(0, r, t) for r in range(nr(0)) for t in range(nr(0)))
@table(ntx)
def momD(k: Nat) -> Real:
    return (kap * momS(k) + 1 / kap * sum(VS0(k, r, t) * DS1(0, r, t) for r in range(nr(0)) for t in range(nr(0)))) / 2
@table(xn(0))
def momW(k: Nat) -> Real:
    return sum(WS0(k, r, t) * WS1(k, r, t) for r in range(nr(0)) for t in range(nr(0)))
@table(3)
def radV(q: Nat) -> Real:
    return show(sum(xc(q, k) * sum(zc(0, k, j) * mom(fx(k), j) for j in range(zn(0)))
                    + abs(xc(q, k)) * (tv * momS(fx(k)) + sqrt(zerr(0, k) * momD(fx(k))) * sqrt(momS(fx(k)))) for k in range(xn(0)))
                + eta(q, 0) * nrm + eta(q, 1) * (4 * kinE))
@table(4)
def radW(q: Nat) -> Real:
    return show(sum(xc(q, k) * momW(k) for k in range(xn(0))) + eta(q, 0) * nrm + eta(q, 1) * (4 * kinE))
fitV = show(sum(abs(xc(4, u)) * (sqrt(tv ** 2 * momS(tix(u, u))) + sqrt(zerr(1, u) * momD(tix(u, u)))) for u in range(xn(1))))
fitV2 = show(sum(abs(xc(4, u) * xc(4, v)) * (sqrt(perr(u, v) * momD(tix(u, v))) * sqrt(momS(tix(u, v)))) for u in range(xn(1)) for v in range(xn(1))))
missV = show(sum(xc(4, u) * xc(4, v) * sum(zp(tri(u, v), j) * mom(tix(u, v), j) for j in range(zn(0))) for u in range(xn(1)) for v in range(xn(1))) + fitV2
             - 2 * sum(xc(4, u) * sum(VM0(u, h, t) * (VM1(u, h, t) + VM1(u, mate(h), t)) for h in range(nv) for t in range(nr(0))) for u in range(xn(1)))
             + sum(MM0(0, h, k) * (MM1(0, h, k) + 2 * MM1(0, h, mate(k)) + MM1(0, mate(h), mate(k))) for h in range(nv) for k in range(nv)))
missW = show(radW(3) - 2 * sum(xc(4, u) * sum(WM0(u, h, t) * WM1(u, h, t) for h in range(nw) for t in range(nr(0))) for u in range(xn(1)))
             + sum(MM0(0, nv + h, nv + k) * MM1(0, nv + h, nv + k) for h in range(nw) for k in range(nw)))
def wt(h: Nat) -> Real:
    return 2 * Zc if h < nv else -1
kinBS = sum(BS0(1, r, t) * BS1(0, r, t) + BS0(0, r, t) * BS1(1, r, t) for r in range(nr(2)) for t in range(nr(0)))
missK = show(sum(BB0(1, r, t) * BB1(0, r, t) + BB0(0, r, t) * BB1(1, r, t) for r in range(nr(2)) for t in range(nr(2))) - 2 * kinBS + kinE)
missT = show(sum(BB0(2, r, t) * BB1(0, r, t) + BB0(0, r, t) * BB1(2, r, t) + 2 * (BB0(1, r, t) * BB1(1, t, r)) for r in range(nr(2)) for t in range(nr(2)))
             - 2 * sum(wt(h) * (BM0(1, r, h) * BM1(0, r, h) + BM0(0, r, h) * BM1(1, r, h)) for r in range(nr(2)) for h in range(nv + nw))
             + sum(wt(h) * wt(k) * (MM0(0, h, k) * MM1(0, h, k)) for h in range(nv + nw) for k in range(nv + nw))
             + 2 * lower * (sum(wt(h) * (MS0(0, h, t) * MS1(0, h, t)) for h in range(nv + nw) for t in range(nr(0))) - kinBS) + lower ** 2 * nrm)
resA = show(sqrt(missT) + (sqrt(radW(2)) + sqrt(missW)) + 2 * Zc * (sqrt(radV(2)) + (fitV + sqrt(missV))))
resB = show(sqrt(missK) + (sqrt(radW(2)) + 2 * Zc * sqrt(radV(2))) * sqrt(4 * hb))
#: upper
assert kinE + radW(1) + 2 * Zc * radV(0) < upper * nrm
# Either the gap inequality has no exceptional state and is itself the bound, or Temple's inequality applies.
#: lower
assert xn(3) == 0 and lower <= rho or lower < rho and resA ** 2 / (rho - lower) + resB ** 2 / theta < kinE - radW(0) - 2 * Zc * radV(1) - lower * nrm
```

The certificate's arrays, by value or by size: ow: 2 × 7; wl: 2 × 426 × 149; wn: 2 × 426; orba: 5 × 3; orbw = [0.006018471608735456, 0.039862159268477235, 0.057388960361552985, 0.028877637578528462, 0.00839340927669491]; oc = [[301, 425, 114, 158, 31, 40582675], [191, 297, 150, 195, 37, 70505133006]]; ta: 2 × 2 × 195; tm: 2 × 2 × 195; ty: 2 × 1273 × 3; gc: 2 × 1273; hv: 2 × 1273; st: 2 × 196; gn: 2 × 2 × 427; pidx: 2 × 5 × 9; ht: 2 × 37; hw: 2 × 37; mixt: 440; mixp: 440; mixd: 440; cellt: 880; window: 878 × 3; rp: 7; sgrid: 3068; np = [3067, 440, 550, 482900, 5, 600000, 195, 426, 1273, 380, 190, 980, 513, 16, 6000]; corer: 16; corew = [0.0, 0.0, 0.0, 0.0, 0.0, 0.0, 0.0, 0.0, 1.0, 0.0, 0.0, 0.0, 0.0, 0.0, 0.0, 0.0]; rgrid: 6001; fx: 131; xn = [131, 31, 20, 9]; xa: 4 × 131; xc: 7 × 131; eta: 7 × 2; nd = [[230, 530, 900], [240, 720, 980]]; nr = [150, 570, 440]; sec: 3 × 570; par: 2 × 3 × 980 × 6; digit: 8276420; row: 2 × 3 × 570 × 2; rowscale: 2 × 3 × 570; mate: 380; zn = [260, 80]; za: 2 × 260; zm: 2 × 260; zc: 2 × 131 × 260; zp: 496 × 260; txp: 513 × 2; untri: 3240 × 2.

The calls to `show` printed:

```text
[2.736186575553829781345686e-12 +/- 2.61e-22]
[6.001031018062204717754123e-5 +/- 2.39e-30]
[5.055389569811927739049864e-5 +/- 1.63e-30]
[0.9999999996354864903135897 +/- 2.71e-26]
[0.1602810011164658619698446 +/- 3.27e-26]
[-0.3113931545591928380096924 +/- 1.52e-21]
[0.3113931545791287824014817 +/- 1.36e-21]
[4.922409933830689542982824e-14 +/- 6.66e-25]
[-0.1734990696538822165096884 +/- 2.76e-26]
[0.1734990696627658911243052 +/- 1.85e-26]
[3.812422739121486735933641e-14 +/- 1.34e-31]
[0.04069720562219498962936947 +/- 7.51e-28]
[2.169754075496799668589563e-7 +/- 9.92e-22]
[3.872871079345243441156449e-14 +/- 1.86e-18]
[5.690124710447316876381192e-13 +/- 1.86e-18]
[4.835535113031737803421038e-13 +/- 3.48e-23]
[1.592468335471989344746831e-11 +/- 1.92e-26]
[1.055110443768947002232176e-12 +/- 5.19e-25]
[4.304159289646834564478178e-6 +/- 2.46e-12]
[4.922277238370324404806905e-6 +/- 4.38e-18]
```

## Proof

Comments that start with `-->` or `/->` are Lean's own output: what is new in the first goal and its hypotheses before the next tactic, apart from very long entries. In them, … is a subterm that hasn't changed since that goal or hypothesis was last shown.

```lean
/-! Names for the numerical facts. -/
theorem Facts.ends_ (F : Facts) : type_of% (F.1) := F.1
theorem Facts.sums_ (F : Facts) : type_of% (F.2.1) := F.2.1
theorem Facts.cells_ (F : Facts) : type_of% (F.2.2.1) := F.2.2.1
theorem Facts.mix_ (F : Facts) : type_of% (F.2.2.2.1) := F.2.2.2.1
theorem Facts.ygrid_ (F : Facts) : type_of% (F.2.2.2.2.1) := F.2.2.2.2.1
theorem Facts.pair_ (F : Facts) : type_of% (F.2.2.2.2.2.1) := F.2.2.2.2.2.1
theorem Facts.orb_ (F : Facts) : type_of% (F.2.2.2.2.2.2.1) := F.2.2.2.2.2.2.1
theorem Facts.gap_ (F : Facts) : type_of% (F.2.2.2.2.2.2.2.1) := F.2.2.2.2.2.2.2.1

-- Left out here: 12 repetitive declarations (list_, pidx_, windows_, …, lower_).
noncomputable section
namespace KH
open MeasureTheory Real Filter Topology
section classes
variable {E : Type*} [TopologicalSpace E]

/-- Bounded and continuous. -/
def Bd (w : E → ℝ) : Prop := Continuous w ∧ ∃ C, ∀ x, |w x| ≤ C

lemma Bd.const (c : ℝ) : Bd (fun _ : E => c) := ⟨continuous_const, |c|, fun _ => le_rfl⟩
lemma Bd.add {f g : E → ℝ} (hf : Bd f) (hg : Bd g) : Bd (fun x => f x + g x) := …  -- left out, as it's much like another proof
lemma Bd.mul {f g : E → ℝ} (hf : Bd f) (hg : Bd g) : Bd (fun x => f x * g x) := by
  obtain ⟨a, C, b⟩ := hf; obtain ⟨c, D, d⟩ := hg
  --> a : Continuous[inst✝, _] f;  C : ℝ;  b : ∀ (x : E), |f x| ≤ C;  c : Continuous[inst✝, _] g;  D : ℝ
  --> d : ∀ (x : E), |g x| ≤ D
  refine ⟨a.mul c, C * D, fun x => ?_⟩
  --> x : E  ⊢ |(fun x => f x * g x) x| ≤ C * D
  rw [abs_mul]; /-> ⊢ |f x| * |g x| ≤ C * D -/ exact mul_le_mul (b x) (d x) (abs_nonneg _) ((abs_nonneg _).trans (b x))
lemma Bd.smul {f : E → ℝ} (hf : Bd f) (c : ℝ) : Bd (fun x => c * f x) := (Bd.const c).mul hf
lemma Bd.of_eq {f g : E → ℝ} (hf : Bd f) (h : ∀ x, f x = g x) : Bd g := funext h ▸ hf
lemma Bd.sub {f g : E → ℝ} (hf : Bd f) (hg : Bd g) : Bd (fun x => f x - g x) :=
  (hf.add (hg.smul (-1))).of_eq fun x => by ring
lemma Bd.sq {f : E → ℝ} (hf : Bd f) : Bd (fun x => f x ^ 2) := (hf.mul hf).of_eq fun x => by ring
lemma Bd.sum {ι} (s : Finset ι) {f : ι → E → ℝ} (h : ∀ i ∈ s, Bd (f i)) : Bd (fun x => ∑ i ∈ s, f i x) := …  -- left out, as it's much like another proof
lemma Bd.comp {F} [TopologicalSpace F] {f : E → ℝ} (hf : Bd f) {g : F → E} (hg : Continuous g) :
    Bd (fun x => f (g x)) := ⟨hf.1.comp hg, hf.2.imp fun _ h x => h _⟩

variable [MeasureSpace E] [OpensMeasurableSpace E]

lemma Bd.int {μ : Measure E} {w f : E → ℝ} (hw : Bd w) (hf : Integrable f μ) : Integrable (fun x => w x * f x) μ := by
  obtain ⟨a, C, b⟩ := hw
  --> a : Continuous[inst✝², _] w;  C : ℝ;  b : ∀ (x : E), |w x| ≤ C
  exact hf.bdd_mul (c := C) a.aestronglyMeasurable (ae_of_all _ b)

/-- Square integrable and continuous. -/
def Sq (f : E → ℝ) : Prop := Continuous f ∧ MemLp f 2 volume

lemma Sq.mk' {f : E → ℝ} (hc : Continuous f) (h : Integrable fun x => f x ^ 2) : Sq f :=
  ⟨hc, (memLp_two_iff_integrable_sq hc.aestronglyMeasurable).2 h⟩
lemma Sq.int {f g : E → ℝ} (hf : Sq f) (hg : Sq g) : Integrable fun x => f x * g x := hf.2.integrable_mul hg.2
lemma Sq.sq {f : E → ℝ} (hf : Sq f) : Integrable fun x => f x ^ 2 := hf.2.integrable_sq
lemma Sq.add {f g : E → ℝ} (hf : Sq f) (hg : Sq g) : Sq (fun x => f x + g x) := ⟨hf.1.add hg.1, hf.2.add hg.2⟩
lemma Sq.sub {f g : E → ℝ} (hf : Sq f) (hg : Sq g) : Sq (fun x => f x - g x) := ⟨hf.1.sub hg.1, hf.2.sub hg.2⟩
lemma Sq.of_eq {f g : E → ℝ} (hf : Sq f) (h : ∀ x, f x = g x) : Sq g := funext h ▸ hf
lemma Sq.bd {w f : E → ℝ} (hf : Sq f) (hw : Bd w) : Sq (fun x => w x * f x) :=
  Sq.mk' (hw.1.mul hf.1) (by simpa only [mul_pow] using hw.sq.int hf.sq)
lemma Sq.smul {f : E → ℝ} (hf : Sq f) (c : ℝ) : Sq (fun x => c * f x) := hf.bd (Bd.const c)
lemma Sq.sum {ι} (s : Finset ι) {f : ι → E → ℝ} (h : ∀ i ∈ s, Sq (f i)) : Sq (fun x => ∑ i ∈ s, f i x) :=
  ⟨continuous_finsetSum _ fun i hi => (h i hi).1, memLp_finsetSum _ fun i hi => (h i hi).2⟩
end classes

section hasint
variable {α : Type*} [MeasurableSpace α] {μ : Measure α} {f g : α → ℝ} {a b : ℝ}

/-- `f` is integrable, with integral `a`. -/
def HI (μ : Measure α) (f : α → ℝ) (a : ℝ) : Prop := Integrable f μ ∧ ∫ x, f x ∂μ = a

lemma hi (h : Integrable f μ) : HI μ f (∫ x, f x ∂μ) := ⟨h, rfl⟩
lemma HI.add (h : HI μ f a) (k : HI μ g b) : HI μ (fun x => f x + g x) (a + b) :=
  ⟨h.1.add k.1, by rw [integral_add h.1 k.1, h.2, k.2]⟩
lemma HI.sub (h : HI μ f a) (k : HI μ g b) : HI μ (fun x => f x - g x) (a - b) :=
  ⟨h.1.sub k.1, by rw [integral_sub h.1 k.1, h.2, k.2]⟩
lemma HI.smul (h : HI μ f a) (c : ℝ) : HI μ (fun x => c * f x) (c * a) :=
  ⟨h.1.const_mul c, by rw [integral_const_mul, h.2]⟩
lemma HI.sum {ι} (s : Finset ι) {f : ι → α → ℝ} {a : ι → ℝ} (h : ∀ i ∈ s, HI μ (f i) (a i)) :
    HI μ (fun x => ∑ i ∈ s, f i x) (∑ i ∈ s, a i) := …  -- left out, as it's much like another proof
lemma HI.of_eq (h : HI μ f a) (e : ∀ x, f x = g x) (e' : a = b) : HI μ g b := e' ▸ funext e ▸ h
lemma HI.le_ae (h : HI μ f a) (k : HI μ g b) (e : ∀ᵐ x ∂μ, f x ≤ g x) : a ≤ b :=
  h.2 ▸ k.2 ▸ integral_mono_ae h.1 k.1 e
lemma HI.le (h : HI μ f a) (k : HI μ g b) (e : ∀ x, f x ≤ g x) : a ≤ b := h.le_ae k (ae_of_all _ e)
lemma HI.nonneg (h : HI μ f a) (e : ∀ x, 0 ≤ f x) : 0 ≤ a := h.2 ▸ integral_nonneg e
lemma HI.eq (h : HI μ f a) (k : HI μ g b) (e : ∀ x, f x = g x) : a = b :=
  le_antisymm (h.le k fun x => (e x).le) (k.le h fun x => (e x).ge)
lemma HI.prod {β} [MeasurableSpace β] {ν : Measure β} [SFinite μ] [SFinite ν] {g : β → ℝ} (h : HI μ f a) (k : HI ν g b) :
    HI (μ.prod ν) (fun x => f x.1 * g x.2) (a * b) := ⟨h.1.mul_prod k.1, by rw [integral_prod_mul, h.2, k.2]⟩
lemma HI.comp {β} [MeasurableSpace β] {ν : Measure β} {T : β → α} (h : HI μ f a) (m : MeasurePreserving T ν μ) :
    HI ν (fun x => f (T x)) a := by
  refine ⟨(m.integrable_comp h.1.1).2 h.1, ?_⟩
  rw [← h.2, ← integral_map m.measurable.aemeasurable (m.map_eq ▸ h.1.1), m.map_eq]
lemma HI.inner {β} [MeasurableSpace β] {ν : Measure β} [SFinite μ] [SFinite ν] {F : α × β → ℝ} (h : HI (μ.prod ν) F a) :
    HI μ (fun x => ∫ y, F (x, y) ∂ν) a := ⟨h.1.integral_prod_left, by rw [← h.2, integral_prod _ h.1]⟩
lemma HI.inner' {β} [MeasurableSpace β] {ν : Measure β} [SFinite μ] [SFinite ν] {F : α × β → ℝ} (h : HI (μ.prod ν) F a) :
    HI ν (fun y => ∫ x, F (x, y) ∂μ) a := ⟨h.1.integral_prod_right, by rw [← h.2, integral_prod_symm _ h.1]⟩

lemma le_sqrt_mul {A B C : ℝ} (hA : 0 ≤ A) (h : ∀ t : ℝ, 2 * t * C ≤ t ^ 2 * A + B) : C ≤ √A * √B := by
  have := discrim_le_zero (a := A) (b := -2 * C) (c := B) fun t => by linarith [h t]
  --> this : discrim A (-2 * C) B ≤ 0
  rw [← sqrt_mul hA]; apply le_sqrt_of_sq_le; unfold discrim at this; /-> this : (-2 * C) ^ 2 - 4 * A * B ≤ 0  ⊢ C ^ 2 ≤ A * B -/ linarith
end hasint

lemma Sq.cs {E} [TopologicalSpace E] [MeasureSpace E] [OpensMeasurableSpace E] {f g : E → ℝ} (hf : Sq f) (hg : Sq g) {A : ℝ}
    (h : ∫ x, f x ^ 2 ≤ A) : |∫ x, f x * g x| ≤ √A * √(∫ x, g x ^ 2) := by
  have key (t : ℝ) := ((hi (hf.int hg)).smul (2 * t)).le (((hi hf.sq).smul (t ^ 2)).add (hi hg.sq))
    fun x => by nlinarith [sq_nonneg (t * f x - g x)]
  --> key : ∀ (t : ℝ), 2 * t * ∫ (x : E), f x * g x ≤ (t ^ 2 * ∫ (x : E), f x ^ 2) + ∫ (x : E), g x ^ 2
  refine le_sqrt_mul ((integral_nonneg fun x => sq_nonneg _).trans h) fun t => ?_
  --> t : ℝ  ⊢ 2 * t * |∫ (x : E), f x * g x| ≤ t ^ 2 * A + ∫ (x : E), g x ^ 2
  rcases abs_choice (∫ x, f x * g x) with e | e <;> rw [e] <;> nlinarith [key t, key (-t), sq_nonneg t]

abbrev P := ℝ × ℝ × ℝ
abbrev X := P × P
instance : (volume : Measure (ℝ × ℝ)).IsAddHaarMeasure := Measure.prod.instIsAddHaarMeasure _ _
instance : (volume : Measure P).IsAddHaarMeasure := Measure.prod.instIsAddHaarMeasure _ _
instance : (volume : Measure X).IsAddHaarMeasure := Measure.prod.instIsAddHaarMeasure _ _

def ns (p : P) : ℝ := p.1 ^ 2 + p.2.1 ^ 2 + p.2.2 ^ 2
def ax : Fin 3 → P := ![(1, 0, 0), (0, 1, 0), (0, 0, 1)]
def co (k : Fin 3) (p : P) : ℝ := (ax k).1 * p.1 + (ax k).2.1 * p.2.1 + (ax k).2.2 * p.2.2
lemma ns_nonneg (p : P) : 0 ≤ ns p := by unfold ns; positivity
@[fun_prop] lemma ns_cont : Continuous ns := by unfold ns; fun_prop
@[fun_prop] lemma ns_meas : Measurable ns := ns_cont.measurable
@[simp] lemma ns_neg (p : P) : ns (-p) = ns p := by simp [ns]
lemma ns_comm (p q : P) : ns (p - q) = ns (q - p) := by rw [← ns_neg, neg_sub]
lemma ns_eq (p : P) : ns p = ∑ k, co k p ^ 2 := by simp [Fin.sum_univ_three, co, ax, ns]

def D (e : X) (f : X → ℝ) (x : X) : ℝ := fderiv ℝ f x e
structure H1 (f : X → ℝ) : Prop where
  sm : ContDiff ℝ (⊤ : ℕ∞) f
  l2 : Sq f
  d : ∀ e, Sq (D e f)
/-- The integral of the squared gradient in the first electron's position. -/
def K1 (f : X → ℝ) : ℝ := ∑ k, ∫ x, D (ax k, 0) f x ^ 2
lemma K1_nonneg (f : X → ℝ) : 0 ≤ K1 f := Finset.sum_nonneg fun _ _ => integral_nonneg fun _ => sq_nonneg _

/-- `f'` is the derivative of `f` along `e`. -/
def LD {E} [AddCommGroup E] [Module ℝ E] (e : E) (f f' : E → ℝ) : Prop :=
  ∀ x, HasDerivAt (fun t : ℝ => f (x + t • e)) (f' x) 0

lemma LD.at {E} [AddCommGroup E] [Module ℝ E] {e : E} {f f' : E → ℝ} (h : LD e f f') (x : E) (t : ℝ) :
    HasDerivAt (fun t : ℝ => f (x + t • e)) (f' (x + t • e)) t := by
  have := HasDerivAt.comp_sub_const t t (by simpa only [sub_self] using h (x + t • e))
  --> this : HasDerivAt (fun x_1 => f (x + t • e + (x_1 - t) • e)) (f' (x + t • e)) t
  simpa [sub_smul] using this
lemma ld_of {f : X → ℝ} (h : ContDiff ℝ (⊤ : ℕ∞) f) (e : X) : LD e f (D e f) := fun x =>
  (h.differentiable (by simp) x).hasFDerivAt.hasLineDerivAt e
lemma D_eq {f : X → ℝ} (h : ContDiff ℝ (⊤ : ℕ∞) f) {e x : X} {d : ℝ} (k : HasDerivAt (fun t : ℝ => f (x + t • e)) d 0) :
    D e f x = d := (ld_of h e x).unique k
lemma D_cont {f : X → ℝ} (h : ContDiff ℝ (⊤ : ℕ∞) f) (e : X) : Continuous (D e f) :=
  (h.continuous_fderiv (by simp)).clm_apply continuous_const
lemma H1.cc {f : X → ℝ} (h : ContDiff ℝ (⊤ : ℕ∞) f) (c : HasCompactSupport f) : H1 f :=
  ⟨h, ⟨h.continuous, h.continuous.memLp_of_hasCompactSupport c⟩,
    fun e => ⟨D_cont h e, (D_cont h e).memLp_of_hasCompactSupport (c.fderiv_apply ℝ e)⟩⟩
lemma D_lin {f g : X → ℝ} (hf : H1 f) (hg : H1 g) (a b : ℝ) (e x : X) :
    D e (fun x => a * f x + b * g x) x = a * D e f x + b * D e g x :=
  D_eq ((contDiff_const.mul hf.sm).add (contDiff_const.mul hg.sm))
    (((ld_of hf.sm e x).const_mul a).add ((ld_of hg.sm e x).const_mul b))
lemma H1.lin {f g : X → ℝ} (hf : H1 f) (hg : H1 g) (a b : ℝ) : H1 (fun x => a * f x + b * g x) :=
  ⟨(contDiff_const.mul hf.sm).add (contDiff_const.mul hg.sm), (hf.l2.smul a).add (hg.l2.smul b),
    fun e => (((hf.d e).smul a).add ((hg.d e).smul b)).of_eq fun x => (D_lin hf hg a b e x).symm⟩

lemma ibp {E} [NormedAddCommGroup E] [NormedSpace ℝ E] [MeasureSpace E] [BorelSpace E] [FiniteDimensional ℝ E]
    [(volume : Measure E).IsAddHaarMeasure] {e : E} {f f' g g' : E → ℝ} (hf : Sq f) (hf' : Sq f') (hg : Sq g) (hg' : Sq g') (df : LD e f f') (dg : LD e g g') :
    ∫ x, f x * g' x = -∫ x, f' x * g x :=
  integral_bilinear_hasLineDerivAt_right_eq_neg_left_of_integrable (B := ContinuousLinearMap.mul ℝ ℝ) (v := e)
    (hf'.int hg) (hf.int hg') (hf.int hg) (fun x _ => df x) (fun x _ => dg x)

lemma ibp_sq {e : X} {F F' f : X → ℝ} (hF : Bd F) (hF' : Bd F') (dF : LD e F F') (hf : H1 f) :
    HI volume (fun x => F' x * f x ^ 2 + 2 * F x * f x * D e f x) 0 := by
  have s := (hf.l2.bd hF').add ((hf.d e).bd hF)
  --> s : Sq fun x => F' x * f x + F x * D e f x
  have := ibp (hf.l2.bd hF) s hf.l2 (hf.d e) (e := e) (fun x => by simpa using (dF x).fun_mul (ld_of hf.sm e x)) (ld_of hf.sm e)
  --> this : ∫ (x : X), F x * f x * D e f x = -∫ (x : X), (F' x * f x + F x * D e f x) * f x
  exact ((hi ((hf.l2.bd hF).int (hf.d e))).add (hi (s.int hf.l2))).of_eq (fun x => by ring) (by linarith)

lemma hardy_reg {c : P → P} (hc : Continuous c) {f : X → ℝ} (hf : H1 f) {δ : ℝ} (hδ : 0 < δ) :
    ∃ a ≤ 4 * K1 f, HI volume (fun x : X => 1 / (ns (x.1 - c x.2) + δ) * f x ^ 2) a := by
  set w : X → ℝ := fun x => 1 / (ns (x.1 - c x.2) + δ) with hw
  have pos (p : P) : 0 < ns p + δ := by linarith [ns_nonneg p]
  have bw : Bd w := ⟨continuous_const.div (by fun_prop) fun x => (pos _).ne', 1 / δ, fun x => by
    --> x : X  ⊢ |w x| ≤ 1 / δ
    rw [abs_of_pos (one_div_pos.2 (pos _))]; /-> ⊢ 1 / (ns (x.1 - c x.2) + δ) ≤ 1 / δ -/ exact one_div_le_one_div_of_le hδ (by linarith [ns_nonneg (x.1 - c x.2)])⟩
  have bF (k) : Bd fun x : X => co k (x.1 - c x.2) * w x := by
    refine ⟨Continuous.mul (by unfold co; fun_prop) bw.1, 1 + 1 / δ, fun x => ?_⟩
    --> x : X  ⊢ |(fun x => co k (x.1 - c x.2) * w x) x| ≤ 1 + 1 / δ
    simp only [hw, mul_one_div]; generalize x.1 - c x.2 = p
    --> p : P  ⊢ |co k p / (ns p + δ)| ≤ 1 + 1 / δ
    rw [abs_div, abs_of_pos (pos _), div_le_iff₀ (pos _)]
    --> ⊢ |co k p| ≤ (1 + 1 / δ) * (ns p + δ)
    have : co k p ^ 2 ≤ ns p := by rw [ns_eq]; /-> ⊢ co k p ^ 2 ≤ ∑ k, co k p ^ 2 -/ exact Finset.single_le_sum (f := fun k => co k p ^ 2) (fun _ _ => sq_nonneg _) (by simp)
    nlinarith [sq_abs (co k p), sq_nonneg (|co k p| - 1), one_div_mul_cancel hδ.ne', mul_nonneg (one_div_pos.2 hδ).le (ns_nonneg p)]
  have h (k) := ibp_sq (e := (ax k, 0)) (bF k) (bw.sub ((bF k).sq.smul 2)) (fun x => by
    --> k : Fin 3;  x : X
    --> ⊢ HasDerivAt (fun t => co k ((x + t • (ax k, 0)).1 - c (x + t • (ax k, 0)).2) * w (x + t • (ax k, 0))) (w x - 2 * (co k (x.1 - c x.2) * w x) ^ 2) 0
    have e1 (t : ℝ) (p q : P) : co k (p + t • ax k - q) = co k (p - q) + t := by fin_cases k <;> simp [co, ax] <;> ring
    have e2 (t : ℝ) (p q : P) : ns (p + t • ax k - q) = ns (p - q) + t * (2 * co k (p - q) + t) := by
      fin_cases k <;> simp [co, ax, ns] <;> ring
    simp only [hw, Prod.fst_add, Prod.snd_add, Prod.smul_mk, smul_zero, add_zero, e1, e2, mul_one_div]
    --> ⊢ HasDerivAt (fun t => (co k (x.1 - c x.2) + t) / (ns (x.1 - c x.2) + t * (2 * co k (x.1 - c x.2) + t) + δ)) (1 / (ns (x.1 - c x.2) + δ) - 2 * (co k (x.1 - c x.2) / (ns (x.1 - c x.2) + δ)) ^ 2) 0
    generalize x.1 - c x.2 = p
    --> p : P
    --> ⊢ HasDerivAt (fun t => (co k p + t) / (ns p + t * (2 * co k p + t) + δ)) (1 / (ns p + δ) - 2 * (co k p / (ns p + δ)) ^ 2) 0
    have i := hasDerivAt_id' (0 : ℝ); have := (pos p).ne'
    --> i : HasDerivAt (fun x => x) 1 0;  this : ns p + δ ≠ 0
    refine ((i.const_add (co k p)).fun_div (((i.fun_mul (i.const_add (2 * co k p))).const_add (ns p)).add_const δ) (by simpa)).congr_deriv ?_
    --> ⊢ (1 * (ns p + 0 * (2 * co k p + 0) + δ) - (co k p + 0) * (1 * (2 * co k p + 0) + 0 * 1)) / (ns p + 0 * (2 * co k p + 0) + δ) ^ 2 = 1 / (ns p + δ) - 2 * (co k p / (ns p + δ)) ^ 2
    simp; field_simp) hf
  --> h : ∀ (k : Fin 3), HI volume (fun x => (w x - 2 * (co k (x.1 - c x.2) * w x) ^ 2) * f x ^ 2 + 2 * (co k (x.1 - c x.2) * w x) * f x * D (ax k, 0) f x) 0
  refine ⟨_, ?_, hi (bw.int hf.l2.sq)⟩
  --> ⊢ ∫ (x : X), 1 / (ns (x.1 - c x.2) + δ) * f x ^ 2 ≤ 4 * K1 f
  have := (hi (bw.int hf.l2.sq)).le (HI.sum Finset.univ fun k _ => ((h k).smul 2).add ((hi (hf.d (ax k, 0)).sq).smul 4)) fun x => by
    --> x : X
    --> ⊢ w x * f x ^ 2 ≤ ∑ i, (2 * ((w x - 2 * (co i (x.1 - c x.2) * w x) ^ 2) * f x ^ 2 + 2 * (co i (x.1 - c x.2) * w x) * f x * D (ax i, 0) f x) + 4 * D (ax i, 0) f x ^ 2)
    have w0 : 0 ≤ w x := (one_div_pos.2 (pos _)).le
    have w1 : ns (x.1 - c x.2) * w x ≤ 1 := by simp only [hw, mul_one_div]; rw [div_le_one (pos _)]; /-> ⊢ ns (x.1 - c x.2) ≤ ns (x.1 - c x.2) + δ -/ linarith
    have q (k) := sq_nonneg (co k (x.1 - c x.2) * w x * f x + 2 * D (ax k, 0) f x)
    --> q : ∀ (k : Fin 3), 0 ≤ (co k (x.1 - c x.2) * w x * f x + 2 * D (ax k, 0) f x) ^ 2
    have := mul_le_mul_of_nonneg_right w1 (mul_nonneg w0 (sq_nonneg (f x)))
    --> this : ns (x.1 - c x.2) * w x * (w x * f x ^ 2) ≤ 1 * (w x * f x ^ 2)
    simp only [ns_eq, Fin.sum_univ_three] at this ⊢
    --> this : (co 0 (x.1 - c x.2) ^ 2 + co 1 (x.1 - c x.2) ^ 2 + co 2 (x.1 - c x.2) ^ 2) * w x * (w x * f x ^ 2) ≤ 1 * (w x * f x ^ 2)
    --> ⊢ (long)
    linarith [q 0, q 1, q 2]
  --> this : ∫ (x : X), w x * f x ^ 2 ≤ ∑ i, (2 * 0 + 4 * ∫ (x : X), D (ax i, 0) f x ^ 2)
  simpa [K1, Finset.mul_sum, hw] using this

lemma ns_ae {c : P → P} (hc : Continuous c) : ∀ᵐ x : X, 0 < ns (x.1 - c x.2) := by
  have m : MeasurableSet {x : X | 0 < ns (x.1 - c x.2)} := measurableSet_lt measurable_const (by fun_prop)
  refine (Measure.ae_prod_iff_ae_ae m).2 ((Measure.ae_ae_comm (p := fun x y => 0 < ns (x - c y)) m).2 (ae_of_all _ fun y => ?_))
  --> y : P  ⊢ ∀ᵐ (x : P), 0 < ns (x - c y)
  filter_upwards [Measure.ae_ne volume (c y)] with x hx
  --> x : P;  hx : x ≠ c y
  contrapose! hx
  --> hx : ns (x - c y) ≤ 0  ⊢ x = c y
  simp only [ns, Prod.fst_sub, Prod.snd_sub] at hx
  --> hx : (x.1 - (c y).1) ^ 2 + (x.2.1 - (c y).2.1) ^ 2 + (x.2.2 - (c y).2.2) ^ 2 ≤ 0
  ext <;> nlinarith [sq_nonneg (x.1 - (c y).1), sq_nonneg (x.2.1 - (c y).2.1), sq_nonneg (x.2.2 - (c y).2.2)]

lemma hardy {c : P → P} (hc : Continuous c) {f : X → ℝ} (hf : H1 f) :
    ∫⁻ x : X, ENNReal.ofReal (1 / ns (x.1 - c x.2) * f x ^ 2) ≤ ENNReal.ofReal (4 * K1 f) := by
  have := hf.l2.1
  --> this : Continuous f
  refine le_trans (le_of_eq (lintegral_congr_ae ?_)) ((lintegral_liminf_le (u := atTop)
    (f := fun (n : ℕ) (x : X) => ENNReal.ofReal (1 / (ns (x.1 - c x.2) + 1 / (n + 1)) * f x ^ 2)) fun n => by fun_prop).trans ?_)
  --> ⊢ (fun x => …) =ᵐ[volume] fun a => liminf (fun i => ENNReal.ofReal (1 / (ns (a.1 - c a.2) + 1 / (↑i + 1)) * f a ^ 2)) atTop
  · filter_upwards [ns_ae hc] with x hx
    --> x : X;  hx : 0 < ns (x.1 - c x.2)
    --> ⊢ … = liminf (fun i => ENNReal.ofReal (1 / (ns (x.1 - c x.2) + 1 / (↑i + 1)) * f x ^ 2)) atTop
    refine (Tendsto.liminf_eq (ENNReal.tendsto_ofReal ((tendsto_const_nhds.div ?_ hx.ne').mul_const _))).symm
    --> ⊢ Tendsto (fun i => ns (x.1 - c x.2) + 1 / (↑i + 1)) atTop (𝓝 (ns (x.1 - c x.2)))
    simpa using (tendsto_one_div_add_atTop_nhds_zero_nat (𝕜 := ℝ)).const_add (ns (x.1 - c x.2))
  --> ⊢ liminf (fun i => ∫⁻ (a : X), ENNReal.ofReal (1 / (ns (a.1 - c a.2) + 1 / (↑i + 1)) * f a ^ 2)) atTop ≤ ENNReal.ofReal (4 * K1 f)
  · refine liminf_le_of_frequently_le' (Frequently.of_forall fun n => ?_)
    --> n : ℕ
    --> ⊢ ∫⁻ (a : X), ENNReal.ofReal (1 / (ns (a.1 - c a.2) + 1 / (↑n + 1)) * f a ^ 2) ≤ ENNReal.ofReal (4 * K1 f)
    obtain ⟨a, ha, h⟩ := hardy_reg hc hf (δ := 1 / (n + 1)) (by positivity)
    --> a : ℝ;  ha : a ≤ 4 * K1 f;  h : HI volume (fun x => 1 / (ns (x.1 - c x.2) + 1 / (↑n + 1)) * f x ^ 2) a
    rw [← ofReal_integral_eq_lintegral_ofReal h.1 (ae_of_all _ fun x => by have := ns_nonneg (x.1 - c x.2); simp only [Pi.zero_apply]; positivity), h.2]
    --> ⊢ ENNReal.ofReal a ≤ ENNReal.ofReal (4 * K1 f)
    exact ENNReal.ofReal_le_ofReal ha

/-- The uniform law of the laser's phase. -/
def ph : Measure ℝ := ENNReal.ofReal π⁻¹ • volume.restrict (Set.Ioc 0 π)
instance : IsProbabilityMeasure ph := ⟨by
  --> ⊢ ph Set.univ = 1
  simp [ph, ← ENNReal.ofReal_mul (inv_nonneg.2 pi_pos.le)]⟩
lemma ph_int (f : ℝ → ℝ) : ∫ t, f t ∂ph = (∫ t in (0 : ℝ)..π, f t) / π := by
  rw [ph, integral_smul_measure, intervalIntegral.integral_of_le pi_pos.le, ENNReal.toReal_ofReal (inv_nonneg.2 pi_pos.le)]
  --> ⊢ π⁻¹ • ∫ (x : ℝ) in Set.Ioc 0 π, f x ∂volume = (∫ (x : ℝ) in Set.Ioc 0 π, f x ∂volume) / π
  simp [div_eq_inv_mul]
abbrev mt : Measure (X × ℝ) := volume.prod ph

/-- A moving centre: the nucleus at a given phase, or the second electron. -/
abbrev Ctr := C(P × ℝ, P)
def ds (c : Ctr) (y : X × ℝ) : ℝ := ns (y.1.1 - c (y.1.2, y.2))
@[fun_prop] lemma ds_cont (c : Ctr) : Continuous (ds c) := by unfold ds; /-> ⊢ Continuous fun y => ns (y.1.1 - c (y.1.2, y.2)) -/ fun_prop
lemma ds_ae (c : Ctr) : ∀ᵐ y ∂mt, 0 < ds c y := by
  have m : MeasurableSet {y | 0 < ds c y} := measurableSet_lt measurable_const (ds_cont c).measurable
  exact (Measure.ae_prod_iff_ae_ae m).2 ((Measure.ae_ae_comm (p := fun x t => 0 < ds c (x, t)) m).2
    (ae_of_all _ fun t => ns_ae (c := fun p => c (p, t)) (by fun_prop)))
lemma HI.up {f : X → ℝ} {a : ℝ} (h : HI volume f a) : HI mt (fun y => f y.1) a := h.comp measurePreserving_fst

lemma hardy_ctr (c : Ctr) {f : X → ℝ} (hf : H1 f) : ∃ a, HI mt (fun y => 1 / ds c y * f y.1 ^ 2) a ∧ a ≤ 4 * K1 f := by
  have := hf.l2.1; have := ds_cont c
  --> this✝ : Continuous f;  this : Continuous (ds c)
  have m : Measurable fun y => 1 / ds c y * f y.1 ^ 2 := by fun_prop
  have n : 0 ≤ᵐ[mt] fun y => 1 / ds c y * f y.1 ^ 2 := ae_of_all _ fun y => mul_nonneg (one_div_nonneg.2 (ns_nonneg _)) (sq_nonneg _)
  have l : ∫⁻ y, ENNReal.ofReal (1 / ds c y * f y.1 ^ 2) ∂mt ≤ ENNReal.ofReal (4 * K1 f) := by
    rw [lintegral_prod_symm' _ m.ennreal_ofReal]
    --> ⊢ ∫⁻ (y : ℝ), ∫⁻ (x : X), ENNReal.ofReal (1 / ds c (x, y) * f (x, y).1 ^ 2) ∂volume ∂ph ≤ ENNReal.ofReal (4 * K1 f)
    exact (lintegral_mono fun t => hardy (c := fun p => c (p, t)) (by fun_prop) hf).trans (by simp)
  refine ⟨_, hi ⟨m.aestronglyMeasurable, (hasFiniteIntegral_iff_ofReal n).2 (l.trans_lt ENNReal.ofReal_lt_top)⟩, ?_⟩
  --> ⊢ ∫ (x : X × ℝ), 1 / ds c x * f x.1 ^ 2 ∂mt ≤ 4 * K1 f
  rw [integral_eq_lintegral_of_nonneg_ae n m.aestronglyMeasurable]
  --> ⊢ (∫⁻ (a : X × ℝ), ENNReal.ofReal (1 / ds c a * f a.1 ^ 2) ∂mt).toReal ≤ 4 * K1 f
  exact ENNReal.toReal_le_of_le_ofReal (by linarith [K1_nonneg f]) l

/-- The Coulomb potential of a centre, averaged over the phase. -/
def cou (c : Ctr) (x : X) : ℝ := ∫ t, 1 / √(ds c (x, t)) ∂ph

lemma cou_up (c : Ctr) {f g : X → ℝ} (hf : H1 f) (hg : Sq g) : Integrable (fun y => 1 / √(ds c y) * (f y.1 * g y.1)) mt := by
  obtain ⟨a, h, _⟩ := hardy_ctr c hf
  --> a : ℝ;  h : HI mt (fun y => 1 / ds c y * f y.1 ^ 2) a;  right✝ : a ≤ 4 * K1 f
  have := hf.l2.1; have := hg.1; have := ds_cont c
  --> this✝¹ : Continuous f;  this✝ : Continuous g;  this : Continuous (ds c)
  refine (h.add (hi hg.sq).up).1.mono' (Measurable.aestronglyMeasurable (by fun_prop)) (ae_of_all _ fun y => ?_)
  --> y : X × ℝ  ⊢ ‖1 / √(ds c y) * (f y.1 * g y.1)‖ ≤ 1 / ds c y * f y.1 ^ 2 + g y.1 ^ 2
  have e : 1 / ds c y = (1 / √(ds c y)) ^ 2 := by rw [div_pow, sq_sqrt (show 0 ≤ ds c y from ns_nonneg _), one_pow]
  rw [e, norm_eq_abs, abs_le]
  --> ⊢ -((1 / √(ds c y)) ^ 2 * f y.1 ^ 2 + g y.1 ^ 2) ≤ 1 / √(ds c y) * (f y.1 * g y.1) ∧ 1 / √(ds c y) * (f y.1 * g y.1) ≤ (1 / √(ds c y)) ^ 2 * f y.1 ^ 2 + g y.1 ^ 2
  constructor <;> nlinarith [sq_nonneg (1 / √(ds c y) * f y.1 + g y.1), sq_nonneg (1 / √(ds c y) * f y.1 - g y.1)]
lemma cou_int (c : Ctr) {f g : X → ℝ} (hf : H1 f) (hg : Sq g) : Integrable fun x => cou c x * (f x * g x) := by
  simpa only [integral_mul_const, cou] using (hi (cou_up c hf hg)).inner.1
lemma cou_hi (c : Ctr) {f g : X → ℝ} (hf : H1 f) (hg : Sq g) :
    HI mt (fun y => 1 / √(ds c y) * (f y.1 * g y.1)) (∫ x, cou c x * (f x * g x)) :=
  ⟨cou_up c hf hg, by simpa only [integral_mul_const, cou] using (hi (cou_up c hf hg)).inner.2.symm⟩

end KH
end
/-! The energy as a quadratic form, the reduction to symmetric states, and Temple's argument. -/
noncomputable section
namespace KH
open MeasureTheory Real Filter Topology

instance : (volume : Measure X).IsNegInvariant := Measure.IsAddHaarMeasure.isNegInvariant_of_regular _
def cV : Ctr := ⟨fun y => (0, 0, amplitude * cos y.2), by fun_prop⟩
def cW : Ctr := ⟨fun y => y.1, by fun_prop⟩
lemma ds_V (x : X) (t : ℝ) : ds cV (x, t) = x.1.1 ^ 2 + x.1.2.1 ^ 2 + (x.1.2.2 - amplitude * cos t) ^ 2 := by simp [ds, cV, ns]
lemma ds_W (x : X) (t : ℝ) : ds cW (x, t) = ns (x.1 - x.2) := rfl
lemma cou_W (x : X) : cou cW x = 1 / √(ns (x.1 - x.2)) := by simp [cou, ds_W]
lemma ph_neg (F : ℝ → ℝ) : ∫ t, F (-cos t) ∂ph = ∫ t, F (cos t) ∂ph := by
  have := intervalIntegral.integral_comp_sub_left (a := 0) (b := π) (fun t => F (cos t)) π
  --> this : ∫ (x : ℝ) in 0..π, F (cos (π - x)) = ∫ (x : ℝ) in π - π..π - 0, F (cos x)
  simp only [cos_pi_sub, sub_self, sub_zero] at this
  --> this : ∫ (x : ℝ) in 0..π, F (-cos x) = ∫ (x : ℝ) in 0..π, F (cos x)
  rw [ph_int, ph_int, this]
lemma cou_neg (x : X) : cou cV (-x) = cou cV x := by
  simp only [cou, ds_V]
  --> ⊢ ∫ (t : ℝ), 1 / √((-x).1.1 ^ 2 + (-x).1.2.1 ^ 2 + ((-x).1.2.2 - amplitude * cos t) ^ 2) ∂ph = ∫ (t : ℝ), 1 / √(x.1.1 ^ 2 + x.1.2.1 ^ 2 + (x.1.2.2 - amplitude * cos t) ^ 2) ∂ph
  rw [← ph_neg fun c => 1 / √(x.1.1 ^ 2 + x.1.2.1 ^ 2 + (x.1.2.2 - amplitude * c) ^ 2)]
  --> ⊢ … = ∫ (t : ℝ), 1 / √(x.1.1 ^ 2 + x.1.2.1 ^ 2 + (x.1.2.2 - amplitude * -cos t) ^ 2) ∂ph
  congr; ext t; congr 2; simp; /-> t : ℝ  ⊢ (-x.1.2.2 - amplitude * cos t) ^ 2 = (x.1.2.2 + amplitude * cos t) ^ 2 -/ ring

def pot (x : X) : ℝ := cou cW x - charge * (cou cV x + cou cV x.swap)
def kin (f : X → ℝ) (x : X) : ℝ := ∑ k, 1 / 2 * (D (ax k, 0) f x ^ 2 + D (0, ax k) f x ^ 2)
def excess (E : ℝ) (f : X → ℝ) : ℝ := (∫ x, (kin f x + pot x * f x ^ 2)) - E * ∫ x, f x ^ 2
def Sym (f : X → ℝ) : Prop := (∀ x, f x.swap = f x) ∧ ∀ x, f (-x) = f x
def KK (f g : X → ℝ) : ℝ := ∑ k, ∫ x, D (ax k, 0) f x * D (ax k, 0) g x
lemma KK_self (f : X → ℝ) : KK f f = K1 f := by simp [KK, K1, sq]
/-- On symmetric states, the form of `H - μ` with the kinetic energy multiplied by `k`. -/
def B (k μ : ℝ) (f g : X → ℝ) : ℝ :=
  k * KK f g + (∫ x, cou cW x * (f x * g x)) - 2 * charge * (∫ x, cou cV x * (f x * g x)) - μ * ∫ x, f x * g x

def conf : X ≃L[ℝ] (Fin 2 → Space) := LinearEquiv.toContinuousLinearEquiv
  { toFun := fun x => ![!₂[x.1.1, x.1.2.1, x.1.2.2], !₂[x.2.1, x.2.2.1, x.2.2.2]]
    invFun := fun y => ((y 0 0, y 0 1, y 0 2), (y 1 0, y 1 1, y 1 2))
    map_add' := fun x y => by ext i k; /-> i : Fin (Nat.succ 1);  k : Fin 3  ⊢ (![!₂[(x + y).1.1, (x + y).1.2.1, (x + y).1.2.2], !₂[(x + y).2.1, (x + y).2.2.1, (x + y).2.2.2]] i).ofLp k = ((![!₂[x.1.1, x.1.2.1, x.1.2.2], !₂[x.2.1, x.2.2.1, x.2.2.2]] + ![!₂[y.1.1, y.1.2.1, y.1.2.2], !₂[y.2.1, y.2.2.1, y.2.2.2]]) i).ofLp k -/ fin_cases i <;> fin_cases k <;> simp
    map_smul' := fun c x => by ext i k; /-> i : Fin (Nat.succ 1);  k : Fin 3  ⊢ (![!₂[(c • x).1.1, (c • x).1.2.1, (c • x).1.2.2], !₂[(c • x).2.1, (c • x).2.2.1, (c • x).2.2.2]] i).ofLp k = (((RingHom.id ℝ) c • ![!₂[x.1.1, x.1.2.1, x.1.2.2], !₂[x.2.1, x.2.2.1, x.2.2.2]]) i).ofLp k -/ fin_cases i <;> fin_cases k <;> simp
    left_inv := fun x => by simp
    right_inv := fun y => by ext i k; fin_cases i <;> fin_cases k <;> simp }
lemma conf_apply (x : X) : conf x = ![!₂[x.1.1, x.1.2.1, x.1.2.2], !₂[x.2.1, x.2.2.1, x.2.2.2]] := rfl

lemma claim_iff (E : ℝ) : Claim E ↔ ∀ f : X → ℝ, ContDiff ℝ (⊤ : ℕ∞) f → HasCompactSupport f → 0 ≤ excess E f := by
  obtain ⟨c, c0, hc⟩ : ∃ c : ℝ, 0 < c ∧ ∀ F : (Fin 2 → Space) → ℝ, ∫ x, F (conf x) = c * ∫ y, F y := by
    refine ⟨((volume : Measure X).map conf).addHaarScalarFactor volume, Measure.addHaarScalarFactor_pos_of_isAddHaarMeasure _ _, fun F => ?_⟩
    --> F : (Fin 2 → Space) → ℝ
    --> ⊢ ∫ (x : X), F (conf x) = ↑((Measure.map (⇑conf) volume).addHaarScalarFactor volume) * ∫ (y : Fin 2 → Space), F y
    have := conf.toHomeomorph.measurableEmbedding.integral_map (μ := volume) F
    --> this : ∫ (y : Fin 2 → Space), F y ∂Measure.map (⇑conf.toHomeomorph) volume = ∫ (x : X), F (conf.toHomeomorph x)
    simp only [ContinuousLinearEquiv.coe_toHomeomorph] at this
    --> this : ∫ (y : Fin 2 → Space), F y ∂Measure.map (⇑conf) volume = ∫ (x : X), F (conf x)
    rw [← this]
    --> ⊢ ∫ (y : Fin 2 → Space), F y ∂Measure.map (⇑conf) volume = …
    conv_lhs => rw [Measure.isAddLeftInvariant_eq_smul ((volume : Measure X).map conf) volume]
    --> ⊢ ∫ (y : Fin 2 → Space), F y ∂… volume • volume = ↑((Measure.map (⇑conf) volume).addHaarScalarFactor volume) * ∫ (y : Fin 2 → Space), F y
    rw [integral_smul_nnreal_measure]; /-> ⊢ … • ∫ (x : Fin 2 → Space), F x ∂volume = … -/ rfl
  have key (ψ : (Fin 2 → Space) → ℝ) : 0 ≤ excess E (ψ ∘ conf) ↔ E * ∫ x, ψ x ^ 2 ≤ ∫ x, (kinetic ψ x + potential x * ψ x ^ 2) := by
    have a (x : X) : kin (ψ ∘ conf) x = kinetic ψ (conf x) := by
      have e0 (k : Fin 3) : conf (ax k, 0) = Pi.single (M := fun _ => Space) (0 : Fin 2) (EuclideanSpace.single k 1) := by
        ext i j; /-> i : Fin 2;  j : Fin 3  ⊢ (conf (ax k, 0) i).ofLp j = (Pi.single 0 (EuclideanSpace.single k 1) i).ofLp j -/ fin_cases k <;> fin_cases i <;> fin_cases j <;> simp [conf_apply, ax]
      have e1 (k : Fin 3) : conf (0, ax k) = Pi.single (M := fun _ => Space) (1 : Fin 2) (EuclideanSpace.single k 1) := by
        ext i j; /-> i : Fin 2;  j : Fin 3  ⊢ (conf (0, ax k) i).ofLp j = (Pi.single 1 (EuclideanSpace.single k 1) i).ofLp j -/ fin_cases k <;> fin_cases i <;> fin_cases j <;> simp [conf_apply, ax]
      simp only [kin, kinetic, D, conf.comp_right_fderiv, ContinuousLinearMap.comp_apply, ContinuousLinearEquiv.coe_coe, e0, e1,
        Fin.sum_univ_two, Fin.sum_univ_three]
      ring
    have b (x : X) : pot x = potential (conf x) := by
      have i0 : Finset.Iio (0 : Fin 2) = ∅ := by decide
      have i1 : Finset.Iio (1 : Fin 2) = {0} := by decide
      rw [pot, cou_W, ns_comm]
      --> ⊢ 1 / √(ns (x.2 - x.1)) - charge * (cou cV x + cou cV (Prod.swap x)) = potential (conf x)
      simp [potential, i0, i1, cou, ph_int, ds_V, dressed, conf_apply, EuclideanSpace.norm_eq, Fin.sum_univ_three, ns]
      --> ⊢ charge * ((∫ (t : ℝ) in 0..π, (√(x.1.1 ^ 2 + x.1.2.1 ^ 2 + (x.1.2.2 - amplitude * cos t) ^ 2))⁻¹) / π + (∫ (t : ℝ) in 0..π, (√(x.2.1 ^ 2 + x.2.2.1 ^ 2 + (x.2.2.2 - amplitude * cos t) ^ 2))⁻¹) / π) = charge * ((∫ (t : ℝ) in 0..π, (√(x.1.1 ^ 2 + x.1.2.1 ^ 2 + (x.1.2.2 - amplitude * cos t) ^ 2))⁻¹) / π) + charge * ((∫ (t : ℝ) in 0..π, (√(x.2.1 ^ 2 + x.2.2.1 ^ 2 + (x.2.2.2 - amplitude * cos t) ^ 2))⁻¹) / π)
      ring
    simp only [excess, a, b, Function.comp]
    --> ⊢ 0 ≤ (∫ (x : X), kinetic ψ (conf x) + potential (conf x) * ψ (conf x) ^ 2) - E * ∫ (x : X), ψ (conf x) ^ 2 ↔ …
    rw [hc fun x => kinetic ψ x + potential x * ψ x ^ 2, hc fun x => ψ x ^ 2, sub_nonneg, mul_left_comm, mul_le_mul_iff_right₀ c0]
  constructor
  --> ⊢ Claim E → ∀ (f : X → ℝ), ContDiff ℝ (↑⊤) f → HasCompactSupport f → 0 ≤ excess E f
  · intro h f s c
    --> c0 : 0 < c✝
    --> hc : ∀ (F : (Fin 2 → Space) → ℝ), ∫ (x : X), F (conf x) = c✝ * ∫ (y : Fin 2 → Space), F y
    --> h : Claim E;  f : X → ℝ;  s : ContDiff ℝ (↑⊤) f;  c : HasCompactSupport f
    have := (key (f ∘ conf.symm)).2 (h _ (s.comp conf.symm.contDiff) (c.comp_homeomorph conf.symm.toHomeomorph)
      fun i j a b => by exfalso; revert i j; /-> ⊢ ∀ (i j : Fin 2), i ≠ j → (↑i < 1 ↔ ↑j < 1) → False -/ decide)
    --> this : 0 ≤ excess E ((f ∘ ⇑conf.symm) ∘ ⇑conf)
    simpa [Function.comp_def] using this
  --> ⊢ (∀ (f : X → ℝ), ContDiff ℝ (↑⊤) f → HasCompactSupport f → 0 ≤ excess E f) → Claim E
  · exact fun h ψ s c _ => (key ψ).1 (h _ (s.comp conf.contDiff) (c.comp_homeomorph conf.toHomeomorph))

lemma mp_swap : MeasurePreserving (Prod.swap : X → X) := Measure.measurePreserving_swap
lemma int_swap (F : X → ℝ) : ∫ x : X, F x.swap = ∫ x, F x := integral_prod_swap F
lemma D_swap (f : X → ℝ) (e x : X) : D e (fun x => f x.swap) x = D e.swap f x.swap :=
  congrArg (· e) ((ContinuousLinearEquiv.prodComm ℝ P P).comp_right_fderiv (f := f) (x := x))
lemma D_neg (f : X → ℝ) (e x : X) : D e (fun x => f (-x)) x = -D e f (-x) :=
  (congrArg (· e) ((ContinuousLinearEquiv.neg ℝ (M := X)).comp_right_fderiv (f := f) (x := x))).trans (by simp [D])
lemma Sq.swap {f : X → ℝ} (h : Sq f) : Sq fun x : X => f x.swap := ⟨h.1.comp continuous_swap, h.2.comp_measurePreserving mp_swap⟩
lemma H1.swap {f : X → ℝ} (h : H1 f) : H1 fun x => f x.swap :=
  ⟨h.sm.comp (contDiff_snd.prodMk contDiff_fst), h.l2.swap, fun e => (h.d e.swap).swap.of_eq fun x => (D_swap f e x).symm⟩
lemma D_two {f g : X → ℝ} (hf : Sym f) (hg : Sym g) (p : P) : ∫ x, D (0, p) f x * D (0, p) g x = ∫ x, D (p, 0) f x * D (p, 0) g x := by
  rw [← int_swap]; congr; ext x
  --> x : X  ⊢ D (0, p) f (Prod.swap x) * D (0, p) g (Prod.swap x) = D (p, 0) f x * D (p, 0) g x
  have a := D_swap f (p, 0) x; have b := D_swap g (p, 0) x
  --> a : D (p, 0) (fun x => f (Prod.swap x)) x = D (p, 0).swap f (Prod.swap x)
  --> b : D (p, 0) (fun x => g (Prod.swap x)) x = D (p, 0).swap g (Prod.swap x)
  simp only [hf.1, hg.1] at a b; rw [a, b]; /-> a : D (p, 0) (fun x => f x) x = D (p, 0).swap f (Prod.swap x);  b : D (p, 0) (fun x => g x) x = D (p, 0).swap g (Prod.swap x)  ⊢ … = D (p, 0).swap f (Prod.swap x) * D (p, 0).swap g (Prod.swap x) -/ rfl
lemma pot_hi {f : X → ℝ} (h : H1 f) : HI volume (fun x => pot x * f x ^ 2) ((∫ x, cou cW x * (f x * f x)) -
    charge * ((∫ x, cou cV x * (f x * f x)) + ∫ x, cou cV x * (f x.swap * f x.swap))) :=
  ((hi (cou_int cW h h.l2)).sub (((hi (cou_int cV h h.l2)).add ((hi (cou_int cV h.swap h.swap.l2)).comp mp_swap)).smul charge)).of_eq
    (fun x => by simp only [pot, Prod.swap_swap]; ring) rfl
lemma kin_hi {f : X → ℝ} (h : H1 f) : HI volume (kin f) (∑ k, 1 / 2 * ((∫ x, D (ax k, 0) f x ^ 2) + ∫ x, D (0, ax k) f x ^ 2)) :=
  HI.sum _ fun k _ => ((hi (h.d _).sq).add (hi (h.d _).sq)).smul _
lemma excess_eq {f : X → ℝ} (h : H1 f) (s : Sym f) (E : ℝ) : excess E f = B 1 E f f := by
  rw [excess, ((kin_hi h).add (pot_hi h)).2]
  --> ⊢ ∑ k, 1 / 2 * ((∫ (x : X), D (ax k, 0) f x ^ 2) + ∫ (x : X), D (0, ax k) f x ^ 2) + ((∫ (x : X), cou cW x * (f x * f x)) - charge * ((∫ (x : X), cou cV x * (f x * f x)) + ∫ (x : X), cou cV x * (f (Prod.swap x) * f (Prod.swap x)))) - E * ∫ (x : X), f x ^ 2 = B 1 E f f
  simp only [B, KK, sq, D_two s s, s.1, Fin.sum_univ_three]; ring
lemma excess_hi {f : X → ℝ} (h : H1 f) (E : ℝ) : HI volume (fun x => kin f x + (pot x - E) * f x ^ 2) (excess E f) :=
  ((hi ((kin_hi h).add (pot_hi h)).1).sub ((hi h.l2.sq).smul E)).of_eq (fun x => by ring) rfl

lemma excess_sum {E : ℝ} (h : ∀ f, H1 f → HasCompactSupport f → Sym f → 0 ≤ excess E f) (g : Fin 4 → X → ℝ)
    (hg : ∀ i, H1 (g i) ∧ HasCompactSupport (g i)) (s : Sym fun x => ∑ i, g i x ^ 2) : 0 ≤ ∑ i, excess E (g i) := by
  set n : X → ℝ := fun x => ∑ i, g i x ^ 2 with hn
  have n0 (x) : 0 ≤ n x := by positivity
  have nsm : ContDiff ℝ (⊤ : ℕ∞) n := ContDiff.sum fun i _ => (hg i).1.sm.pow 2
  have pi {f : X → ℝ} (h : H1 f) : Integrable fun x => (pot x - E) * f x ^ 2 := (((excess_hi h E).sub (kin_hi h)).of_eq (fun x => by ring) rfl).1
  have hk := hi (HI.sum Finset.univ fun i _ => kin_hi (hg i).1).1
  --> hk : HI volume (fun x => ∑ i, kin (g i) x) (∫ (x : X), ∑ i, kin (g i) x)
  have hp : Integrable fun x => (pot x - E) * n x := by simp only [hn, Finset.mul_sum]; /-> ⊢ Integrable (fun x => ∑ i, (pot x - E) * g i x ^ 2) volume -/ exact integrable_finsetSum _ fun i _ => pi (hg i).1
  rw [(HI.sum Finset.univ fun i _ => excess_hi (hg i).1 E).eq (hk.add (hi hp)) fun x => by simp [hn, Finset.sum_add_distrib, Finset.mul_sum]]
  --> ⊢ 0 ≤ (∫ (x : X), ∑ i, kin (g i) x) + ∫ (x : X), (pot x - E) * n x
  let w (ε : ℝ) (x : X) := √(n x + ε ^ 2) - ε
  have ws {ε} (e : 0 < ε) : ContDiff ℝ (⊤ : ℕ∞) (w ε) := ((nsm.add contDiff_const).sqrt fun x => by have := n0 x; positivity).sub contDiff_const
  have wc {ε} (e : 0 < ε) : HasCompactSupport (w ε) := HasCompactSupport.intro (isCompact_iUnion fun i => (hg i).2) fun x hx => by
    --> ε : ℝ;  e : 0 < ε;  x : X;  hx : x ∉ ⋃ i, tsupport (g i)  ⊢ w ε x = 0
    have this (i : Fin 4) : g i x = 0 := image_eq_zero_of_notMem_tsupport fun h => hx (Set.mem_iUnion.2 ⟨i, h⟩)
    simp [w, hn, this, sqrt_sq e.le]
  have lim : Tendsto (fun ε => ∫ x, (pot x - E) * w ε x ^ 2) (𝓝[>] 0) (𝓝 (∫ x, (pot x - E) * n x)) := by
    refine tendsto_integral_filter_of_dominated_convergence _ (eventually_nhdsWithin_of_forall fun ε e => (pi (H1.cc (ws e) (wc e))).1)
      (eventually_nhdsWithin_of_forall fun ε (e : 0 < ε) => ae_of_all _ fun x => ?_) hp.norm (ae_of_all _ fun x => ?_)
    --> ε : ℝ;  e : 0 < ε;  x : X  ⊢ ‖(pot x - E) * w ε x ^ 2‖ ≤ ‖(pot x - E) * n x‖
    · rw [norm_mul, norm_mul, norm_of_nonneg (sq_nonneg (w ε x)), norm_of_nonneg (n0 x)]
      --> ⊢ ‖pot x - E‖ * w ε x ^ 2 ≤ ‖pot x - E‖ * n x
      refine mul_le_mul_of_nonneg_left ?_ (norm_nonneg _)
      --> ⊢ w ε x ^ 2 ≤ n x
      have : ε ≤ √(n x + ε ^ 2) := le_sqrt_of_sq_le (by linarith [n0 x])
      simp only [w]; /-> ⊢ (√(n x + ε ^ 2) - ε) ^ 2 ≤ n x -/ nlinarith [sq_sqrt (add_nonneg (n0 x) (sq_nonneg ε))]
    --> x : X  ⊢ Tendsto (fun n => (pot x - E) * w n x ^ 2) (𝓝[>] 0) (𝓝 ((pot x - E) * n x))
    · refine (Continuous.tendsto' (by fun_prop) 0 _ ?_).mono_left nhdsWithin_le_nhds
      --> ⊢ (pot x - E) * w 0 x ^ 2 = (pot x - E) * n x
      simp [w, sq_sqrt (n0 x)]
  refine ge_of_tendsto (lim.const_add _) (eventually_nhdsWithin_of_forall fun ε (e : 0 < ε) => ?_)
  --> ε : ℝ;  e : 0 < ε  ⊢ 0 ≤ (∫ (x : X), ∑ i, kin (g i) x) + ∫ (x : X), (pot x - E) * w ε x ^ 2
  have w1 := H1.cc (ws e) (wc e)
  --> w1 : H1 (w ε)
  refine (h _ w1 (wc e) ⟨fun x => by simp only [w, s.1], fun x => by simp only [w, s.2]⟩).trans
    ((excess_hi w1 E).le (hk.add (hi (pi w1))) fun x => ?_)
  --> x : X  ⊢ kin (w ε) x + (pot x - E) * w ε x ^ 2 ≤ ∑ i, kin (g i) x + (pot x - E) * w ε x ^ 2
  have d (v : X) : D v (w ε) x ^ 2 ≤ ∑ i, D v (g i) x ^ 2 := by
    have p : 0 < n x + ε ^ 2 := by have := n0 x; /-> this : 0 ≤ n x -/ positivity
    have : D v (w ε) x = (∑ i, g i x * D v (g i) x) / √(n x + ε ^ 2) := by
      refine D_eq (ws e) (((((HasDerivAt.fun_sum (u := Finset.univ) fun i _ => (ld_of (hg i).1.sm v x).fun_pow 2).add_const (ε ^ 2)).sqrt
        (by simpa using p.ne')).sub_const ε).congr_deriv ?_)
      --> ⊢ (∑ i, ↑2 * g i (x + 0 • v) ^ (2 - 1) * D v (g i) x) / (2 * √(∑ i, g i (x + 0 • v) ^ 2 + ε ^ 2)) = …
      simp [hn, Fin.sum_univ_four]; /-> ⊢ (2 * g 0 x * D v (g 0) x + 2 * g 1 x * D v (g 1) x + 2 * g 2 x * D v (g 2) x + 2 * g 3 x * D v (g 3) x) / (2 * √(g 0 x ^ 2 + g 1 x ^ 2 + g 2 x ^ 2 + g 3 x ^ 2 + ε ^ 2)) = (g 0 x * D v (g 0) x + g 1 x * D v (g 1) x + g 2 x * D v (g 2) x + g 3 x * D v (g 3) x) / √(g 0 x ^ 2 + g 1 x ^ 2 + g 2 x ^ 2 + g 3 x ^ 2 + ε ^ 2) -/ ring
    rw [this, div_pow, sq_sqrt p.le, div_le_iff₀' p]
    --> ⊢ (∑ i, g i x * D v (g i) x) ^ 2 ≤ (n x + ε ^ 2) * ∑ i, D v (g i) x ^ 2
    exact (Finset.sum_mul_sq_le_sq_mul_sq _ _ _).trans (mul_le_mul_of_nonneg_right (le_add_of_nonneg_right (sq_nonneg ε)) (by positivity))
  refine add_le_add ?_ le_rfl
  --> ⊢ kin (w ε) x ≤ ∑ i, kin (g i) x
  simp only [kin]; rw [Finset.sum_comm]
  --> ⊢ ∑ k, 1 / 2 * (D (ax k, 0) (w ε) x ^ 2 + D (0, ax k) (w ε) x ^ 2) ≤ ∑ y, ∑ x_1, 1 / 2 * (D (ax y, 0) (g x_1) x ^ 2 + D (0, ax y) (g x_1) x ^ 2)
  refine Finset.sum_le_sum fun k _ => ?_
  --> k : Fin 3;  x✝ : k ∈ Finset.univ
  --> ⊢ … ≤ ∑ x_1, 1 / 2 * (D (ax k, 0) (g x_1) x ^ 2 + D (0, ax k) (g x_1) x ^ 2)
  rw [← Finset.mul_sum, Finset.sum_add_distrib]; /-> ⊢ … ≤ 1 / 2 * (∑ x_1, D (ax k, 0) (g x_1) x ^ 2 + ∑ x_1, D (0, ax k) (g x_1) x ^ 2) -/ linarith [d (ax k, 0), d (0, ax k)]

lemma claim_of_sym {E : ℝ} (h : ∀ f, H1 f → HasCompactSupport f → Sym f → 0 ≤ B 1 E f f) : Claim E := by
  refine (claim_iff E).2 fun f s c => ?_
  --> f : X → ℝ;  s : ContDiff ℝ (↑⊤) f;  c : HasCompactSupport f  ⊢ 0 ≤ excess E f
  have sw (f : X → ℝ) : excess E (fun x => f x.swap) = excess E f := by
    simp only [excess]; rw [int_swap fun x => f x ^ 2, ← int_swap]
    --> ⊢ (∫ (x : X), kin (fun x => f (Prod.swap x)) (Prod.swap x) + pot (Prod.swap x) * f (Prod.swap x).swap ^ 2) - E * ∫ (x : X), f x ^ 2 = (∫ (x : X), kin f x + pot x * f x ^ 2) - E * ∫ (x : X), f x ^ 2
    simp only [kin, D_swap, pot, cou_W, Prod.swap_swap, Prod.swap_prod_mk, Prod.fst_swap, Prod.snd_swap, Fin.sum_univ_three]
    congr 2; ext x; rw [ns_comm]; /-> x : X  ⊢ (long) -/ ring
  have ng (f : X → ℝ) : excess E (fun x => f (-x)) = excess E f := by
    simp only [excess]; rw [integral_neg_eq_self fun x => f x ^ 2, ← integral_neg_eq_self]
    --> ⊢ (∫ (x : X), kin (fun x => f (-x)) (-x) + pot (-x) * f (- -x) ^ 2) - E * ∫ (x : X), f x ^ 2 ∂volume = (∫ (x : X), kin f x + pot x * f x ^ 2) - E * ∫ (x : X), f x ^ 2
    simp only [kin, D_neg, pot, cou_W, neg_neg, neg_sq, Prod.swap_neg, cou_neg, Prod.fst_neg, Prod.snd_neg, ← neg_sub', ns_neg]
  have N {f : X → ℝ} (h : H1 f ∧ HasCompactSupport f) : H1 (fun x => f (-x)) ∧ HasCompactSupport fun x => f (-x) :=
    have c := h.2.comp_homeomorph (Homeomorph.neg X)
    ⟨H1.cc (h.1.sm.comp contDiff_neg) c, c⟩
  have a : H1 f ∧ HasCompactSupport f := ⟨H1.cc s c, c⟩
  have b : H1 (fun x => f x.swap) ∧ HasCompactSupport fun x : X => f x.swap := ⟨a.1.swap, c.comp_homeomorph (Homeomorph.prodComm P P)⟩
  have := excess_sum (E := E) (fun f a b c => excess_eq a c E ▸ h f a b c) ![f, fun x => f (-x), fun x => f x.swap, fun x => f (-x).swap]
    (fun i => by fin_cases i; exacts [a, N a, b, N b]) (by constructor <;> intro x <;> simp [Fin.sum_univ_four] <;> ring)
  --> this : 0 ≤ ∑ i, excess E (![f, fun x => f (-x), fun x => f (Prod.swap x), fun x => f (Prod.swap (-x))] i)
  rw [Fin.sum_univ_four] at this
  --> this : 0 ≤ excess E (… 0) + excess E (![f, fun x => f (-x), fun x => f (Prod.swap x), fun x => f (Prod.swap (-x))] 1) + excess E (![f, fun x => f (-x), fun x => f (Prod.swap x), fun x => f (Prod.swap (-x))] 2) + excess E (![f, fun x => f (-x), fun x => f (Prod.swap x), fun x => f (Prod.swap (-x))] 3)
  change 0 ≤ excess E f + excess E (fun x => f (-x)) + excess E (fun x => f x.swap) + excess E (fun x => f (-x).swap) at this
  linarith [ng f, sw f, ng fun x => f x.swap]

lemma Sym.lin {f g : X → ℝ} (hf : Sym f) (hg : Sym g) (a b : ℝ) : Sym fun x => a * f x + b * g x :=
  ⟨fun x => by simp only [hf.1, hg.1], fun x => by simp only [hf.2, hg.2]⟩
lemma KK_comm (f g : X → ℝ) : KK f g = KK g f := by simp only [KK, mul_comm]
lemma B_comm (k μ : ℝ) (f g : X → ℝ) : B k μ f g = B k μ g f := by simp only [B, KK_comm f g, mul_comm (f _)]
lemma KK_lin {f g v : X → ℝ} (hf : H1 f) (hg : H1 g) (hv : H1 v) (a b : ℝ) :
    KK (fun x => a * f x + b * g x) v = a * KK f v + b * KK g v := by
  simp only [KK, Finset.mul_sum, ← Finset.sum_add_distrib, D_lin hf hg]
  --> ⊢ ∑ x, ∫ (x_1 : X), (a * D (ax x, 0) f x_1 + b * D (ax x, 0) g x_1) * D (ax x, 0) v x_1 = ∑ x, ((a * ∫ (x_1 : X), D (ax x, 0) f x_1 * D (ax x, 0) v x_1) + b * ∫ (x_1 : X), D (ax x, 0) g x_1 * D (ax x, 0) v x_1)
  exact Finset.sum_congr rfl fun k _ => ((((hi ((hf.d _).int (hv.d _))).smul a).add ((hi ((hg.d _).int (hv.d _))).smul b)).of_eq (fun x => by ring) rfl).2
lemma B_lin {f g v : X → ℝ} (hf : H1 f) (hg : H1 g) (hv : H1 v) (a b k μ : ℝ) :
    B k μ (fun x => a * f x + b * g x) v = a * B k μ f v + b * B k μ g v := by
  have c (c : Ctr) : ∫ x, cou c x * ((a * f x + b * g x) * v x) = _ :=
    ((((hi (cou_int c hf hv.l2)).smul a).add ((hi (cou_int c hg hv.l2)).smul b)).of_eq (fun x => by ring) rfl).2
  --> c : ∀ (c : Ctr), ∫ (x : X), cou c x * ((a * f x + b * g x) * v x) = (a * ∫ (x : X), cou c x * (f x * v x)) + b * ∫ (x : X), cou c x * (g x * v x)
  have d : ∫ x, (a * f x + b * g x) * v x = _ := ((((hi (hf.l2.int hv.l2)).smul a).add ((hi (hg.l2.int hv.l2)).smul b)).of_eq (fun x => by ring) rfl).2
  --> d : ∫ (x : X), (a * f x + b * g x) * v x = (a * ∫ (x : X), f x * v x) + b * ∫ (x : X), g x * v x
  simp only [B, c, d, KK_lin hf hg hv]; ring
lemma B_sq {f g : X → ℝ} (hf : H1 f) (hg : H1 g) (a b k μ : ℝ) :
    B k μ (fun x => a * f x + b * g x) (fun x => a * f x + b * g x) = a ^ 2 * B k μ f f + 2 * a * b * B k μ f g + b ^ 2 * B k μ g g := by
  rw [B_lin hf hg (hf.lin hg a b), B_comm k μ f, B_comm k μ g, B_lin hf hg hf, B_lin hf hg hg, B_comm k μ g f]; /-> ⊢ a * (a * B k μ f f + b * B k μ f g) + b * (a * B k μ f g + b * B k μ g g) = … -/ ring

lemma exists_bump : ∃ χ : X → ℝ, ContDiff ℝ (⊤ : ℕ∞) χ ∧ HasCompactSupport χ ∧ Sym χ ∧ χ 0 = 1 := by
  let b : ContDiffBump (0 : X) := ⟨1, 2, one_pos, one_lt_two⟩
  have : b 0 = 1 := b.one_of_mem_closedBall (by simp [b])
  exact ⟨fun x => b x * b x.swap, b.contDiff.mul (b.contDiff.comp (contDiff_snd.prodMk contDiff_fst)), b.hasCompactSupport.mul_right,
    ⟨fun x => by simp only [Prod.swap_swap, mul_comm], fun x => by simp only [Prod.swap_neg, b.neg]⟩, by simp [this]⟩
lemma Bd.cc {E} [TopologicalSpace E] {f : E → ℝ} (c : Continuous f) (h : HasCompactSupport f) : Bd f := ⟨c, c.bounded_above_of_compact_support h⟩

lemma exists_cut : ∃ cut : ℝ → (X → ℝ) → X → ℝ,
    (∀ s ≠ 0, ∀ f, H1 f → Sym f → H1 (cut s f) ∧ HasCompactSupport (cut s f) ∧ Sym (cut s f)) ∧
    ∀ k μ f g, H1 f → H1 g → Tendsto (fun s => B k μ (cut s f) (cut s g)) (𝓝[≠] 0) (𝓝 (B k μ f g)) := by
  obtain ⟨χ, sm, cs, sy, one⟩ := exists_bump
  --> χ : X → ℝ;  sm : ContDiff ℝ (↑⊤) χ;  cs : HasCompactSupport χ;  sy : Sym χ;  one : χ 0 = 1
  have csm {f : X → ℝ} (h : H1 f) (s : ℝ) : ContDiff ℝ (⊤ : ℕ∞) fun x => χ (s • x) * f x := (sm.comp (contDiff_const_smul s)).mul h.sm
  refine ⟨fun s f x => χ (s • x) * f x, fun s hs f h y => ?_, fun k μ f g hf hg => ?_⟩
  --> s : ℝ;  hs : s ≠ 0;  f : X → ℝ;  h : H1 f;  y : Sym f
  --> ⊢ H1 ((fun s f x => χ (s • x) * f x) s f) ∧ HasCompactSupport ((fun s f x => χ (s • x) * f x) s f) ∧ Sym ((fun s f x => χ (s • x) * f x) s f)
  · have c : HasCompactSupport fun x => χ (s • x) * f x := (cs.comp_smul hs).mul_right
    exact ⟨H1.cc (csm h s) c, c, fun x => by simp only [← Prod.smul_swap, sy.1, y.1], fun x => by simp only [smul_neg, sy.2, y.2]⟩
  --> k μ : ℝ;  f g : X → ℝ;  hf : H1 f;  hg : H1 g
  --> ⊢ Tendsto (fun s => B k μ ((fun s f x => χ (s • x) * f x) s f) ((fun s f x => χ (s • x) * f x) s g)) (𝓝[≠] 0) (𝓝 (B k μ f g))
  refine (Continuous.tendsto' ?_ 0 _ (by simp [one])).mono_left nhdsWithin_le_nhds
  --> ⊢ Continuous fun s => B k μ ((fun s f x => χ (s • x) * f x) s f) ((fun s f x => χ (s • x) * f x) s g)
  have key {w G : X → ℝ} (hw : Bd w) (hG : Integrable G) : ∃ F : ℝ → ℝ, Continuous F ∧ ∀ s : ℝ, HI volume (fun x => w (s • x) * G x) (F s) := by
    have i (s : ℝ) := (hw.comp (continuous_const_smul s)).int hG
    --> i : ∀ (s : ℝ), Integrable (fun x => w (s • x) * G x) volume
    obtain ⟨c, C, b⟩ := hw
    --> c : Continuous w;  C : ℝ;  b : ∀ (x : X), |w x| ≤ C
    exact ⟨_, continuous_of_dominated (fun s => (i s).1) (fun s => ae_of_all _ fun x => by
      --> s : ℝ;  x : X  ⊢ ‖w (s • x) * G x‖ ≤ C * ‖G x‖
      rw [norm_mul]; exact mul_le_mul_of_nonneg_right (b _) (norm_nonneg _)) (hG.norm.const_mul C) (ae_of_all _ fun x => by fun_prop), fun s => hi (i s)⟩
  have b := Bd.cc sm.continuous cs
  --> b : Bd χ
  have A {w : X → ℝ} (h : Integrable fun x => w x * (f x * g x)) : Continuous fun s : ℝ => ∫ x, w x * (χ (s • x) * f x * (χ (s • x) * g x)) := by
    obtain ⟨F, c, h⟩ := key b.sq h
    --> F : ℝ → ℝ;  c : Continuous F
    --> h : ∀ (s : ℝ), HI volume (fun x => χ (s • x) ^ 2 * (w x * (f x * g x))) (F s)
    exact c.congr fun s => ((h s).of_eq (fun x => by ring) rfl).2.symm
  refine (((continuous_const.mul (continuous_finsetSum _ fun j _ => ?_)).add (A (cou_int cW hf hg.l2))).sub
    (continuous_const.mul (A (cou_int cV hf hg.l2)))).sub (continuous_const.mul (by simpa using A (w := fun _ => 1) (by simpa using hf.l2.int hg.l2)))
  --> j : Fin 3;  x✝ : j ∈ Finset.univ  ⊢ Continuous fun s => ∫ (x : X), D (ax j, 0) … x * D (ax j, 0) … x
  generalize ((ax j, 0) : X) = e
  --> e : P × P  ⊢ Continuous fun s => ∫ (x : X), D e … x * D e … x
  have d {f : X → ℝ} (h : H1 f) (s : ℝ) (x : X) : D e (fun x => χ (s • x) * f x) x = s * D e χ (s • x) * f x + χ (s • x) * D e f x := by
    refine D_eq (csm h s) ?_
    --> ⊢ HasDerivAt (fun t => χ (s • (x + t • e)) * f (x + t • e)) (s * D e χ (s • x) * f x + χ (s • x) * D e f x) 0
    simpa [D, smul_comm s] using (ld_of sm (s • e) (s • x)).fun_mul (ld_of h.sm e x)
  have b' : Bd (D e χ) := Bd.cc (D_cont sm e) (cs.fderiv_apply ℝ e)
  obtain ⟨F1, c1, h1⟩ := key b.sq ((hf.d e).int (hg.d e))
  --> F1 : ℝ → ℝ;  c1 : Continuous F1
  --> h1 : ∀ (s : ℝ), HI volume (fun x => χ (s • x) ^ 2 * (D e f x * D e g x)) (F1 s)
  obtain ⟨F2, c2, h2⟩ := key (b.mul b') ((hi (hf.l2.int (hg.d e))).add (hi (hg.l2.int (hf.d e)))).1
  --> F2 : ℝ → ℝ;  c2 : Continuous F2
  --> h2 : ∀ (s : ℝ), HI volume (fun x => χ (s • x) * D e χ (s • x) * (f x * D e g x + g x * D e f x)) (F2 s)
  obtain ⟨F3, c3, h3⟩ := key b'.sq (hf.l2.int hg.l2)
  --> F3 : ℝ → ℝ;  c3 : Continuous F3
  --> h3 : ∀ (s : ℝ), HI volume (fun x => D e χ (s • x) ^ 2 * (f x * g x)) (F3 s)
  exact Continuous.congr (f := fun s => F1 s + s * F2 s + s ^ 2 * F3 s) (by fun_prop) fun s =>
    ((((h1 s).add ((h2 s).smul s)).add ((h3 s).smul (s ^ 2))).of_eq (fun x => by simp only [d hf, d hg]; ring) rfl).2.symm

lemma not_claim {ψ : X → ℝ} (h : H1 ψ) (y : Sym ψ) {E : ℝ} (n : B 1 E ψ ψ < 0) : ¬Claim E := fun c => by
  --> ⊢ False
  obtain ⟨cut, ok, lim⟩ := exists_cut
  --> cut : ℝ → (X → ℝ) → X → ℝ
  --> ok : ∀ (s : ℝ), s ≠ 0 → ∀ (f : X → ℝ), H1 f → Sym f → H1 (cut s f) ∧ HasCompactSupport (cut s f) ∧ Sym (cut s f)
  --> lim : ∀ (k μ : ℝ) (f g : X → ℝ), H1 f → H1 g → Tendsto (fun s => B k μ (cut s f) (cut s g)) (𝓝[≠] 0) (𝓝 (B k μ f g))
  refine n.not_ge (ge_of_tendsto (lim 1 E ψ ψ h h) (eventually_nhdsWithin_of_forall fun s hs => ?_))
  --> s : ℝ;  hs : s ∈ {0}ᶜ  ⊢ 0 ≤ B 1 E (cut s ψ) (cut s ψ)
  obtain ⟨a, b, d⟩ := ok s hs ψ h y
  --> a : H1 (cut s ψ);  b : HasCompactSupport (cut s ψ);  d : Sym (cut s ψ)
  exact excess_eq a d E ▸ (claim_iff E).1 c _ a.sm b

/-- The form `B k ρ` is nonnegative on the symmetric test functions orthogonal to one function. -/
def Gap (k ρ : ℝ) (l : X → ℝ) : Prop := Sq l ∧ ∀ f, H1 f → HasCompactSupport f → Sym f → ∫ x, l x * f x = 0 → 0 ≤ B k ρ f f

lemma Gap.det {k ρ : ℝ} {l f g : X → ℝ} (G : Gap k ρ l) (hf : H1 f) (hg : H1 g) (sf : Sym f) (sg : Sym g) (n : B k ρ g g < 0) :
    B k ρ f f * B k ρ g g ≤ B k ρ f g ^ 2 := by
  obtain ⟨cut, ok, lim⟩ := exists_cut
  --> cut : ℝ → (X → ℝ) → X → ℝ
  --> ok : ∀ (s : ℝ), s ≠ 0 → ∀ (f : X → ℝ), H1 f → Sym f → H1 (cut s f) ∧ HasCompactSupport (cut s f) ∧ Sym (cut s f)
  --> lim : ∀ (k μ : ℝ) (f g : X → ℝ), H1 f → H1 g → Tendsto (fun s => B k μ (cut s f) (cut s g)) (𝓝[≠] 0) (𝓝 (B k μ f g))
  refine le_of_tendsto_of_tendsto ((lim k ρ f f hf hf).mul (lim k ρ g g hg hg)) ((lim k ρ f g hf hg).pow 2) ?_
  --> ⊢ (fun x => B k ρ (cut x f) (cut x f) * B k ρ (cut x g) (cut x g)) ≤ᶠ[𝓝[≠] 0] fun x => B k ρ (cut x f) (cut x g) ^ 2
  filter_upwards [(lim k ρ g g hg hg).eventually_lt_const n, self_mem_nhdsWithin] with s n hs
  --> s : ℝ;  n : B k ρ (cut s g) (cut s g) < 0;  hs : s ∈ {0}ᶜ
  --> ⊢ B k ρ (cut s f) (cut s f) * B k ρ (cut s g) (cut s g) ≤ B k ρ (cut s f) (cut s g) ^ 2
  obtain ⟨f1, f2, f3⟩ := ok s hs f hf sf
  --> f1 : H1 (cut s f);  f2 : HasCompactSupport (cut s f);  f3 : Sym (cut s f)
  obtain ⟨g1, g2, g3⟩ := ok s hs g hg sg
  --> g1 : H1 (cut s g);  g2 : HasCompactSupport (cut s g);  g3 : Sym (cut s g)
  generalize cut s f = u at *; generalize cut s g = v at *
  --> u : X → ℝ;  f1 : H1 u;  f2 : HasCompactSupport u;  f3 : Sym u;  v : X → ℝ;  n : B k ρ v v < 0
  --> g1 : H1 v;  g2 : HasCompactSupport v;  g3 : Sym v  ⊢ B k ρ u u * B k ρ v v ≤ B k ρ u v ^ 2
  have a0 : ∫ x, l x * v x ≠ 0 := fun h => n.not_ge (G.2 v g1 g2 g3 h)
  have := G.2 _ (f1.lin g1 (∫ x, l x * v x) (-∫ x, l x * u x)) (f2.mul_left.add g2.mul_left) (f3.lin g3 _ _)
    ((((hi (G.1.int f1.l2)).smul (∫ x, l x * v x)).add ((hi (G.1.int g1.l2)).smul (-∫ x, l x * u x))).of_eq (fun x => by ring) (by ring)).2
  --> this : 0 ≤ B k ρ (fun x => (∫ (x : X), l x * v x) * u x + (-∫ (x : X), l x * u x) * v x) fun x => (∫ (x : X), l x * v x) * u x + (-∫ (x : X), l x * u x) * v x
  rw [B_sq f1 g1] at this
  --> this : 0 ≤ (∫ (x : X), l x * v x) ^ 2 * B k ρ u u + ((2 * ∫ (x : X), l x * v x) * -∫ (x : X), l x * u x) * B k ρ u v + (-∫ (x : X), l x * u x) ^ 2 * B k ρ v v
  generalize ∫ x, l x * v x = a at *; generalize -∫ x, l x * u x = b at *
  --> a : ℝ;  a0 : a ≠ 0;  b : ℝ;  this : 0 ≤ a ^ 2 * B k ρ u u + 2 * a * b * B k ρ u v + b ^ 2 * B k ρ v v
  refine le_of_mul_le_mul_left ?_ (show 0 < a ^ 2 by positivity)
  --> ⊢ a ^ 2 * (B k ρ u u * B k ρ v v) ≤ a ^ 2 * B k ρ u v ^ 2
  nlinarith [sq_nonneg (a * B k ρ u v + b * B k ρ v v), mul_nonneg this (neg_nonneg.2 n.le)]

lemma temple {θ ρ E α β : ℝ} {l ψ : X → ℝ} (G : Gap (1 - θ) ρ l) (h : H1 ψ) (y : Sym ψ) (hθ : 0 < θ) (hρ : E < ρ)
    (res : ∀ v, H1 v → Sym v → B 1 E ψ v ≤ α * √(∫ x, v x ^ 2) + β * √(K1 v))
    (fin : α ^ 2 / (ρ - E) + β ^ 2 / θ < B 1 E ψ ψ) : Claim E := by
  refine claim_of_sym fun u hu _ su => not_lt.1 fun n => ?_
  --> u : X → ℝ;  hu : H1 u;  x✝ : HasCompactSupport u;  su : Sym u;  n : B 1 E u u < 0  ⊢ False
  have sh (v : X → ℝ) : B (1 - θ) ρ v v = B 1 E v v - θ * K1 v - (ρ - E) * ∫ x, v x ^ 2 := by simp only [B, KK_self, sq]; /-> ⊢ (((1 - θ) * K1 v + ∫ (x : X), cou cW x * (v x * v x)) - 2 * charge * ∫ (x : X), cou cV x * (v x * v x)) - ρ * ∫ (x : X), v x * v x = (((1 * K1 v + ∫ (x : X), cou cW x * (v x * v x)) - 2 * charge * ∫ (x : X), cou cV x * (v x * v x)) - E * ∫ (x : X), v x * v x) - θ * K1 v - (ρ - E) * ∫ (x : X), v x * v x -/ ring
  have N (v : X → ℝ) : 0 ≤ ∫ x, v x ^ 2 := integral_nonneg fun _ => sq_nonneg _
  have g0 := sub_pos.2 hρ
  --> g0 : 0 < ρ - E
  have n' : B (1 - θ) ρ u u < 0 := by rw [sh]; /-> ⊢ B 1 E u u - θ * K1 u - (ρ - E) * ∫ (x : X), u x ^ 2 < 0 -/ linarith [mul_nonneg hθ.le (K1_nonneg u), mul_nonneg g0.le (N u)]
  obtain ⟨t, ht⟩ : ∃ t, B (1 - θ) ρ ψ u = -t * B (1 - θ) ρ u u := ⟨-(B (1 - θ) ρ ψ u / B (1 - θ) ρ u u), by have := n'.ne; /-> this : B (1 - θ) ρ u u ≠ 0  ⊢ B (1 - θ) ρ ψ u = - -(B (1 - θ) ρ ψ u / B (1 - θ) ρ u u) * B (1 - θ) ρ u u -/ field_simp⟩
  have r := res _ (h.lin hu 1 t) (y.lin su 1 t)
  --> r : (B 1 E ψ fun x => 1 * ψ x + t * u x) ≤ α * √(∫ (x : X), (1 * ψ x + t * u x) ^ 2) + β * √(K1 fun x => 1 * ψ x + t * u x)
  rw [B_comm, B_lin h hu h, B_comm 1 E u] at r
  --> r : 1 * B 1 E ψ ψ + t * B 1 E ψ u ≤ …
  have s := sh fun x => 1 * ψ x + t * u x
  --> s : (B (1 - θ) ρ (fun x => 1 * ψ x + t * u x) fun x => 1 * ψ x + t * u x) = ((B 1 E (fun x => 1 * ψ x + t * u x) fun x => 1 * ψ x + t * u x) - θ * K1 fun x => 1 * ψ x + t * u x) - (ρ - E) * ∫ (x : X), (1 * ψ x + t * u x) ^ 2
  rw [B_sq h hu, B_sq h hu] at s
  --> s : 1 ^ 2 * B (1 - θ) ρ ψ ψ + 2 * 1 * t * B (1 - θ) ρ ψ u + t ^ 2 * B (1 - θ) ρ u u = (1 ^ 2 * B 1 E ψ ψ + 2 * 1 * t * B 1 E ψ u + t ^ 2 * B 1 E u u - θ * K1 fun x => 1 * ψ x + t * u x) - …
  have d := G.det h hu y su n'
  --> d : B (1 - θ) ρ ψ ψ * B (1 - θ) ρ u u ≤ B (1 - θ) ρ ψ u ^ 2
  have am {g A : ℝ} (a : ℝ) (hg : 0 < g) (hA : 0 ≤ A) : 2 * (a * √A) - g * A ≤ a ^ 2 / g := by
    rw [le_div_iff₀ hg]; /-> ⊢ (2 * (a * √A) - g * A) * g ≤ a ^ 2 -/ nlinarith [sq_nonneg (a - g * √A), congrArg (g ^ 2 * ·) (sq_sqrt hA)]
  rw [ht] at d s
  --> s : 1 ^ 2 * B (1 - θ) ρ ψ ψ + 2 * 1 * t * (-t * B (1 - θ) ρ u u) + t ^ 2 * B (1 - θ) ρ u u = …
  --> d : B (1 - θ) ρ ψ ψ * B (1 - θ) ρ u u ≤ (-t * B (1 - θ) ρ u u) ^ 2
  have : t ^ 2 * B (1 - θ) ρ u u ≤ B (1 - θ) ρ ψ ψ := by by_contra! c; /-> c : B (1 - θ) ρ ψ ψ < t ^ 2 * B (1 - θ) ρ u u  ⊢ False -/ nlinarith [mul_pos (sub_pos.2 c) (neg_pos.2 n')]
  linarith [am α g0 (N fun x => 1 * ψ x + t * u x), am β hθ (K1_nonneg fun x => 1 * ψ x + t * u x), mul_nonneg (sq_nonneg t) (neg_nonneg.2 n.le)]

end KH
end
/-! Gaussians in one variable, and their Poincaré inequality. -/
noncomputable section
namespace KH
open MeasureTheory Real Filter Topology Finset Numerics

lemma ga_pos (a m x : ℝ) : 0 < ga a m x := exp_pos _
lemma ga_le {a : ℝ} (h : 0 ≤ a) (m x : ℝ) : ga a m x ≤ 1 := exp_le_one_iff.2 (by nlinarith [sq_nonneg (x - m)])
@[fun_prop] lemma ga_cont (a m : ℝ) : Continuous (ga a m) := by unfold ga; fun_prop
lemma ga_bd {a : ℝ} (h : 0 ≤ a) (m : ℝ) : Bd (ga a m) := ⟨ga_cont a m, 1, fun x => by rw [abs_of_pos (ga_pos ..)]; /-> ⊢ ga a m x ≤ 1 -/ exact ga_le h m x⟩
lemma ga_comm (a m x : ℝ) : ga a m x = ga a x m := by unfold ga; congr 1; ring
lemma ga_neg (a m x : ℝ) : ga a m (-x) = ga a (-m) x := by unfold ga; congr 1; ring
lemma ga_mul {a b : ℝ} (h : a + b ≠ 0) (m n x : ℝ) :
    ga a m x * ga b n x = ga (a * b / (a + b)) m n * ga (a + b) ((a * m + b * n) / (a + b)) x := by
  simp only [ga, ← exp_add]; congr 1; field_simp; ring
lemma ga_der (a m x : ℝ) : HasDerivAt (ga a m) (-2 * a * (x - m) * ga a m x) x :=
  (((((hasDerivAt_id' x).sub_const m).fun_pow 2).const_mul (-a)).exp).congr_deriv (by simp [ga]; ring)

def mo (a : ℝ) : ℕ → ℝ
  | 0 => 1
  | 1 => 0
  | n + 2 => (n + 1) / (2 * a) * mo a n
lemma ga_mo {a : ℝ} (h : 0 < a) (m : ℝ) (n : ℕ) : HI volume (fun x => (x - m) ^ n * ga a m x) (mo a n * √(π / a)) := by
  have I (n : ℕ) : Integrable fun x => (x - m) ^ n * ga a m x := by
    simpa [ga] using (integrable_rpow_mul_exp_neg_mul_sq h (s := n) (by linarith [n.cast_nonneg (α := ℝ)])).comp_sub_right m
  have R (n : ℕ) : n * (∫ x, (x - m) ^ (n - 1) * ga a m x) - 2 * a * ∫ x, (x - m) ^ (n + 1) * ga a m x = 0 := by
    have H := ((hi (I (n - 1))).smul n).sub ((hi (I (n + 1))).smul (2 * a))
    --> H : HI volume (fun x => ↑n * ((x - m) ^ (n - 1) * ga a m x) - 2 * a * ((x - m) ^ (n + 1) * ga a m x)) ((↑n * ∫ (x : ℝ), (x - m) ^ (n - 1) * ga a m x) - 2 * a * ∫ (x : ℝ), (x - m) ^ (n + 1) * ga a m x)
    rw [← H.2]
    --> ⊢ ∫ (x : ℝ), (fun x => ↑n * ((x - m) ^ (n - 1) * ga a m x) - 2 * a * ((x - m) ^ (n + 1) * ga a m x)) x = 0
    exact integral_eq_zero_of_hasDerivAt_of_integrable
      (fun x => ((((hasDerivAt_id' x).sub_const m).fun_pow n).fun_mul (ga_der a m x)).congr_deriv (by ring)) H.1 (I n)
  refine ⟨I n, ?_⟩
  --> ⊢ ∫ (x : ℝ), (fun x => (x - m) ^ n * ga a m x) x = mo a n * √(π / a)
  induction n using Nat.twoStepInduction with
  --> ⊢ ∫ (x : ℝ), (fun x => (x - m) ^ 0 * ga a m x) x = mo a 0 * √(π / a)
  | zero => simpa [mo, ga] using (integral_sub_right_eq_self (fun x => exp (-a * x ^ 2)) m).trans (integral_gaussian a)
  --> ⊢ ∫ (x : ℝ), (fun x => (x - m) ^ 1 * ga a m x) x = mo a 1 * √(π / a)
  | one => simpa [mo, h.ne'] using R 0
  | more n ih _ =>
    --> ih : ∫ (x : ℝ), (fun x => (x - m) ^ n * ga a m x) x = mo a n * √(π / a)
    --> a✝ : ∫ (x : ℝ), (fun x => (x - m) ^ (n + 1) * ga a m x) x = mo a (n + 1) * √(π / a)
    --> ⊢ ∫ (x : ℝ), (fun x => (x - m) ^ (n + 2) * ga a m x) x = mo a (n + 2) * √(π / a)
    have := R (n + 1); rw [Nat.add_sub_cancel, ih] at this; push_cast at this
    --> this : (↑n + 1) * (mo a n * √(π / a)) - 2 * a * ∫ (x : ℝ), (x - m) ^ (n + 1 + 1) * ga a m x = 0
    rw [mo, div_mul_eq_mul_div, div_mul_eq_mul_div, eq_div_iff (by positivity)]; /-> ⊢ (∫ (x : ℝ), (fun x => (x - m) ^ (n + 2) * ga a m x) x) * (2 * a) = (↑n + 1) * mo a n * √(π / a) -/ linarith
lemma ga_hi {a : ℝ} (h : 0 < a) (m : ℝ) : HI volume (ga a m) √(π / a) := by simpa [mo] using ga_mo h m 0
lemma ov_hi {a b : ℝ} (h : 0 < a + b) (m n : ℝ) : HI volume (fun x => ga a m x * ga b n x) (ov a m b n) :=
  ((ga_hi h _).smul _).of_eq (fun x => (ga_mul h.ne' m n x).symm) rfl
lemma ga_add (a b m x : ℝ) : ga (a + b) m x = ga a m x * ga b m x := by simp only [ga, ← exp_add]; congr 1; /-> ⊢ -(a + b) * (x - m) ^ 2 = -a * (x - m) ^ 2 + -b * (x - m) ^ 2 -/ ring
lemma ga_sq {a : ℝ} (h : 0 < a) (m : ℝ) (n : ℕ) : Sq fun x => (x - m) ^ n * ga a m x :=
  Sq.mk' (by fun_prop) ((ga_mo (add_pos h h) m (n * 2)).of_eq (fun x => by rw [ga_add]; ring) rfl).1

/-- An even pair of Gaussians. -/
def ev (a m x : ℝ) : ℝ := ga a m x + ga a (-m) x
lemma ev_pos (a m x : ℝ) : 0 < ev a m x := add_pos (ga_pos ..) (ga_pos ..)
lemma ev_neg (a m x : ℝ) : ev a m (-x) = ev a m x := by simp only [ev, ga_neg, neg_neg, add_comm]
lemma ev_bd {a : ℝ} (h : 0 ≤ a) (m : ℝ) : Bd (ev a m) := (ga_bd h m).add (ga_bd h (-m))
lemma eve_hi {a b : ℝ} (h : 0 < a + b) (m n : ℝ) : HI volume (fun x => ev a m x * ev b n x) (eve a m b n) :=
  (((ov_hi h m n).add (ov_hi h m (-n))).add ((ov_hi h (-m) n).add (ov_hi h (-m) (-n)))).of_eq (fun x => by simp only [ev]; /-> ⊢ ga a m x * ga b n x + ga a m x * ga b (-n) x + (ga a (-m) x * ga b n x + ga a (-m) x * ga b (-n) x) = (ga a m x + ga a (-m) x) * (ga b n x + ga b (-n) x) -/ ring)
    (by simp only [eve, ov, ga_neg, neg_neg]; /-> ⊢ ga (a * b / (a + b)) m n * √(π / (a + b)) + ga (a * b / (a + b)) (-m) n * √(π / (a + b)) + (ga (a * b / (a + b)) (-m) n * √(π / (a + b)) + ga (a * b / (a + b)) m n * √(π / (a + b))) = 2 * (ga (a * b / (a + b)) m n + ga (a * b / (a + b)) (-m) n) * √(π / (a + b)) -/ ring)

lemma HI.bilin {α ι κ} [MeasurableSpace α] {μ : Measure α} (s : Finset ι) (t : Finset κ) (c : ι → ℝ) (d : κ → ℝ) {f : ι → α → ℝ} {g : κ → α → ℝ}
    {M : ι → κ → ℝ} (h : ∀ i ∈ s, ∀ j ∈ t, HI μ (fun x => f i x * g j x) (M i j)) :
    HI μ (fun x => (∑ i ∈ s, c i * f i x) * ∑ j ∈ t, d j * g j x) (∑ i ∈ s, c i * ∑ j ∈ t, M i j * d j) :=
  (HI.sum s fun i a => HI.sum t fun j b => (h i a j b).smul (c i * d j)).of_eq
    (fun x => by rw [sum_mul_sum]; congr! 2; ring) (by simp only [mul_sum]; congr! 2; /-> x✝¹ : ι;  a✝¹ : x✝¹ ∈ s;  x✝ : κ;  a✝ : x✝ ∈ t  ⊢ c x✝¹ * d x✝ * M x✝¹ x✝ = c x✝¹ * (M x✝¹ x✝ * d x✝) -/ ring)

section second
variable {E F : Type*} [NormedAddCommGroup E] [NormedSpace ℝ E] [MeasureSpace E] [BorelSpace E]
  [NormedAddCommGroup F] [NormedSpace ℝ F] [MeasureSpace F] [BorelSpace F]

/-- `f` has square-integrable first and second derivatives `f'` and `f''` along `e`. -/
structure DD (e : E) (f f' f'' : E → ℝ) : Prop where
  s0 : Sq f
  s1 : Sq f'
  s2 : Sq f''
  d1 : LD e f f'
  d2 : LD e f' f''

lemma DD.sum {ι} {e : E} (s : Finset ι) (c : ι → ℝ) {f f' f'' : ι → E → ℝ} (h : ∀ i ∈ s, DD e (f i) (f' i) (f'' i)) :
    DD e (fun x => ∑ i ∈ s, c i * f i x) (fun x => ∑ i ∈ s, c i * f' i x) (fun x => ∑ i ∈ s, c i * f'' i x) :=
  ⟨Sq.sum s fun i a => (h i a).s0.smul _, Sq.sum s fun i a => (h i a).s1.smul _, Sq.sum s fun i a => (h i a).s2.smul _,
    fun x => HasDerivAt.fun_sum fun i a => ((h i a).d1 x).const_mul _, fun x => HasDerivAt.fun_sum fun i a => ((h i a).d2 x).const_mul _⟩
lemma DD.of_eq {e : E} {f f' f'' g g' g'' : E → ℝ} (h : DD e f f' f'') (a : ∀ x, f x = g x) (b : ∀ x, f' x = g' x) (c : ∀ x, f'' x = g'' x) :
    DD e g g' g'' := by rwa [← funext a, ← funext b, ← funext c]

variable [SFinite (volume : Measure E)] [SFinite (volume : Measure F)] [SecondCountableTopology E]
lemma Sq.prod {f : E → ℝ} {g : F → ℝ} (hf : Sq f) (hg : Sq g) : Sq fun x : E × F => f x.1 * g x.2 :=
  Sq.mk' (hf.1.fst'.mul hg.1.snd') (((hi hf.sq).prod (hi hg.sq)).of_eq (fun x => (mul_pow ..).symm) rfl).1
lemma DD.left {e : E} {f f' f'' : E → ℝ} {g : F → ℝ} (h : DD e f f' f'') (hg : Sq g) :
    DD (e, (0 : F)) (fun x => f x.1 * g x.2) (fun x => f' x.1 * g x.2) (fun x => f'' x.1 * g x.2) :=
  ⟨h.s0.prod hg, h.s1.prod hg, h.s2.prod hg, fun x => by simpa using (h.d1 x.1).mul_const (g x.2), fun x => by simpa using (h.d2 x.1).mul_const (g x.2)⟩
lemma DD.right {e : F} {f f' f'' : F → ℝ} {g : E → ℝ} (h : DD e f f' f'') (hg : Sq g) :
    DD ((0 : E), e) (fun x => g x.1 * f x.2) (fun x => g x.1 * f' x.2) (fun x => g x.1 * f'' x.2) :=
  ⟨hg.prod h.s0, hg.prod h.s1, hg.prod h.s2, fun x => by simpa using (h.d1 x.2).const_mul (g x.1), fun x => by simpa using (h.d2 x.2).const_mul (g x.1)⟩
end second

def g2 (a m x : ℝ) : ℝ := (4 * a ^ 2 * (x - m) ^ 2 - 2 * a) * ga a m x
lemma ga_dd {a : ℝ} (h : 0 < a) (m : ℝ) : DD 1 (ga a m) (fun x => -2 * a * (x - m) * ga a m x) (g2 a m) := by
  have L {f f' : ℝ → ℝ} (h : ∀ x, HasDerivAt f (f' x) x) : LD 1 f f' := fun x => by simpa using (h (x + 0)).comp_const_add x 0
  exact ⟨by simpa using ga_sq h m 0, ((ga_sq h m 1).smul (-2 * a)).of_eq fun x => by ring,
    (((ga_sq h m 2).smul (4 * a ^ 2)).sub ((ga_sq h m 0).smul (2 * a))).of_eq fun x => by rw [g2]; ring, L (ga_der a m),
    L fun x => ((((hasDerivAt_id' x).sub_const m).const_mul (-2 * a)).fun_mul (ga_der a m x)).congr_deriv (by rw [g2]; /-> x : ℝ  ⊢ -2 * a * 1 * ga a m x + -2 * a * (x - m) * (-2 * a * (x - m) * ga a m x) = (4 * a ^ 2 * (x - m) ^ 2 - 2 * a) * ga a m x -/ ring)⟩

lemma poincare1 {a : ℝ} (h : 0 < a) (m : ℝ) {f f' : ℝ → ℝ} (hf : Bd f) (hf' : Bd f') (d : ∀ x, HasDerivAt f (f' x) x) :
    2 * a * ∫ x, (f x - f m) ^ 2 * ga a m x ≤ ∫ x, f' x ^ 2 * ga a m x := by
  let Q (x : ℝ) := ∫ t in m..x, f' t ^ 2
  have dQ (x) : HasDerivAt Q (f' x ^ 2) x := (hf'.sq.1.integral_hasStrictDerivAt m x).hasDerivAt
  have cQ : Continuous Q := continuous_iff_continuousAt.2 fun x => (dQ x).continuousAt
  obtain ⟨C, hC⟩ := hf'.sq.2
  --> C : ℝ;  hC : ∀ (x : ℝ), |(fun x => f' x ^ 2) x| ≤ C
  have I (n : ℕ) : Integrable fun x => Q x * ((x - m) ^ n * ga a m x) := by
    refine ((ga_mo h m (n + 1)).1.norm.const_mul C).mono' (Continuous.aestronglyMeasurable (by fun_prop)) (ae_of_all _ fun x => ?_)
    --> x : ℝ  ⊢ ‖Q x * ((x - m) ^ n * ga a m x)‖ ≤ C * ‖(x - m) ^ (n + 1) * ga a m x‖
    have : ‖Q x‖ ≤ C * |x - m| := intervalIntegral.norm_integral_le_of_norm_le_const fun t _ => hC t
    rw [norm_mul]
    --> ⊢ ‖Q x‖ * ‖(x - m) ^ n * ga a m x‖ ≤ C * ‖(x - m) ^ (n + 1) * ga a m x‖
    refine (mul_le_mul_of_nonneg_right this (norm_nonneg _)).trans_eq ?_
    --> ⊢ C * |x - m| * ‖(x - m) ^ n * ga a m x‖ = C * ‖(x - m) ^ (n + 1) * ga a m x‖
    simp only [norm_mul, norm_pow, norm_eq_abs]; /-> ⊢ C * |x - m| * (|x - m| ^ n * |ga a m x|) = C * (|x - m| ^ (n + 1) * |ga a m x|) -/ ring
  have H := (hi (hf'.sq.int (ga_hi h m).1)).sub ((hi (I 1)).smul (2 * a))
  --> H : HI volume (fun x => f' x ^ 2 * ga a m x - 2 * a * (Q x * ((x - m) ^ 1 * ga a m x))) ((∫ (x : ℝ), f' x ^ 2 * ga a m x) - 2 * a * ∫ (x : ℝ), Q x * ((x - m) ^ 1 * ga a m x))
  have z := H.2.symm.trans (integral_eq_zero_of_hasDerivAt_of_integrable (fun x => ((dQ x).fun_mul (ga_der a m x)).congr_deriv (by ring)) H.1 (by simpa using I 0))
  --> z : (∫ (x : ℝ), f' x ^ 2 * ga a m x) - 2 * a * ∫ (x : ℝ), Q x * ((x - m) ^ 1 * ga a m x) = 0
  rw [sub_eq_zero.1 z]
  --> ⊢ 2 * a * ∫ (x : ℝ), (f x - f m) ^ 2 * ga a m x ≤ 2 * a * ∫ (x : ℝ), Q x * ((x - m) ^ 1 * ga a m x)
  refine mul_le_mul_of_nonneg_left ((hi ((hf.sub (Bd.const _)).sq.int (ga_hi h m).1)).le (hi (I 1)) fun x => ?_) (by positivity)
  --> x : ℝ  ⊢ (f x - f m) ^ 2 * ga a m x ≤ Q x * ((x - m) ^ 1 * ga a m x)
  rw [← mul_assoc]; refine mul_le_mul_of_nonneg_right ?_ (ga_pos ..).le
  --> ⊢ (f x - f m) ^ 2 ≤ Q x * (x - m) ^ 1
  obtain ⟨t, ht⟩ : ∃ t, f x = f m + t * (x - m) := ⟨slope f m x, by rw [mul_comm, ← smul_eq_mul, sub_smul_slope]; /-> ⊢ f x = f m + (f x -ᵥ f m) -/ simp⟩
  have M : Monotone fun x => Q x - 2 * t * f x + t ^ 2 * x := monotone_of_hasDerivAt_nonneg
    (fun x => ((dQ x).fun_sub ((d x).const_mul _)).fun_add ((hasDerivAt_id' x).const_mul _)) fun x => by simp only [Pi.zero_apply]; /-> ht : f x✝ = f m + t * (x✝ - m)  ⊢ 0 ≤ f' x ^ 2 - 2 * t * f' x + t ^ 2 * 1 -/ nlinarith [sq_nonneg (f' x - t)]
  have q0 : Q m = 0 := intervalIntegral.integral_same
  rcases le_total m x with l | l <;> have := M l <;> simp only [q0, ht] at this ⊢ <;> nlinarith [mul_le_mul_of_nonneg_left this (sub_nonneg.2 l)]

section variance
variable {A B : Type*} [NormedAddCommGroup A] [MeasureSpace A] [BorelSpace A] [SecondCountableTopology A] [SFinite (volume : Measure A)]
  [NormedAddCommGroup B] [MeasureSpace B] [BorelSpace B] [SecondCountableTopology B] [SFinite (volume : Measure B)]

lemma Bd.prob {μ : Measure A} [IsFiniteMeasure μ] {f : A → ℝ} (h : Bd f) : HI μ f (∫ x, f x ∂μ) :=
  hi (by simpa using h.int (integrable_const (μ := μ) (1 : ℝ)))
lemma Bd.avg {μ : Measure A} [IsFiniteMeasure μ] {f : A × B → ℝ} (h : Bd f) : Bd fun y => ∫ x, f (x, y) ∂μ := by
  obtain ⟨c, C, b⟩ := h
  --> c : Continuous[instTopologicalSpaceProd, _] f;  C : ℝ;  b : ∀ (x : A × B), |f x| ≤ C
  exact ⟨continuous_of_dominated (fun y => Continuous.aestronglyMeasurable (by fun_prop)) (fun y => ae_of_all _ fun x => b _)
    (integrable_const C) (ae_of_all _ fun x => by fun_prop), _, fun y => norm_integral_le_of_norm_le_const (f := fun x => f (x, y)) (ae_of_all _ fun x => b _)⟩
lemma hi_const {α} [MeasurableSpace α] (μ : Measure α) [IsProbabilityMeasure μ] (c : ℝ) : HI μ (fun _ => c) c := ⟨integrable_const c, by simp⟩
lemma var_eq {μ : Measure A} [IsProbabilityMeasure μ] {f : A → ℝ} (h : Bd f) (c : ℝ) :
    HI μ (fun x => (f x - c) ^ 2) ((∫ x, f x ^ 2 ∂μ) - (∫ x, f x ∂μ) ^ 2 + ((∫ x, f x ∂μ) - c) ^ 2) :=
  ((h.sq.prob.sub (h.prob.smul (2 * c))).add (hi_const μ (c ^ 2))).of_eq (fun x => by ring) (by ring)
def VarLe (μ : Measure A) (f g : A → ℝ) : Prop := (∫ x, f x ^ 2 ∂μ) - (∫ x, f x ∂μ) ^ 2 ≤ ∫ x, g x ∂μ

lemma VarLe.prod {μ : Measure A} {ν : Measure B} [IsProbabilityMeasure μ] [IsProbabilityMeasure ν] {f g k : A × B → ℝ} (hf : Bd f) (hg : Bd g) (hk : Bd k)
    (a : ∀ y, VarLe μ (fun x => f (x, y)) fun x => g (x, y)) (b : ∀ x, VarLe ν (fun y => f (x, y)) fun y => k (x, y)) :
    VarLe (μ.prod ν) f fun x => g x + k x := by
  have m := hf.avg (μ := μ)
  --> m : Bd fun y => ∫ (x : A), f (x, y) ∂μ
  have n : Bd fun x => ∫ y, f (x, y) ∂ν := (hf.comp continuous_swap).avg
  have h1 := ((hf.sq.prob (μ := μ.prod ν)).inner'.sub m.sq.prob).le hg.prob.inner' a
  --> h1 : ∫ (x : A × B), f x ^ 2 ∂μ.prod ν - ∫ (x : B), (∫ (x_1 : A), f (x_1, x) ∂μ) ^ 2 ∂ν ≤ ∫ (x : A × B), g x ∂μ.prod ν
  have h2 := ((hf.sq.prob (μ := μ.prod ν)).inner.sub n.sq.prob).le hk.prob.inner b
  --> h2 : ∫ (x : A × B), f x ^ 2 ∂μ.prod ν - ∫ (x : A), (∫ (y : B), f (x, y) ∂ν) ^ 2 ∂μ ≤ ∫ (x : A × B), k x ∂μ.prod ν
  have r := (hf.sub (m.comp continuous_snd)).sq.prob (μ := μ.prod ν)
  --> r : HI (μ.prod ν) (fun x => (f x - ∫ (x_1 : A), f (x_1, x.2) ∂μ) ^ 2) (∫ (x : A × B), (f x - ∫ (x_1 : A), f (x_1, x.2) ∂μ) ^ 2 ∂μ.prod ν)
  have h3 := r.inner'.eq ((hf.sq.prob (μ := μ.prod ν)).inner'.sub m.sq.prob) fun y => by
    --> y : B
    --> ⊢ ∫ (x : A), (f (x, y) - ∫ (x_1 : A), f (x_1, (x, y).2) ∂μ) ^ 2 ∂μ = ∫ (x : A), f (x, y) ^ 2 ∂μ - (∫ (x : A), f (x, y) ∂μ) ^ 2
    simpa using (var_eq (μ := μ) (hf.comp (Continuous.prodMk_left y)) (∫ x, f (x, y) ∂μ)).2
  --> h3 : ∫ (x : A × B), (f x - ∫ (x_1 : A), f (x_1, x.2) ∂μ) ^ 2 ∂μ.prod ν = ∫ (x : A × B), f x ^ 2 ∂μ.prod ν - ∫ (x : B), (∫ (x_1 : A), f (x_1, x) ∂μ) ^ 2 ∂ν
  have h4 := (var_eq (μ := μ) n (∫ x, f x ∂μ.prod ν)).le r.inner fun x => by
    --> x : A
    --> ⊢ (∫ (y : B), f (x, y) ∂ν - ∫ (x : A × B), f x ∂μ.prod ν) ^ 2 ≤ ∫ (y : B), (f (x, y) - ∫ (x_1 : A), f (x_1, (x, y).2) ∂μ) ^ 2 ∂ν
    have fx := hf.comp (Continuous.prodMk_right x)
    --> fx : Bd fun x_1 => f (x, x_1)
    have := (var_eq (μ := ν) (fx.sub m) ((∫ y, f (x, y) ∂ν) - ∫ x, f x ∂μ.prod ν)).nonneg fun _ => sq_nonneg _
    --> this : 0 ≤ ∫ (x_1 : B), (f (x, x_1) - ∫ (x : A), f (x, x_1) ∂μ) ^ 2 ∂ν - (∫ (x_1 : B), f (x, x_1) - ∫ (x : A), f (x, x_1) ∂μ ∂ν) ^ 2 + (∫ (x_1 : B), f (x, x_1) - ∫ (x : A), f (x, x_1) ∂μ ∂ν - (∫ (y : B), f (x, y) ∂ν - ∫ (x : A × B), f x ∂μ.prod ν)) ^ 2
    rw [(fx.prob.sub (hf.prob (μ := μ.prod ν)).inner').2] at this
    --> this : 0 ≤ … - (∫ (x_1 : B), f (x, x_1) ∂ν - ∫ (x : A × B), f x ∂μ.prod ν) ^ 2 + (∫ (x_1 : B), f (x, x_1) ∂ν - ∫ (x : A × B), f x ∂μ.prod ν - …) ^ 2
    simpa using this
  --> h4 : ∫ (x : A), (∫ (y : B), f (x, y) ∂ν) ^ 2 ∂μ - (∫ (x : A), ∫ (y : B), f (x, y) ∂ν ∂μ) ^ 2 + (∫ (x : A), ∫ (y : B), f (x, y) ∂ν ∂μ - ∫ (x : A × B), f x ∂μ.prod ν) ^ 2 ≤ ∫ (x : A × B), (f x - ∫ (x_1 : A), f (x_1, x.2) ∂μ) ^ 2 ∂μ.prod ν
  rw [(hf.prob (μ := μ.prod ν)).inner.2] at h4
  --> h4 : … - (∫ (x : A × B), f x ∂μ.prod ν) ^ 2 + (∫ (x : A × B), f x ∂μ.prod ν - ∫ (x : A × B), f x ∂μ.prod ν) ^ 2 ≤ …
  rw [VarLe, (hg.prob.add hk.prob).2]; /-> ⊢ ∫ (x : A × B), f x ^ 2 ∂μ.prod ν - (∫ (x : A × B), f x ∂μ.prod ν) ^ 2 ≤ ∫ (x : A × B), g x ∂μ.prod ν + ∫ (x : A × B), k x ∂μ.prod ν -/ linarith

def Dens (μ : Measure A) (w : A → ℝ) (N : ℝ) : Prop := IsProbabilityMeasure μ ∧ Integrable w ∧ ∀ f, Bd f → ∫ x, f x * w x = N * ∫ x, f x ∂μ
lemma Dens.prod {μ : Measure A} {ν : Measure B} {v w M N} (a : Dens μ v M) (b : Dens ν w N) : Dens (μ.prod ν) (fun x => v x.1 * w x.2) (M * N) := by
  obtain ⟨_, a1, a2⟩ := a; obtain ⟨_, b1, b2⟩ := b
  --> left✝¹ : IsProbabilityMeasure μ;  a1 : Integrable v volume
  --> a2 : ∀ (f : A → ℝ), Bd f → ∫ (x : A), f x * v x = M * ∫ (x : A), f x ∂μ
  --> left✝ : IsProbabilityMeasure ν;  b1 : Integrable w volume
  --> b2 : ∀ (f : B → ℝ), Bd f → ∫ (x : B), f x * w x = N * ∫ (x : B), f x ∂ν
  refine ⟨inferInstance, a1.mul_prod b1, fun f hf => ?_⟩
  --> f : A × B → ℝ;  hf : Bd f
  --> ⊢ ∫ (x : A × B), f x * (fun x => v x.1 * w x.2) x = M * N * ∫ (x : A × B), f x ∂μ.prod ν
  have n : Bd fun x => ∫ y, f (x, y) ∂ν := (hf.comp continuous_swap).avg
  rw [← hf.prob.inner.2, mul_right_comm, ← a2 _ n, ← integral_mul_const]
  --> ⊢ ∫ (x : A × B), f x * (fun x => v x.1 * w x.2) x = ∫ (a : A), (∫ (y : B), f (a, y) ∂ν) * v a * N
  refine (integral_prod _ (hf.int (a1.mul_prod b1))).trans ?_
  --> ⊢ ∫ (x : A) (y : B), f (x, y) * (v (x, y).1 * w (x, y).2) = ∫ (a : A), (∫ (y : B), f (a, y) ∂ν) * v a * N
  congr; ext x
  --> x : A  ⊢ ∫ (y : B), f (x, y) * (v (x, y).1 * w (x, y).2) = (∫ (y : B), f (x, y) ∂ν) * v x * N
  simp only [mul_left_comm _ (v x), integral_const_mul]; rw [b2 _ (hf.comp (Continuous.prodMk_right x))]; /-> ⊢ v x * (N * ∫ (x_1 : B), f (x, x_1) ∂ν) = (∫ (y : B), f (x, y) ∂ν) * v x * N -/ ring
end variance

lemma exists_dens {a : ℝ} (h : 0 < a) (m : ℝ) : ∃ μ, Dens μ (ga a m) √(π / a) ∧ ∀ σ, 1 / (2 * a) ≤ σ → ∀ f f' : ℝ → ℝ, Bd f → Bd f' →
    (∀ x, HasDerivAt f (f' x) x) → VarLe μ f fun x => σ * f' x ^ 2 := by
  have N : 0 < √(π / a) := by positivity
  let v : NNReal := ⟨1 / (2 * a), by positivity⟩
  have hv : (v : ℝ) = 1 / (2 * a) := rfl
  have e (f : ℝ → ℝ) : ∫ x, f x * ga a m x = √(π / a) * ∫ x, f x ∂ProbabilityTheory.gaussianReal m v := by
    rw [ProbabilityTheory.integral_gaussianReal_eq_integral_smul (by rw [← NNReal.coe_ne_zero, hv]; positivity), ← integral_const_mul]
    --> ⊢ ∫ (x : ℝ), f x * ga a m x = ∫ (a_1 : ℝ), √(π / a) * ProbabilityTheory.gaussianPDFReal m v a_1 • f a_1
    congr; ext x
    --> x : ℝ  ⊢ f x * ga a m x = √(π / a) * ProbabilityTheory.gaussianPDFReal m v x • f x
    rw [ProbabilityTheory.gaussianPDFReal, hv, show 2 * π * (1 / (2 * a)) = π / a by field_simp,
      show -(x - m) ^ 2 / (2 * (1 / (2 * a))) = -a * (x - m) ^ 2 by field_simp, smul_eq_mul, ga]
    --> ⊢ f x * rexp (-a * (x - m) ^ 2) = √(π / a) * ((√(π / a))⁻¹ * rexp (-a * (x - m) ^ 2) * f x)
    field_simp
  refine ⟨_, ⟨inferInstance, (ga_hi h m).1, fun f _ => e f⟩, fun σ hσ f f' hf hf' d => ?_⟩
  --> σ : ℝ;  hσ : 1 / (2 * a) ≤ σ;  f f' : ℝ → ℝ;  hf : Bd f;  hf' : Bd f'
  --> d : ∀ (x : ℝ), HasDerivAt f (f' x) x
  --> ⊢ VarLe (ProbabilityTheory.gaussianReal m v) f fun x => σ * f' x ^ 2
  have := poincare1 h m hf hf' d
  --> this : 2 * a * ∫ (x : ℝ), (f x - f m) ^ 2 * ga a m x ≤ ∫ (x : ℝ), f' x ^ 2 * ga a m x
  rw [e, e, (var_eq hf _).2, mul_left_comm, mul_le_mul_iff_right₀ N] at this
  --> this : 2 * a * (∫ (x : ℝ), f x ^ 2 ∂ProbabilityTheory.gaussianReal m v - (∫ (x : ℝ), f x ∂ProbabilityTheory.gaussianReal m v) ^ 2 + (∫ (x : ℝ), f x ∂ProbabilityTheory.gaussianReal m v - f m) ^ 2) ≤ ∫ (x : ℝ), f' x ^ 2 ∂ProbabilityTheory.gaussianReal m v
  rw [VarLe, integral_const_mul]
  --> ⊢ ∫ (x : ℝ), f x ^ 2 ∂ProbabilityTheory.gaussianReal m v - (∫ (x : ℝ), f x ∂ProbabilityTheory.gaussianReal m v) ^ 2 ≤ σ * ∫ (a : ℝ), f' a ^ 2 ∂ProbabilityTheory.gaussianReal m v
  refine le_trans ?_ (mul_le_mul_of_nonneg_right hσ (integral_nonneg fun _ => sq_nonneg _))
  --> ⊢ … ≤ 1 / (2 * a) * …
  rw [one_div_mul_eq_div, le_div_iff₀' (by positivity)]
  --> ⊢ 2 * a * (… - …) ≤ …
  exact (mul_le_mul_of_nonneg_left (le_add_of_nonneg_right (sq_nonneg _)) (by positivity)).trans this

def CC {E} [TopologicalSpace E] (f : E → ℝ) : Prop := Continuous f ∧ HasCompactSupport f
lemma CC.bd {E} [TopologicalSpace E] {f : E → ℝ} (h : CC f) : Bd f := ⟨h.1, h.1.bounded_above_of_compact_support h.2⟩
lemma CC.l2 {f : P → ℝ} (h : CC f) : Sq f := ⟨h.1, h.1.memLp_of_hasCompactSupport h.2⟩
/-- A one-electron test function with its gradient. -/
structure One (f : P → ℝ) (d : Fin 3 → P → ℝ) : Prop where
  c : CC f
  cd : ∀ k, CC (d k)
  ld : ∀ k, LD (ax k) f (d k)

def g3 (a m : ℕ → ℝ) (x : P) : ℝ := ga (a 0) (m 0) x.1 * (ga (a 1) (m 1) x.2.1 * ga (a 2) (m 2) x.2.2)
lemma g3_bd {a : ℕ → ℝ} (h : ∀ d < 3, 0 < a d) (m : ℕ → ℝ) : Bd (g3 a m) :=
  ((ga_bd (h 0 (by simp)).le _).comp continuous_fst).mul (((ga_bd (h 1 (by simp)).le _).comp continuous_snd.fst).mul ((ga_bd (h 2 (by simp)).le _).comp continuous_snd.snd))

lemma poincare3 {a : ℕ → ℝ} (h : ∀ d < 3, 0 < a d) (m : ℕ → ℝ) {σ : ℝ} (hσ : ∀ d < 3, 1 / (2 * a d) ≤ σ) {f d} (o : One f d) :
    ∫ x, g3 a m x * (f x ^ 2 - σ * ∑ k, d k x ^ 2) ≤ (∫ x, g3 a m x * f x) ^ 2 / ∏ d ∈ range 3, √(π / a d) := by
  have a0 := h 0 (by simp); have a1 := h 1 (by simp); have a2 := h 2 (by simp)
  --> a0 : 0 < a 0;  a1 : 0 < a 1;  a2 : 0 < a 2
  obtain ⟨μ0, d0, v0⟩ := exists_dens a0 (m 0)
  --> μ0 : Measure ℝ;  d0 : Dens μ0 (ga (a 0) (m 0)) √(π / a 0)
  --> v0 : ∀ (σ : ℝ), 1 / (2 * a 0) ≤ σ → ∀ (f f' : ℝ → ℝ), Bd f → Bd f' → (∀ (x : ℝ), HasDerivAt f (f' x) x) → VarLe μ0 f fun x => σ * f' x ^ 2
  obtain ⟨μ1, d1, v1⟩ := exists_dens a1 (m 1)
  --> μ1 : Measure ℝ;  d1 : Dens μ1 (ga (a 1) (m 1)) √(π / a 1)
  --> v1 : ∀ (σ : ℝ), 1 / (2 * a 1) ≤ σ → ∀ (f f' : ℝ → ℝ), Bd f → Bd f' → (∀ (x : ℝ), HasDerivAt f (f' x) x) → VarLe μ1 f fun x => σ * f' x ^ 2
  obtain ⟨μ2, d2, v2⟩ := exists_dens a2 (m 2)
  --> μ2 : Measure ℝ;  d2 : Dens μ2 (ga (a 2) (m 2)) √(π / a 2)
  --> v2 : ∀ (σ : ℝ), 1 / (2 * a 2) ≤ σ → ∀ (f f' : ℝ → ℝ), Bd f → Bd f' → (∀ (x : ℝ), HasDerivAt f (f' x) x) → VarLe μ2 f fun x => σ * f' x ^ 2
  have := d0.1; have := d1.1; have := d2.1
  --> this✝¹ : IsProbabilityMeasure μ0;  this✝ : IsProbabilityMeasure μ1;  this : IsProbabilityMeasure μ2
  have b (k) := (o.cd k).bd.sq.smul σ
  --> b : ∀ (k : Fin 3), Bd fun x => σ * d k x ^ 2
  have V := VarLe.prod (μ := μ0) (ν := μ1.prod μ2) o.c.bd (b 0) ((b 1).add (b 2))
    (fun ⟨y, z⟩ => v0 σ (hσ 0 (by simp)) _ _ (o.c.bd.comp (by fun_prop)) ((o.cd 0).bd.comp (by fun_prop)) fun t => by simpa [ax] using (o.ld 0).at (0, y, z) t)
    fun x => VarLe.prod (o.c.bd.comp (Continuous.prodMk_right x)) ((b 1).comp (Continuous.prodMk_right x)) ((b 2).comp (Continuous.prodMk_right x))
      (fun z => v1 σ (hσ 1 (by simp)) _ _ (o.c.bd.comp (by fun_prop)) ((o.cd 1).bd.comp (by fun_prop)) fun t => by simpa [ax] using (o.ld 1).at (x, 0, z) t)
      fun y => v2 σ (hσ 2 (by simp)) _ _ (o.c.bd.comp (by fun_prop)) ((o.cd 2).bd.comp (by fun_prop)) fun t => by simpa [ax] using (o.ld 2).at (x, y, 0) t
  --> V : VarLe (μ0.prod (μ1.prod μ2)) f fun x => σ * d 0 x ^ 2 + (σ * d 1 x ^ 2 + σ * d 2 x ^ 2)
  have e : ∀ f, Bd f → ∫ x, f x * g3 a m x = _ := (d0.prod (d1.prod d2)).2.2
  --> e : ∀ (f : P → ℝ), Bd f → ∫ (x : P), f x * g3 a m x = √(π / a 0) * (√(π / a 1) * √(π / a 2)) * ∫ (x : ℝ × ℝ × ℝ), f x ∂μ0.prod (μ1.prod μ2)
  have bb := (b 0).add ((b 1).add (b 2))
  --> bb : Bd fun x => σ * d 0 x ^ 2 + (σ * d 1 x ^ 2 + σ * d 2 x ^ 2)
  simp only [mul_comm (g3 a m _), Fin.sum_univ_three, add_assoc, mul_add σ, prod_range_succ, prod_range_zero, one_mul]
  --> ⊢ ∫ (x : P), (f x ^ 2 - (σ * d 0 x ^ 2 + (σ * d 1 x ^ 2 + σ * d 2 x ^ 2))) * g3 a m x ≤ (∫ (x : P), f x * g3 a m x) ^ 2 / (√(π / a 0) * √(π / a 1) * √(π / a 2))
  rw [e _ (o.c.bd.sq.sub bb), e _ o.c.bd, (o.c.bd.sq.prob.sub bb.prob).2, ← mul_assoc √(π / a 0)]
  --> ⊢ √(π / a 0) * √(π / a 1) * √(π / a 2) * (∫ (x : P), f x ^ 2 ∂μ0.prod (μ1.prod μ2) - ∫ (x : P), σ * d 0 x ^ 2 + (σ * d 1 x ^ 2 + σ * d 2 x ^ 2) ∂μ0.prod (μ1.prod μ2)) ≤ (√(π / a 0) * √(π / a 1) * √(π / a 2) * ∫ (x : ℝ × ℝ × ℝ), f x ∂μ0.prod (μ1.prod μ2)) ^ 2 / …
  have N : 0 < √(π / a 0) * √(π / a 1) * √(π / a 2) := by positivity
  generalize √(π / a 0) * √(π / a 1) * √(π / a 2) = n at *
  --> n : ℝ;  N : 0 < n  ⊢ n * … ≤ (n * …) ^ 2 / n
  rw [le_div_iff₀ N]; unfold VarLe at V; /-> V : ∫ (x : ℝ × ℝ × ℝ), f x ^ 2 ∂μ0.prod (μ1.prod μ2) - (∫ (x : ℝ × ℝ × ℝ), f x ∂μ0.prod (μ1.prod μ2)) ^ 2 ≤ ∫ (x : ℝ × ℝ × ℝ), (fun x => …) x ∂μ0.prod (μ1.prod μ2)  ⊢ n * (∫ (x : P), f x ^ 2 ∂μ0.prod (μ1.prod μ2) - ∫ (x : P), σ * d 0 x ^ 2 + (σ * d 1 x ^ 2 + σ * d 2 x ^ 2) ∂μ0.prod (μ1.prod μ2)) * n ≤ (n * ∫ (x : ℝ × ℝ × ℝ), f x ∂μ0.prod (μ1.prod μ2)) ^ 2 -/ linarith [mul_le_mul_of_nonneg_left V (sq_nonneg n)]

end KH
end
/-! Sums of Gaussians compared with the Coulomb kernel, and with the law of the nucleus's position. -/
noncomputable section
namespace KH
open MeasureTheory Real Filter Topology Finset Numerics

lemma find_cell (g : ℕ → ℝ) {x : ℝ} (h : g 0 ≤ x) (n : ℕ) (k : x < g n) : ∃ i < n, g i ≤ x ∧ x < g (i + 1) := by
  induction n with
  | zero => linarith
  | succ n ih =>
    rcases lt_or_ge x (g n) with l | l
    · obtain ⟨i, a, b⟩ := ih l; exact ⟨i, by omega, b⟩
    · exact ⟨n, by omega, l, k⟩

lemma taylor_bound {a C : ℝ} (N : ℕ) (G : ℕ → ℝ → ℝ) (d : ∀ n, ∀ s ≥ a, HasDerivAt (G n) (G (n + 1) s) s) (b : ∀ s ≥ a, |G (N + 1) s| ≤ C) :
    ∀ s ≥ a, |G 0 s - G 0 a| ≤ ∑ n ∈ range (N + 1), (if n = N then C else |G (n + 1) a|) * ((s - a) ^ (n + 1) / (n + 1).factorial) := by
  have step (G : ℕ → ℝ → ℝ) (d : ∀ s ≥ a, HasDerivAt (G 0) (G 1 s) s) (N : ℕ) (c : ℕ → ℝ)
      (h : ∀ s ≥ a, |G 1 s| ≤ ∑ n ∈ range N, c n * ((s - a) ^ n / n.factorial)) (s : ℝ) (hs : s ≥ a) :
      |G 0 s - G 0 a| ≤ ∑ n ∈ range N, c n * ((s - a) ^ (n + 1) / (n + 1).factorial) := by
    refine image_norm_le_of_norm_deriv_right_le_deriv_boundary (f := fun s => G 0 s - G 0 a) (f' := G 1) (a := a) (b := s)
      (B := fun s => ∑ n ∈ range N, c n * ((s - a) ^ (n + 1) / (n + 1).factorial))
      (fun x hx => ((d x hx.1).sub_const _).continuousAt.continuousWithinAt) (fun x hx => ((d x hx.1).sub_const _).hasDerivWithinAt) (by simp)
      (fun x => HasDerivAt.fun_sum fun n _ => HasDerivAt.const_mul _ ?_) (fun x hx => h x hx.1) ⟨hs, le_rfl⟩
    --> x : ℝ;  n : ℕ;  x✝ : n ∈ range N
    --> ⊢ HasDerivAt (fun s => (s - a) ^ (n + 1) / ↑(n + 1).factorial) ((x - a) ^ n / ↑n.factorial) x
    refine ((((hasDerivAt_id' x).sub_const a).fun_pow (n + 1)).div_const _).congr_deriv ?_
    --> ⊢ ↑(n + 1) * (x - a) ^ (n + 1 - 1) * 1 / ↑(n + 1).factorial = (x - a) ^ n / ↑n.factorial
    simp [Nat.factorial_succ]; /-> ⊢ (↑n + 1) * (x - a) ^ n / ((↑n + 1) * ↑n.factorial) = (x - a) ^ n / ↑n.factorial -/ field_simp
  induction N generalizing G with
  --> b : ∀ s ≥ a, |G (0 + 1) s| ≤ C
  --> ⊢ ∀ s ≥ a, |G 0 s - G 0 a| ≤ ∑ n ∈ range (0 + 1), (if n = 0 then C else |G (n + 1) a|) * …
  | zero => exact step G (d 0) _ _ (by simpa using b)
  | succ N ih =>
    --> ih : ∀ (G : ℕ → ℝ → ℝ), (∀ (n : ℕ), ∀ s ≥ a, HasDerivAt (G n) (G (n + 1) s) s) → (∀ s ≥ a, |G (N + 1) s| ≤ C) → ∀ s ≥ a, |G 0 s - G 0 a| ≤ ∑ n ∈ range (N + 1), (if n = N then C else |G (n + 1) a|) * ((s - a) ^ (n + 1) / ↑(n + 1).factorial)
    --> b : ∀ s ≥ a, |G (N + 1 + 1) s| ≤ C
    --> ⊢ ∀ s ≥ a, |G 0 s - G 0 a| ≤ ∑ n ∈ range (N + 1 + 1), (if n = N + 1 then C else |G (n + 1) a|) * …
    refine step G (d 0) _ _ fun s hs => ?_
    --> s : ℝ;  hs : s ≥ a
    --> ⊢ |G 1 s| ≤ ∑ n ∈ range (N + 1 + 1), (if n = N + 1 then C else |G (n + 1) a|) * ((s - a) ^ n / ↑n.factorial)
    have := ih (fun n => G (n + 1)) (fun n => d _) b s hs
    --> this : |G (0 + 1) s - G (0 + 1) a| ≤ ∑ n ∈ range (N + 1), (if n = N then C else |G (n + 1 + 1) a|) * ((s - a) ^ (n + 1) / ↑(n + 1).factorial)
    rw [sum_range_succ']
    --> ⊢ |G 1 s| ≤ ∑ k ∈ range (N + 1), (if k + 1 = N + 1 then C else |G (k + 1 + 1) a|) * ((s - a) ^ (k + 1) / ↑(k + 1).factorial) + (if 0 = N + 1 then C else |G (0 + 1) a|) * ((s - a) ^ 0 / ↑(Nat.factorial 0))
    simp only [Nat.add_right_cancel_iff, zero_add, pow_zero, Nat.factorial_zero, Nat.cast_one, div_one, mul_one, (Nat.succ_ne_zero N).symm, if_false] at this ⊢
    --> this : |G 1 s - G 1 a| ≤ …
    --> ⊢ |G 1 s| ≤ ∑ x ∈ range (N + 1), (if x = N then C else |G (x + 1 + 1) a|) * ((s - a) ^ (x + 1) / ↑(x + 1).factorial) + |G 1 a|
    linarith [abs_sub_abs_le_abs_sub (G 1 s) (G 1 a)]

lemma der_vary (F : Facts) {q i : ℕ} (hq : q < 7) (p : 0 < sgrid i) {s : ℝ} (l : sgrid i ≤ s) (u : s < sgrid (i + 1)) :
    |der q 0 s - der q 0 (sgrid i)| ≤ vary q i := by
  have e1 (c a : ℝ) (n : ℕ) (s : ℝ) : HasDerivAt (fun s => expder c a n s) (expder c a (n + 1) s) s :=
    (((hasDerivAt_id' s).const_mul (-a)).exp.const_mul _).congr_deriv (by unfold expder; /-> l : sgrid i ≤ s✝;  u : s✝ < sgrid (i + 1);  c a : ℝ;  n : ℕ  ⊢ c * (-a) ^ n * (rexp (-a * s) * (-a * 1)) = c * (-a) ^ (n + 1) * rexp (-a * s) -/ ring)
  have e2 (c : ℝ) {a s : ℝ} (h : 0 < a) (l : sgrid i ≤ s) : |expder c a 10 s| ≤ |expder c a 10 (sgrid i)| := by
    simp only [expder, abs_mul, abs_exp]; /-> ⊢ |c| * |(-a) ^ 10| * rexp (-a * s) ≤ |c| * |(-a) ^ 10| * rexp (-a * sgrid i) -/ exact mul_le_mul_of_nonneg_left (exp_le_exp.2 (by nlinarith)) (by positivity)
  refine (taylor_bound (C := derbound q (sgrid i)) 9 (der q) (fun n s hs => ?_) (fun s hs => ?_) s l).trans (sum_le_sum fun n _ => ?_)
  --> l : sgrid i ≤ s✝;  u : s✝ < sgrid (i + 1);  n : ℕ;  hs : s ≥ sgrid i
  --> ⊢ HasDerivAt (der q n) (der q (n + 1) s) s
  · have s0 : 0 < s := p.trans_le hs
    refine ((HasDerivAt.fun_sum fun k _ => e1 ..).fun_add (HasDerivAt.const_mul _ ?_)).fun_add (HasDerivAt.fun_sum fun k _ => HasDerivAt.fun_sum fun k _ => e1 ..)
    --> ⊢ HasDerivAt (rootder n) (rootder (n + 1) s) s
    have pw : HasDerivAt (fun s => s ^ n) (n * s ^ n / s) s := (hasDerivAt_pow n s).congr_deriv (by cases n <;> simp [pow_succ]; /-> ⊢ (↑n✝ + 1) * s ^ n✝ = (↑n✝ + 1) * (s ^ n✝ * s) / s -/ field_simp)
    refine ((hasDerivAt_const s _).fun_div (pw.fun_mul (hasDerivAt_sqrt s0.ne')) (by positivity)).congr_deriv ?_
    --> ⊢ (0 * (s ^ n * √s) - (∏ k ∈ range n, -(↑k + 1 / 2)) * (↑n * s ^ n / s * √s + s ^ n * (1 / (2 * √s)))) / (s ^ n * √s) ^ 2 = rootder (n + 1) s
    rw [rootder, prod_range_succ]
    --> ⊢ … = (∏ x ∈ range n, -(↑x + 1 / 2)) * -(↑n + 1 / 2) / (s ^ (n + 1) * √s)
    generalize (∏ k ∈ range n, _ : ℝ) = c
    --> c : ℝ  ⊢ (0 * (s ^ n * √s) - c * …) / (s ^ n * √s) ^ 2 = c * -(↑n + 1 / 2) / (s ^ (n + 1) * √s)
    obtain ⟨r, r0, rfl⟩ : ∃ r, 0 < r ∧ r ^ 2 = s := ⟨√s, sqrt_pos.2 s0, sq_sqrt s0.le⟩
    --> ⊢ (0 * ((r ^ 2) ^ n * √(r ^ 2)) - c * (↑n * (r ^ 2) ^ n / r ^ 2 * √(r ^ 2) + (r ^ 2) ^ n * (1 / (2 * √(r ^ 2))))) / ((r ^ 2) ^ n * √(r ^ 2)) ^ 2 = c * -(↑n + 1 / 2) / ((r ^ 2) ^ (n + 1) * √(r ^ 2))
    rw [sqrt_sq r0.le]; field_simp; /-> ⊢ (0 * r ^ 2 * 2 - c * (↑n * 2 + 1)) * (r ^ 2) ^ (n + 1) = -(r ^ 2 * (r ^ 2) ^ n * c * (↑n * 2 + 1)) -/ ring
  --> l : sgrid i ≤ s✝;  u : s✝ < sgrid (i + 1);  hs : s ≥ sgrid i
  --> ⊢ |der q (9 + 1) s| ≤ derbound q (sgrid i)
  · refine (abs_add_three _ _ _).trans (add_le_add_three ((abs_sum_le_sum_abs _ _).trans (sum_le_sum fun k hk => e2 _ ((F.sums_ q hq).1 k (mem_range.1 hk)) hs)) ?_
      ((abs_sum_le_sum_abs _ _).trans (sum_le_sum fun u hu => (abs_sum_le_sum_abs _ _).trans (sum_le_sum fun v hv => e2 _
        (add_pos ((F.sums_ 4 (by simp)).1 u ?_) ((F.sums_ 4 (by simp)).1 v (mem_range.1 hv))) hs))))
    --> ⊢ |-sig q * rootder (9 + 1) s| ≤ |-sig q * rootder 10 (sgrid i)|
    · have s0 : 0 < s := p.trans_le hs
      simp only [rootder, abs_mul (-sig q), abs_div]; /-> ⊢ |(-sig q)| * (|∏ k ∈ range (9 + 1), -(↑k + 1 / 2)| / |s ^ (9 + 1) * √s|) ≤ |(-sig q)| * (|∏ k ∈ range 10, -(↑k + 1 / 2)| / |sgrid i ^ 10 * √(sgrid i)|) -/ gcongr
    --> u : ℕ;  hu : u ∈ range (if q = 3 then xn 1 else 0);  v : ℕ;  hv : v ∈ range (xn 1)  ⊢ u < xn (4 - 3)
    · split_ifs at hu <;> simp_all
  --> n : ℕ;  x✝ : n ∈ range (9 + 1)
  --> ⊢ (if n = 9 then derbound q (sgrid i) else |der q (n + 1) (sgrid i)|) * ((s - sgrid i) ^ (n + 1) / ↑(n + 1).factorial) ≤ (if n = 9 then derbound q (sgrid i) else |der q (n + 1) (sgrid i)|) * ((sgrid (i + 1) - sgrid i) ^ (n + 1) / ↑(n + 1).factorial)
  · have := sub_nonneg.2 l
    --> this : 0 ≤ s - sgrid i
    exact mul_le_mul_of_nonneg_left (by gcongr) (by unfold derbound; /-> ⊢ 0 ≤ if n = 9 then ∑ k ∈ range (xn (q - 3)), |expder (xc q k) (xa (q - 3) k) 10 (sgrid i)| + |-sig q * rootder 10 (sgrid i)| + ∑ u ∈ range (if q = 3 then xn 1 else 0), ∑ v ∈ range (xn 1), |expder (-(xc 4 u * xc 4 v)) (xa 1 u + xa 1 v) 10 (sgrid i)| else |der q (n + 1) (sgrid i)| -/ split_ifs <;> positivity)

def rs (q : ℕ) (s : ℝ) : ℝ := ∑ k ∈ range (xn (q - 3)), xc q k * exp (-xa (q - 3) k * s)
def rmaj (q : ℕ) (s : ℝ) : ℝ := rs q s + eta q 0 + eta q 1 * (1 / s)

lemma radial (F : Facts) {s : ℝ} (s0 : 0 < s) :
    (∀ q < 7, q ≠ 2 → q ≠ 4 → sig q * (1 / √s) + (if q = 3 then rs 4 s ^ 2 else 0) ≤ rmaj q s) ∧
    (1 / √s - rs 4 s) ^ 2 ≤ rmaj 2 s * (1 + hb * (1 / s)) := by
  obtain ⟨lo, up, b0⟩ := F.ends_
  --> lo : √(sgrid 0) ≤ tiny;  up : 1 / tiny ≤ √(sgrid ncell);  b0 : 1 / 1000000 ≤ hb
  have r0 := sqrt_pos.2 s0
  --> r0 : 0 < √s
  by_cases c : sgrid 0 ≤ s ∧ s < sgrid ncell
  --> c : sgrid 0 ≤ s ∧ s < sgrid ncell
  · obtain ⟨i, hi, l, u⟩ := find_cell sgrid c.1 _ c.2
    --> i : ℕ;  hi : i < ncell;  l : sgrid i ≤ s;  u : s < sgrid (i + 1)
    obtain ⟨p, h1, h2⟩ := F.cells_ i hi
    --> p : 0 < sgrid i;  h1 : ∀ q < 7, q = 2 ∨ q = 4 ∨ 0 ≤ least q i
    --> h2 : (|der 4 0 (sgrid i)| + vary 4 i) ^ 2 ≤ least 2 i * (1 + hb / sgrid (i + 1))
    have d (q) : der q 0 s = rs q s - sig q * (1 / √s) - if q = 3 then rs 4 s ^ 2 else 0 := by
      have : rs 4 s ^ 2 = -∑ u ∈ range (xn 1), ∑ v ∈ range (xn 1), expder (-(xc 4 u * xc 4 v)) (xa 1 u + xa 1 v) 0 s := by
        simp only [rs, sq, sum_mul_sum, ← sum_neg_distrib, expder, neg_add, add_mul, exp_add, Nat.reduceSub]; congr! 2; /-> a✝¹ : x✝¹ ∈ range (xn 1);  a✝ : x✝ ∈ range (xn 1)  ⊢ xc 4 x✝¹ * rexp (-xa 1 x✝¹ * s) * (xc 4 x✝ * rexp (-xa 1 x✝ * s)) = -(-(xc 4 x✝¹ * xc 4 x✝) * (-xa 1 x✝¹ + -xa 1 x✝) ^ 0 * (rexp (-xa 1 x✝¹ * s) * rexp (-xa 1 x✝ * s))) -/ ring
      rw [this, der]; /-> ⊢ ∑ k ∈ range (xn (q - 3)), expder (xc q k) (xa (q - 3) k) 0 s + -sig q * rootder 0 s + ∑ u ∈ range (if q = 3 then xn 1 else 0), ∑ v ∈ range (xn 1), expder (-(xc 4 u * xc 4 v)) (xa 1 u + xa 1 v) 0 s = rs q s - sig q * (1 / √s) - if q = 3 then -∑ u ∈ range (xn 1), ∑ v ∈ range (xn 1), expder (-(xc 4 u * xc 4 v)) (xa 1 u + xa 1 v) 0 s else 0 -/ split_ifs <;> simp [expder, rootder, rs, sub_eq_add_neg]
    have L (q) (hq : q < 7) : least q i ≤ der q 0 s + eta q 0 + eta q 1 * (1 / s) := by
      have : 0 ≤ eta q 1 := le_trans (by unfold tiny; split_ifs <;> positivity) ((F.sums_ q hq).2.2.2 1 (by simp))
      rw [least, mul_one_div]; /-> ⊢ der q 0 (sgrid i) - vary q i + eta q 0 + eta q 1 / sgrid (i + 1) ≤ der q 0 s + eta q 0 + eta q 1 / s -/ linarith [(abs_le.1 (der_vary F hq p l u)).1, div_le_div_of_nonneg_left this s0 u.le]
    refine ⟨fun q hq a b => ?_, ?_⟩
    --> q : ℕ;  hq : q < 7;  a : q ≠ 2;  b : q ≠ 4
    --> ⊢ (sig q * (1 / √s) + if q = 3 then rs 4 s ^ 2 else 0) ≤ rmaj q s
    · rw [rmaj]; /-> ⊢ (sig q * (1 / √s) + if q = 3 then rs 4 s ^ 2 else 0) ≤ rs q s + eta q 0 + eta q 1 * (1 / s) -/ linarith [L q hq, d q, ((h1 q hq).resolve_left a).resolve_left b]
    --> ⊢ (1 / √s - rs 4 s) ^ 2 ≤ rmaj 2 s * (1 + hb * (1 / s))
    · have a : least 2 i ≤ rmaj 2 s := by simpa [d, sig, rmaj] using L 2 (by simp)
      have b : |1 / √s - rs 4 s| ≤ |der 4 0 (sgrid i)| + vary 4 i := by
        rw [abs_sub_comm, show rs 4 s - 1 / √s = der 4 0 s by simp [d, sig]]
        --> ⊢ |der 4 0 s| ≤ |der 4 0 (sgrid i)| + vary 4 i
        linarith [der_vary F (q := 4) (by simp) p l u, abs_sub_abs_le_abs_sub (der 4 0 s) (der 4 0 (sgrid i))]
      have b1 : 0 ≤ hb := by linarith
      have := s0.trans u
      --> this : 0 < sgrid (i + 1)
      have l0 : 0 ≤ least 2 i := nonneg_of_mul_nonneg_left ((sq_nonneg _).trans h2) (by positivity)
      rw [← sq_abs, mul_one_div]
      --> ⊢ |1 / √s - rs 4 s| ^ 2 ≤ rmaj 2 s * (1 + hb / s)
      exact (pow_le_pow_left₀ (abs_nonneg _) b 2).trans (h2.trans (mul_le_mul a (by gcongr) (by positivity) (l0.trans a)))
  --> c : ¬(sgrid 0 ≤ s ∧ s < sgrid ncell)
  have t0 : 0 < tiny := by unfold tiny; /-> ⊢ 0 < 1 / 10 ^ 20 -/ positivity
  have e : 1 / s = (1 / √s) ^ 2 := by rw [div_pow, sq_sqrt s0.le, one_pow]
  have w0 : 0 < 1 / √s := by positivity
  have c : 1 / tiny ≤ 1 / √s ∨ 1 / √s ≤ tiny := by
    rcases not_and_or.1 c with c | c
    --> c : ¬sgrid 0 ≤ s
    · exact .inl (one_div_le_one_div_of_le r0 ((sqrt_le_sqrt (not_le.1 c).le).trans lo))
    --> c : ¬s < sgrid ncell
    · exact .inr ((one_div_le r0 t0).2 (up.trans (sqrt_le_sqrt (not_lt.1 c))))
  have A (q) (hq : q < 7) : |rs q s| ≤ 1 / √s := by
    obtain ⟨p, a, b, _⟩ := F.sums_ q hq
    --> p : ∀ k < xn (q - 3), 0 < xa (q - 3) k;  a : ∑ k ∈ range (xn (q - 3)), |xc q k| ≤ 1 / tiny
    --> b : ∑ k ∈ range (xn (q - 3)), |xc q k| / xa (q - 3) k ≤ 1 / tiny
    --> right✝ : ∀ i < 2, (if q = 6 then 0 else (2 + ∑ k ∈ range (xn 1), |xc 4 k|) * tiny) ≤ eta q i
    refine (abs_sum_le_sum_abs _ _).trans ?_
    --> ⊢ ∑ i ∈ range (xn (q - 3)), |xc q i * rexp (-xa (q - 3) i * s)| ≤ 1 / √s
    simp only [abs_mul, abs_exp]
    --> ⊢ ∑ x ∈ range (xn (q - 3)), |xc q x| * rexp (-xa (q - 3) x * s) ≤ 1 / √s
    rcases c with c | c
    --> c : 1 / tiny ≤ 1 / √s
    · exact (sum_le_sum fun k hk => mul_le_of_le_one_right (abs_nonneg _) (exp_le_one_iff.2 (by nlinarith [p k (mem_range.1 hk)]))).trans (a.trans c)
    --> c : 1 / √s ≤ tiny
    · refine le_trans ?_ ((mul_le_mul_of_nonneg_right b (one_div_pos.2 s0).le).trans ?_)
      --> ⊢ … ≤ (∑ k ∈ range (xn (q - 3)), |xc q k| / xa (q - 3) k) * (1 / s)
      · rw [sum_mul]; refine sum_le_sum fun k hk => ?_
        --> k : ℕ;  hk : k ∈ range (xn (q - 3))
        --> ⊢ |xc q k| * rexp (-xa (q - 3) k * s) ≤ |xc q k| / xa (q - 3) k * (1 / s)
        have := p k (mem_range.1 hk)
        --> this : 0 < xa (q - 3) k
        rw [neg_mul, exp_neg, ← div_eq_mul_inv, mul_one_div, div_div]
        --> ⊢ |xc q k| / rexp (xa (q - 3) k * s) ≤ |xc q k| / (xa (q - 3) k * s)
        exact div_le_div_of_nonneg_left (abs_nonneg _) (by positivity) (by linarith [add_one_le_exp (xa (q - 3) k * s)])
      --> ⊢ 1 / tiny * (1 / s) ≤ 1 / √s
      · rw [e, one_div_mul_eq_div, div_le_iff₀ t0]; /-> ⊢ (1 / √s) ^ 2 ≤ 1 / √s * tiny -/ nlinarith
  simp only [rmaj, e]
  --> ⊢ (∀ q < 7, q ≠ 2 → q ≠ 4 → … ≤ rs q s + eta q 0 + eta q 1 * (1 / √s) ^ 2) ∧ (1 / √s - rs 4 s) ^ 2 ≤ (rs 2 s + eta 2 0 + eta 2 1 * (1 / √s) ^ 2) * (1 + hb * (1 / √s) ^ 2)
  generalize 1 / √s = w at *
  --> w : ℝ;  e : 1 / s = w ^ 2;  w0 : 0 < w;  c : 1 / tiny ≤ w ∨ w ≤ tiny;  A : ∀ q < 7, |rs q s| ≤ w
  --> ⊢ (∀ q < 7, q ≠ 2 → q ≠ 4 → (sig q * w + if q = 3 then rs 4 s ^ 2 else 0) ≤ rs q s + eta q 0 + eta q 1 * w ^ 2) ∧ (w - rs 4 s) ^ 2 ≤ (rs 2 s + eta 2 0 + eta 2 1 * w ^ 2) * (1 + hb * w ^ 2)
  have c : w ≤ tiny * (1 + w ^ 2) := by unfold tiny at c ⊢; /-> c : 1 / (1 / 10 ^ 20) ≤ w ∨ w ≤ 1 / 10 ^ 20  ⊢ w ≤ 1 / 10 ^ 20 * (1 + w ^ 2) -/ rcases c with c | c <;> nlinarith
  set C := ∑ k ∈ range (xn 1), |xc 4 k|
  have C1 : |rs 4 s| ≤ C := (abs_sum_le_sum_abs _ _).trans (sum_le_sum fun k hk => by
    --> k : ℕ;  hk : k ∈ range (xn (4 - 3))  ⊢ |xc 4 k * rexp (-xa (4 - 3) k * s)| ≤ |xc 4 k|
    rw [abs_mul, abs_exp]
    --> ⊢ |xc 4 k| * rexp (-xa (4 - 3) k * s) ≤ |xc 4 k|
    exact mul_le_of_le_one_right (abs_nonneg _) (exp_le_one_iff.2 (by nlinarith [(F.sums_ 4 (by simp)).1 k (mem_range.1 hk)])))
  have C0 := (abs_nonneg _).trans C1
  --> C0 : 0 ≤ C
  have C2 : rs 4 s ^ 2 ≤ C * w := by rw [← sq_abs, sq]; /-> ⊢ |rs 4 s| * |rs 4 s| ≤ C * w -/ exact mul_le_mul C1 (A 4 (by simp)) (abs_nonneg _) C0
  have E (q) (hq : q < 7) : (if q = 6 then 0 else (2 + C) * w) ≤ eta q 0 + eta q 1 * w ^ 2 := by
    have : ∀ i < 2, (if q = 6 then 0 else (2 + C) * tiny) ≤ eta q i := (F.sums_ q hq).2.2.2
    split_ifs at this ⊢ <;> linarith [this 0 (by simp), mul_le_mul_of_nonneg_right (this 1 (by simp)) (sq_nonneg w), mul_le_mul_of_nonneg_left c C0]
  have C3 := mul_nonneg C0 w0.le
  --> C3 : 0 ≤ C * w
  refine ⟨fun q hq a b => ?_, ?_⟩
  --> q : ℕ;  hq : q < 7;  a : q ≠ 2;  b : q ≠ 4
  --> ⊢ (sig q * w + if q = 3 then rs 4 s ^ 2 else 0) ≤ rs q s + eta q 0 + eta q 1 * w ^ 2
  · have e := E q hq; have := (abs_le.1 (A q hq)).1
    --> e : (if q = 6 then 0 else (2 + C) * w) ≤ eta q 0 + eta q 1 * w ^ 2;  this : -w ≤ rs q s
    interval_cases q <;> norm_num [sig] at e ⊢ <;> linarith
  --> ⊢ (w - rs 4 s) ^ 2 ≤ (rs 2 s + eta 2 0 + eta 2 1 * w ^ 2) * (1 + hb * w ^ 2)
  · have e := E 2 (by simp); have := (abs_le.1 (A 2 (by simp))).1; have a := abs_le.1 (A 4 (by simp))
    --> e : (if 2 = 6 then 0 else (2 + C) * w) ≤ eta 2 0 + eta 2 1 * w ^ 2;  this : -w ≤ rs 2 s
    --> a : -w ≤ rs 4 s ∧ rs 4 s ≤ w
    norm_num at e; unfold tiny at c
    --> c : w ≤ 1 / 10 ^ 20 * (1 + w ^ 2);  e : (2 + C) * w ≤ eta 2 0 + eta 2 1 * w ^ 2
    refine le_trans (b := w * (4 * w)) (by nlinarith only [a.1, a.2]) (mul_le_mul (by linarith) ?_ (by linarith) (by linarith))
    --> ⊢ 4 * w ≤ 1 + hb * w ^ 2
    linarith [mul_le_mul_of_nonneg_right b0 (sq_nonneg w), sq_nonneg w]

lemma small {x h : ℝ} (l : |x| ≤ h) (c : ℝ) (n : ℕ) : -(|c| * h ^ n) ≤ c * x ^ n :=
  (abs_le.1 (by rw [abs_mul, abs_pow]; gcongr)).1
lemma sqlow_le {a b c d m h x v : ℝ} (l : |x| ≤ h) (w : 0 ≤ 1 - (m + x) ^ 2) (u : a + b * x + c * x ^ 2 + d * x ^ 3 ≤ v) :
    sqlow a b c d m h ≤ v ^ 2 * (1 - (m + x) ^ 2) := by
  unfold sqlow; extract_lets e f g k W; split_ifs with z
  --> e f g k W : ℝ;  z : a < |b| * h ^ 1 + |c| * h ^ 2 + |d| * h ^ 3  ⊢ 0 ≤ v ^ 2 * (1 - (m + x) ^ 2)
  · positivity
  --> e f g k W : ℝ;  z : ¬a < |b| * h ^ 1 + |c| * h ^ 2 + |d| * h ^ 3
  --> ⊢ e * W - |f * W - 2 * m * e| * h ^ 1 - |g * W - 2 * m * f - e| * h ^ 2 - |k * W - 2 * m * g - f| * h ^ 3 - |-2 * m * k - g| * h ^ 4 - |(-k)| * h ^ 5 ≤ v ^ 2 * (1 - (m + x) ^ 2)
  have p : 0 ≤ a + b * x + c * x ^ 2 + d * x ^ 3 := by linarith [small l b 1, small l c 2, small l d 3]
  have q : e + f * x + g * x ^ 2 + k * x ^ 3 ≤ v ^ 2 := by
    simp only [e, f, g, k]; /-> ⊢ a * a - |c * c + 2 * b * d| * h ^ 4 - |2 * c * d| * h ^ 5 + 2 * a * b * x + (b * b + 2 * a * c) * x ^ 2 + 2 * (a * d + b * c) * x ^ 3 ≤ v ^ 2 -/ linarith [pow_le_pow_left₀ p u 2, small l (c * c + 2 * b * d) 4, small l (2 * c * d) 5, sq_nonneg (d * x ^ 3)]
  clear_value e f g k; simp only [W]
  --> ⊢ e * (1 - m * m) - |f * (1 - m * m) - 2 * m * e| * h ^ 1 - |g * (1 - m * m) - 2 * m * f - e| * h ^ 2 - |k * (1 - m * m) - 2 * m * g - f| * h ^ 3 - |-2 * m * k - g| * h ^ 4 - |(-k)| * h ^ 5 ≤ v ^ 2 * (1 - (m + x) ^ 2)
  linarith [mul_le_mul_of_nonneg_right q w, small l (f * (1 - m * m) - 2 * m * e) 1, small l (g * (1 - m * m) - 2 * m * f - e) 2,
    small l (k * (1 - m * m) - 2 * m * g - f) 3, small l (-2 * m * k - g) 4, small l (-k) 5]
lemma exp_cubic (x : ℝ) : 1 + x + x ^ 2 / 2 + x ^ 3 / 6 ≤ exp x := …  -- left out, as it's proved elsewhere

def mix (y : ℝ) : ℝ := ∑ j ∈ range nmix, mixd j * ev (mixp j) (mixy j) y
lemma mix_nonneg (F : Facts) (y : ℝ) : 0 ≤ mix y := sum_nonneg fun j hj => mul_nonneg (F.mix_.1 j (mem_range.1 hj)).2 (ev_pos ..).le
lemma mixlow_le (F : Facts) {o n : ℕ} (s : ℕ) (k : o + n ≤ nmix) {m h y : ℝ} (l : |y - m| ≤ h) (w : 0 ≤ 1 - y ^ 2) :
    mixlow o n s m h ≤ mix y ^ 2 * (1 - y ^ 2) := by
  obtain ⟨x, rfl⟩ : ∃ x, y = m + x := ⟨y - m, by ring⟩
  --> ⊢ mixlow o n s m h ≤ mix (m + x) ^ 2 * (1 - (m + x) ^ 2)
  rw [add_sub_cancel_left] at l
  --> l : |x| ≤ h
  unfold mixlow; extract_lets e a f; refine sqlow_le l w ?_
  --> e a : ℕ → ℕ → ℝ;  f : ℕ → ℝ
  --> ⊢ f 0 - |f 4| * h ^ 4 - |f 5| * h ^ 5 - |f 6| * h ^ 6 + f 1 * x + f 2 * x ^ 2 + f 3 * x ^ 3 ≤ mix (m + x)
  suffices f 0 + f 1 * x + f 2 * x ^ 2 + f 3 * x ^ 3 + f 4 * x ^ 4 + f 5 * x ^ 5 + f 6 * x ^ 6 ≤ mix (m + x) by
    --> this : f 0 + f 1 * x + f 2 * x ^ 2 + f 3 * x ^ 3 + f 4 * x ^ 4 + f 5 * x ^ 5 + f 6 * x ^ 6 ≤ mix (m + x)
    linarith [small l (f 4) 4, small l (f 5) 5, small l (f 6) 6]
  refine le_trans ?_ (sum_le_sum_of_subset_of_nonneg (s := Ico o (o + n)) (fun j hj => by simp at hj ⊢; /-> j : ℕ;  hj : o ≤ j ∧ j < o + n  ⊢ j < nmix -/ omega)
    fun j hj _ => mul_nonneg (F.mix_.1 j (mem_range.1 hj)).2 (ev_pos ..).le)
  --> ⊢ … ≤ ∑ i ∈ Ico o (o + n), mixd i * ev (mixp i) (mixy i) (m + x)
  simp only [f, sum_mul, ← sum_add_distrib, sum_Ico_eq_sum_range, Nat.add_sub_cancel_left]
  refine sum_le_sum fun j hj => ?_
  --> j : ℕ;  hj : j ∈ range n  ⊢ (long)
  have d0 := (F.mix_.1 (o + j) (by simp at hj; omega)).2
  --> d0 : 0 ≤ mixd (o + j)  ⊢ (long)
  have g : ∑ b ∈ range (if o = 0 then 2 else 1), ga (mixp (o + j)) (sg s * sg b * mixy (o + j)) (m + x) ≤ ev (mixp (o + j)) (mixy (o + j)) (m + x) := by
    unfold sg ev; /-> ⊢ ∑ b ∈ range (if o = 0 then 2 else 1), ga (mixp (o + j)) (((if s = 0 then 1 else -1) * if b = 0 then 1 else -1) * mixy (o + j)) (m + x) ≤ ga (mixp (o + j)) (mixy (o + j)) (m + x) + ga (mixp (o + j)) (-mixy (o + j)) (m + x) -/ split_ifs <;> simp [sum_range_succ, (ga_pos ..).le, add_comm]
  refine le_trans ?_ (mul_le_mul_of_nonneg_left g d0)
  rw [mul_sum]; refine sum_le_sum fun b _ => ?_
  --> b : ℕ;  x✝ : b ∈ range (if o = 0 then 2 else 1)
  --> ⊢ e j b * cubic 0 (a j b) (mixp (o + j)) + e j b * cubic 1 (a j b) (mixp (o + j)) * x + e j b * cubic 2 (a j b) (mixp (o + j)) * x ^ 2 + e j b * cubic 3 (a j b) (mixp (o + j)) * x ^ 3 + e j b * cubic 4 (a j b) (mixp (o + j)) * x ^ 4 + e j b * cubic 5 (a j b) (mixp (o + j)) * x ^ 5 + e j b * cubic 6 (a j b) (mixp (o + j)) * x ^ 6 ≤ mixd (o + j) * ga (mixp (o + j)) (sg s * sg b * mixy (o + j)) (m + x)
  convert mul_le_mul_of_nonneg_left (exp_cubic (a j b * x - mixp (o + j) * x ^ 2)) (show 0 ≤ e j b from mul_nonneg d0 (ga_pos ..).le) using 1
  --> ⊢ … = e j b * (1 + (a j b * x - mixp (o + j) * x ^ 2) + (a j b * x - mixp (o + j) * x ^ 2) ^ 2 / 2 + (a j b * x - mixp (o + j) * x ^ 2) ^ 3 / 6)
  · simp [cubic]; /-> ⊢ e j b + e j b * a j b * x + e j b * (a j b * a j b / 2 - mixp (o + j)) * x ^ 2 + e j b * (a j b * (a j b * a j b / 6 - mixp (o + j))) * x ^ 3 + e j b * (mixp (o + j) * (mixp (o + j) - a j b * a j b) / 2) * x ^ 4 + e j b * (a j b * mixp (o + j) * mixp (o + j) / 2) * x ^ 5 + e j b * (-(mixp (o + j) * mixp (o + j) * mixp (o + j)) / 6) * x ^ 6 = … -/ ring
  --> ⊢ … = e j b * rexp (a j b * x - mixp (o + j) * x ^ 2)
  · simp only [e, a, ga]; rw [mul_assoc (mixd _), ← exp_add]; congr 2; /-> ⊢ -mixp (o + j) * (m + x - sg s * sg b * mixy (o + j)) ^ 2 = -mixp (o + j) * (m - sg s * sg b * mixy (o + j)) ^ 2 + (-2 * mixp (o + j) * (m - sg s * sg b * mixy (o + j)) * x - mixp (o + j) * x ^ 2) -/ ring

lemma mix_tv (F : Facts) {φ : ℝ → ℝ} (c : Continuous φ) (r : ∀ y, 0 ≤ φ y ∧ φ y ≤ 1) {A : ℝ} (H : HI volume (fun y => φ y * mix y) A) :
    ∫ t, φ (cos t) ∂ph ≤ A + tv := by
  have cm : Continuous fun y => φ y * mix y := by unfold mix ev; /-> ⊢ Continuous fun y => φ y * ∑ j ∈ range nmix, mixd j * (ga (mixp j) (mixy j) y + ga (mixp j) (-mixy j) y) -/ fun_prop
  have cc : Continuous fun t => φ (cos t) := by fun_prop
  let G (t : ℝ) := (t - ∫ u in (0 : ℝ)..t, φ (cos u)) / π - ∫ y in (-1 : ℝ)..cos t, φ y * mix y
  have d (t) : HasDerivAt G ((1 - φ (cos t)) * (1 / π) + φ (cos t) * (mix (cos t) * sin t)) t :=
    ((((hasDerivAt_id' t).fun_sub (cc.integral_hasStrictDerivAt 0 t).hasDerivAt).div_const π).fun_sub
      ((cm.integral_hasStrictDerivAt (-1) (cos t)).hasDerivAt.comp t (hasDerivAt_cos t))).congr_deriv (by ring)
  have inc {a b k : ℝ} (l : a ≤ b) (k1 : k ≤ 1 / π) (h : ∀ t ∈ Set.Icc a b, k ≤ mix (cos t) * sin t) : k * (b - a) ≤ G b - G a :=
    (convex_Icc a b).mul_sub_le_image_sub_of_le_deriv (fun x _ => (d x).continuousAt.continuousWithinAt)
      (fun x _ => (d x).differentiableAt.differentiableWithinAt) (fun t ht => by
        --> a b k : ℝ;  l : a ≤ b;  k1 : k ≤ 1 / π;  h : ∀ t ∈ Set.Icc a b, k ≤ mix (cos t) * sin t;  t : ℝ
        --> ht : t ∈ interior (Set.Icc a b)  ⊢ k ≤ deriv G t
        rw [(d t).deriv]
        --> ⊢ k ≤ (1 - φ (cos t)) * (1 / π) + φ (cos t) * (mix (cos t) * sin t)
        linarith [mul_le_mul_of_nonneg_left (h t (interior_subset ht)) (r (cos t)).1, mul_le_mul_of_nonneg_left k1 (sub_nonneg.2 (r (cos t)).2)])
      a ⟨le_rfl, l⟩ b ⟨l, le_rfl⟩ l
  have mono {a b : ℝ} (a0 : 0 ≤ a) (l : a ≤ b) (b1 : b ≤ π) := inc (k := 0) l (by positivity) fun t ht =>
    mul_nonneg (mix_nonneg F _) (sin_nonneg_of_nonneg_of_le_pi (a0.trans ht.1) (ht.2.trans b1))
  --> mono : ∀ {a b : ℝ}, 0 ≤ a → a ≤ b → b ≤ π → 0 * (b - a) ≤ G b - G a
  have S : ∑ i ∈ range nyc, cover i * (arcsin (ygrid i) - arcsin (ygrid (i + 1))) ≤ G (arccos (ygrid nyc)) - G (arccos (ygrid 0)) := by
    rw [← sum_range_sub fun i => G (arccos (ygrid i))]
    --> ⊢ … ≤ ∑ i ∈ range nyc, (G (arccos (ygrid (i + 1))) - G (arccos (ygrid i)))
    refine sum_le_sum fun i hi => ?_
    --> i : ℕ;  hi : i ∈ range nyc
    --> ⊢ cover i * (arcsin (ygrid i) - arcsin (ygrid (i + 1))) ≤ G (arccos (ygrid (i + 1))) - G (arccos (ygrid i))
    obtain ⟨y0, y1, y2, w⟩ := F.ygrid_ i (mem_range.1 hi)
    --> y0 : -1 ≤ ygrid (i + 1);  y1 : ygrid (i + 1) ≤ ygrid i;  y2 : ygrid i ≤ 1
    --> w : window (i / nsub) 0 + window (i / nsub) 1 ≤ nmix
    refine le_trans (le_of_eq (by simp only [arccos]; ring)) (inc (k := cover i) (arccos_le_arccos y1) (min_le_left _ _) fun t ht => (min_le_right _ _).trans ?_)
    --> t : ℝ;  ht : t ∈ Set.Icc (arccos (ygrid i)) (arccos (ygrid (i + 1)))
    --> ⊢ √(mixlow (window (i / nsub) 0) (window (i / nsub) 1) (window (i / nsub) 2) ((ygrid i + ygrid (i + 1)) / 2) ((ygrid i - ygrid (i + 1)) / 2)) ≤ mix (cos t) * sin t
    have t0 := (arccos_nonneg _).trans ht.1; have t1 := ht.2.trans (arccos_le_pi _)
    --> t0 : 0 ≤ t;  t1 : t ≤ π
    have a := cos_le_cos_of_nonneg_of_le_pi (arccos_nonneg _) t1 ht.1
    --> a : cos t ≤ cos (arccos (ygrid i))
    have b := cos_le_cos_of_nonneg_of_le_pi t0 (arccos_le_pi _) ht.2
    --> b : cos (arccos (ygrid (i + 1))) ≤ cos t
    rw [cos_arccos (by linarith) (by linarith)] at a b
    --> a : cos t ≤ ygrid i;  b : ygrid (i + 1) ≤ cos t
    rw [sqrt_le_left (mul_nonneg (mix_nonneg F _) (sin_nonneg_of_nonneg_of_le_pi t0 t1)), mul_pow, sin_sq]
    --> ⊢ mixlow (window (i / nsub) 0) (window (i / nsub) 1) (window (i / nsub) 2) ((ygrid i + ygrid (i + 1)) / 2) ((ygrid i - ygrid (i + 1)) / 2) ≤ mix (cos t) ^ 2 * (1 - cos t ^ 2)
    exact mixlow_le F _ w (abs_le.2 ⟨by linarith, by linarith⟩) (sub_nonneg.2 (cos_sq_le_one t))
  have T : ∫ y in (-1 : ℝ)..1, φ y * mix y ≤ A := by
    rw [intervalIntegral.integral_of_le (by norm_num), ← H.2]
    --> ⊢ ∫ (x : ℝ) in Set.Ioc (-1) 1, φ x * mix x ∂volume ≤ ∫ (x : ℝ), (fun y => φ y * mix y) x
    exact setIntegral_le_integral H.1 (ae_of_all _ fun y => mul_nonneg (r y).1 (mix_nonneg F y))
  have g0 : G 0 = -∫ y in (-1 : ℝ)..1, φ y * mix y := by simp [G]
  have g1 : G π = 1 - ∫ t, φ (cos t) ∂ph := by simp [G, ph_int, sub_div]
  unfold tv
  --> ⊢ ∫ (t : ℝ), φ (cos t) ∂ph ≤ A + (1 - ∑ i ∈ range nyc, cover i * (arcsin (ygrid i) - arcsin (ygrid (i + 1))))
  linarith [mono le_rfl (arccos_nonneg (ygrid 0)) (arccos_le_pi _), mono (arccos_nonneg (ygrid nyc)) (arccos_le_pi _) le_rfl]

lemma amp_eq : amplitude = amp := by norm_num [amplitude, amp]
lemma charge_eq : charge = Zc := by norm_num [charge, Zc]
/-- A Gaussian along the axis, averaged over the nucleus's position, and its approximation. -/
def prof (a z : ℝ) : ℝ := ∫ t, ga a (amp * cos t) z ∂ph
def profm (a z : ℝ) : ℝ := ∑ j ∈ range nmix, prc a j * ev (pra a j) (amp * mixy j) z
lemma prof_bd {a : ℝ} (h : 0 ≤ a) : Bd (prof a) :=
  Bd.avg (μ := ph) (f := fun y : ℝ × ℝ => ga a (amp * cos y.1) y.2) (((ga_bd h 0).comp (g := fun y : ℝ × ℝ => y.2 - amp * cos y.1) (by fun_prop)).of_eq fun y => by simp [ga])
lemma prof_nonneg (a z : ℝ) : 0 ≤ prof a z := integral_nonneg fun _ => (ga_pos ..).le
lemma pra_pos (F : Facts) {a : ℝ} (h : 0 < a) {j : ℕ} (hj : j ∈ range nmix) : 0 < pra a j := by
  have := (F.mix_.1 j (mem_range.1 hj)).1; unfold pra; /-> this : 0 < mixp j  ⊢ 0 < mixp j * a / (mixp j + a * amp ^ 2) -/ positivity
lemma prof_near (F : Facts) {a : ℝ} (h : 0 < a) (z : ℝ) : |prof a z - profm a z| ≤ tv := by
  have one {p : ℝ} (p0 : 0 < p) (m : ℝ) : HI volume (fun y => ga a (amp * y) z * ga p m y) (ga (p * a / (p + a * amp ^ 2)) (amp * m) z * √(π / (p + a * amp ^ 2))) := by
    have q : 0 < p + a * amp ^ 2 := by positivity
    refine ((ga_hi q ((p * m + a * amp * z) / (p + a * amp ^ 2))).smul _).of_eq (fun y => ?_) rfl
    --> y : ℝ
    --> ⊢ … * ga (p + a * amp ^ 2) ((p * m + a * amp * z) / (p + a * amp ^ 2)) y = ga a (amp * y) z * ga p m y
    simp only [ga, ← exp_add]; congr 1; field_simp; /-> ⊢ -(p * a * (z - amp * m) ^ 2) + -((p + a * amp ^ 2) * y - (p * m + a * amp * z)) ^ 2 = (p + a * amp ^ 2) * (-(a * (z - amp * y) ^ 2) + -(p * (y - m) ^ 2)) -/ ring
  have p (j) (hj : j ∈ range nmix) := (F.mix_.1 j (mem_range.1 hj)).1
  --> p : ∀ j ∈ range nmix, 0 < mixp j
  have H : HI volume (fun y => ga a (amp * y) z * mix y) (profm a z) :=
    (HI.sum _ fun j hj => ((one (p j hj) (mixy j)).add (one (p j hj) (-mixy j))).smul (mixd j)).of_eq
      (fun y => by simp only [mix, mul_sum, ev]; congr! 1; ring) (by simp only [profm, prc, pra, ev, mul_neg]; congr! 1; /-> x✝ : ℕ;  a✝ : x✝ ∈ range nmix  ⊢ mixd x✝ * (ga (mixp x✝ * a / (mixp x✝ + a * amp ^ 2)) (amp * mixy x✝) z * √(π / (mixp x✝ + a * amp ^ 2)) + ga (mixp x✝ * a / (mixp x✝ + a * amp ^ 2)) (-(amp * mixy x✝)) z * √(π / (mixp x✝ + a * amp ^ 2))) = mixd x✝ * √(π / (mixp x✝ + a * amp ^ 2)) * (ga (mixp x✝ * a / (mixp x✝ + a * amp ^ 2)) (amp * mixy x✝) z + ga (mixp x✝ * a / (mixp x✝ + a * amp ^ 2)) (-(amp * mixy x✝)) z) -/ ring)
  have M : HI volume mix (∑ j ∈ range nmix, mixd j * (2 * √(π / mixp j))) :=
    HI.sum _ fun j hj => (((ga_hi (p j hj) _).add (ga_hi (p j hj) _)).of_eq (fun _ => rfl) (two_mul _).symm).smul _
  have c : Continuous fun y => ga a (amp * y) z := by unfold ga; /-> ⊢ Continuous fun y => rexp (-a * (z - amp * y) ^ 2) -/ fun_prop
  have u := mix_tv F c (fun y => ⟨(ga_pos ..).le, ga_le h.le ..⟩) H
  --> u : ∫ (t : ℝ), ga a (amp * cos t) z ∂ph ≤ profm a z + tv
  have l := mix_tv F (φ := fun y => 1 - ga a (amp * y) z) (by fun_prop) (fun y => ⟨sub_nonneg.2 (ga_le h.le ..), sub_le_self _ (ga_pos ..).le⟩)
    ((M.sub H).of_eq (fun y => by ring) rfl)
  --> l : ∫ (t : ℝ), 1 - ga a (amp * cos t) z ∂ph ≤ ∑ j ∈ range nmix, mixd j * (2 * √(π / mixp j)) - profm a z + tv
  have b : Bd fun t => ga a (amp * cos t) z := ((ga_bd h.le z).comp (g := fun t => amp * cos t) (by fun_prop)).of_eq fun t => ga_comm ..
  rw [((hi_const ph 1).sub b.prob).2] at l
  --> l : 1 - ∫ (x : ℝ), ga a (amp * cos x) z ∂ph ≤ ∑ j ∈ range nmix, mixd j * (2 * √(π / mixp j)) - profm a z + tv
  rw [abs_le, prof]; /-> ⊢ -tv ≤ ∫ (t : ℝ), ga a (amp * cos t) z ∂ph - profm a z ∧ ∫ (t : ℝ), ga a (amp * cos t) z ∂ph - profm a z ≤ tv -/ constructor <;> linarith [F.mix_.2]

end KH
end
/-! Lower bounds on one-electron operators, by a cover of Gaussians and their Poincaré inequalities. -/
noncomputable section
namespace KH
open MeasureTheory Real Finset Numerics

def lin (θ : ℝ) (i j : ℕ) (f : ℕ → ℝ) : ℝ := (1 - θ) * f i + θ * f j
section
variable (θ : ℝ) (i j : ℕ) (f : ℕ → ℝ) (c : ℝ)
lemma lin_sum (s : Finset ℕ) (g : ℕ → ℕ → ℝ) : lin θ i j (fun k => ∑ u ∈ s, g k u) = ∑ u ∈ s, lin θ i j fun k => g k u := by simp [lin, mul_sum, sum_add_distrib]
lemma lin_l : lin θ i j (fun k => c * f k) = c * lin θ i j f := by unfold lin; /-> ⊢ (1 - θ) * (fun k => c * f k) i + θ * (fun k => c * f k) j = c * ((1 - θ) * f i + θ * f j) -/ ring
lemma lin_r : lin θ i j (fun k => f k * c) = lin θ i j f * c := by unfold lin; /-> ⊢ (1 - θ) * (fun k => f k * c) i + θ * (fun k => f k * c) j = ((1 - θ) * f i + θ * f j) * c -/ ring
lemma lin_add (g : ℕ → ℝ) : lin θ i j (fun k => f k + g k) = lin θ i j f + lin θ i j g := by unfold lin; /-> ⊢ (1 - θ) * (fun k => f k + g k) i + θ * (fun k => f k + g k) j = (1 - θ) * f i + θ * f j + ((1 - θ) * g i + θ * g j) -/ ring
lemma lin_const : lin θ i j (fun _ => c) = c := by unfold lin; /-> ⊢ (1 - θ) * (fun x => c) i + θ * (fun x => c) j = c -/ ring
end

structure Near (o d : ℕ) (x θ : ℝ) (i j : ℕ) : Prop where
  mono : ∀ f g : ℕ → ℝ, (∀ k < oc o d + 1, (k < oc o d → x ≤ gx o d (k + 1)) → f k ≤ g k) → lin θ i j f ≤ lin θ i j g
  up : ∀ a m, 0 < a → ga a m x ≤ lin θ i j fun k => above o d a m k
  lo : ∀ a m, 0 < a → lin θ i j (fun k => below o d a m k) ≤ ga a m x

lemma exists_near (F : Facts) {o d : ℕ} (ho : o < 2) (hd : d < 2) {x : ℝ} (x0 : 0 ≤ x) : ∃ θ i j, Near o d x θ i j := by
  obtain ⟨z, inc⟩ := (F.list_ o ho).2.2.2.1 d hd
  --> z : gn o d 0 = 0;  inc : ∀ i < oc o d, gx o d (i + 1) ≤ gx o d (i + 2)
  rcases le_or_gt (gx o d (oc o d)) x with l | l
  --> l : gx o d (oc o d) ≤ x
  · refine ⟨0, oc o d, oc o d, fun f g h => by simpa [lin] using h _ (by simp) (by simp), fun a m a0 => ?_, fun a m _ => by simp [lin, below, (ga_pos ..).le]⟩
    --> a m : ℝ;  a0 : 0 < a  ⊢ ga a m x ≤ lin 0 (oc o d) (oc o d) fun k => above o d a m k
    simp only [lin, above, lt_irrefl, if_false, sub_zero, one_mul, zero_mul, add_zero, ga, exp_le_exp]
    --> ⊢ -a * (x - m) ^ 2 ≤ -a * max (gx o d (oc o d) - m) 0 ^ 2 + a * max ((gx o d (oc o d + 1) - gx o d (oc o d)) ^ 2) ((gx o d (oc o d) - gx o d (oc o d - 1)) ^ 2) / 4
    refine le_add_of_le_of_nonneg (mul_le_mul_of_nonpos_left ?_ (by linarith)) (by positivity)
    --> ⊢ max (gx o d (oc o d) - m) 0 ^ 2 ≤ (x - m) ^ 2
    rcases max_cases (gx o d (oc o d) - m) 0 with ⟨e, _⟩ | ⟨e, _⟩ <;> rw [e] <;> nlinarith [sq_nonneg (x - m)]
  --> l : x < gx o d (oc o d)
  obtain ⟨i, hi, a, b⟩ := find_cell (gx o d) (by simpa [gx, z]) _ l
  --> i : ℕ;  hi : i < oc o d;  a : gx o d i ≤ x;  b : x < gx o d (i + 1)
  obtain ⟨θ, t0, t1, e⟩ : ∃ θ, 0 ≤ θ ∧ 0 ≤ 1 - θ ∧ x = (1 - θ) * gx o d i + θ * gx o d (i + 1) := by
    obtain ⟨s, t, s0, t0, e, k⟩ := (Convex.mem_Icc (a.trans b.le)).1 ⟨a, b.le⟩
    --> s t : ℝ;  s0 : 0 ≤ s;  t0 : 0 ≤ t;  e : s + t = 1;  k : s * gx o d i + t * gx o d (i + 1) = x
    exact ⟨t, t0, by linarith, by rw [← k, ← e]; /-> ⊢ s * gx o d i + t * gx o d (i + 1) = (s + t - t) * gx o d i + t * gx o d (i + 1) -/ ring⟩
  refine ⟨θ, i, i + 1, fun f g h => ?_, fun a m a0 => ?_, fun a m a0 => ?_⟩
  --> f g : ℕ → ℝ;  h : ∀ k < oc o d + 1, (k < oc o d → x ≤ gx o d (k + 1)) → f k ≤ g k
  --> ⊢ lin θ i (i + 1) f ≤ lin θ i (i + 1) g
  · exact add_le_add (mul_le_mul_of_nonneg_left (h _ (by omega) fun _ => b.le) t1) (mul_le_mul_of_nonneg_left (h _ (by omega) fun _ => b.le.trans (inc i hi)) t0)
  --> a m : ℝ;  a0 : 0 < a  ⊢ ga a m x ≤ lin θ i (i + 1) fun k => above o d a m k
  · refine le_trans (exp_le_exp.2 ?_) (convexOn_exp.2 trivial trivial t1 t0 (by ring))
    --> ⊢ -a * (x - m) ^ 2 ≤ (1 - θ) • (-a * (if i < oc o d then gx o d i - m else max (gx o d i - m) 0) ^ 2 + a * max ((gx o d (i + 1) - gx o d i) ^ 2) ((gx o d i - gx o d (i - 1)) ^ 2) / 4) + θ • (-a * (if i + 1 < oc o d then gx o d (i + 1) - m else max (gx o d (i + 1) - m) 0) ^ 2 + a * max ((gx o d (i + 1 + 1) - gx o d (i + 1)) ^ 2) ((gx o d (i + 1) - gx o d (i + 1 - 1)) ^ 2) / 4)
    have s : (if i + 1 < oc o d then gx o d (i + 1) - m else max (gx o d (i + 1) - m) 0) ^ 2 ≤ (gx o d (i + 1) - m) ^ 2 := by
      split_ifs; rfl; /-> h✝ : ¬i + 1 < oc o d  ⊢ max (gx o d (i + 1) - m) 0 ^ 2 ≤ (gx o d (i + 1) - m) ^ 2 -/ rcases max_choice (gx o d (i + 1) - m) 0 with e | e <;> simp [e, sq_nonneg]
    simp only [smul_eq_mul, if_pos hi, Nat.add_sub_cancel, e]
    --> ⊢ -a * ((1 - θ) * gx o d i + θ * gx o d (i + 1) - m) ^ 2 ≤ (1 - θ) * (-a * (gx o d i - m) ^ 2 + …) + θ * (… + a * max … ((gx o d (i + 1) - gx o d i) ^ 2) / 4)
    linarith [mul_le_mul_of_nonneg_left s (mul_nonneg t0 a0.le), mul_nonneg a0.le (sq_nonneg ((2 * θ - 1) * (gx o d (i + 1) - gx o d i))),
      mul_le_mul_of_nonneg_left (le_max_left ((gx o d (i + 1) - gx o d i) ^ 2) ((gx o d i - gx o d (i - 1)) ^ 2)) (mul_nonneg t1 a0.le),
      mul_le_mul_of_nonneg_left (le_max_right ((gx o d (i + 1 + 1) - gx o d (i + 1)) ^ 2) ((gx o d (i + 1) - gx o d i) ^ 2)) (mul_nonneg t0 a0.le)]
  --> a m : ℝ;  a0 : 0 < a  ⊢ (lin θ i (i + 1) fun k => below o d a m k) ≤ ga a m x
  · set p := -a * (gx o d i - m) ^ 2; set q := -a * (gx o d (i + 1) - m) ^ 2
    have h1 : below o d a m i ≤ tangent p q := by rw [below, if_pos hi]; /-> ⊢ min (tangent (-a * (gx o d i - m) ^ 2) (-a * (gx o d (i + 1) - m) ^ 2)) (tangent (-a * (gx o d i - m) ^ 2) (-a * (gx o d (i - 1) - m) ^ 2)) ≤ tangent p q -/ exact min_le_left _ _
    have h2 : below o d a m (i + 1) ≤ tangent q p := by
      rw [below]; split_ifs; exact min_le_right _ _; /-> h✝ : ¬i + 1 < oc o d  ⊢ 0 ≤ tangent q p -/ exact mul_nonneg (exp_pos _).le (by grind)
    refine (add_le_add (mul_le_mul_of_nonneg_left h1 t1) (mul_le_mul_of_nonneg_left h2 t0)).trans (le_trans (b := exp ((1 - θ) * p + θ * q)) ?_ (exp_le_exp.2 ?_))
    --> ⊢ (1 - θ) * tangent p q + θ * tangent q p ≤ rexp ((1 - θ) * p + θ * q)
    · rw [tangent, tangent, add_comm q p, min_comm q p]; generalize min ((p + q) / 2) _ = c
      --> c : ℝ  ⊢ (1 - θ) * (rexp c * (p - c + 1)) + θ * (rexp c * (q - c + 1)) ≤ rexp ((1 - θ) * p + θ * q)
      have := mul_le_mul_of_nonneg_right (add_one_le_exp ((1 - θ) * p + θ * q - c)) (exp_pos c).le
      --> this : ((1 - θ) * p + θ * q - c + 1) * rexp c ≤ rexp ((1 - θ) * p + θ * q - c) * rexp c
      rw [← exp_add, sub_add_cancel] at this; /-> this : ((1 - θ) * p + θ * q - c + 1) * rexp c ≤ rexp ((1 - θ) * p + θ * q) -/ linarith
    --> ⊢ (1 - θ) * p + θ * q ≤ -a * (x - m) ^ 2
    · simp only [p, q, e]; /-> ⊢ (1 - θ) * (-a * (gx o d i - m) ^ 2) + θ * (-a * (gx o d (i + 1) - m) ^ 2) ≤ -a * ((1 - θ) * gx o d i + θ * gx o d (i + 1) - m) ^ 2 -/ linarith [mul_nonneg (mul_nonneg (mul_nonneg t0 t1) a0.le) (sq_nonneg (gx o d (i + 1) - gx o d i))]

def vup (x : P) : ℝ := ∑ u ∈ range (xn 2), Zc * xc 5 u * ga (xa 2 u) 0 x.1 * ga (xa 2 u) 0 x.2.1 * prof (xa 2 u) x.2.2
def cov3 (o e : ℕ) (x : P) : ℝ := ∑ j ∈ range (ng o), gw o e j * ev (gA o j 0) (gM o j 0) x.1 * ev (gA o j 1) (gM o j 1) x.2.1 * ev (gA o j 2) (gM o j 2) x.2.2
lemma scc_nonneg (F : Facts) {k : ℕ} (h : k ∈ range (scn 1)) : 0 ≤ scc 1 k ∧ 0 < sca 1 k :=
  ⟨mul_nonneg (neg_nonneg.2 (F.gap_.2.2.2.2.2.2.2.2.2 k (mem_range.1 h))) (exp_pos _).le, (F.sums_ 6 (by simp)).1 k (mem_range.1 h)⟩
lemma screen_nonneg (F : Facts) (s : ℝ) : 0 ≤ screen 1 s := sum_nonneg fun _ h => mul_nonneg (scc_nonneg F h).1 (exp_pos _).le
lemma screen_anti (F : Facts) {s t : ℝ} (l : s ≤ t) : screen 1 t ≤ screen 1 s :=
  sum_le_sum fun _ h => mul_le_mul_of_nonneg_left (exp_le_exp.2 (by nlinarith [(scc_nonneg F h).2])) (scc_nonneg F h).1
lemma ucore_nonneg (F : Facts) (s : ℝ) : 0 ≤ ucore s := sum_nonneg fun k h => by obtain ⟨a, b⟩ := F.gap_.2.2.2.2.1 k (mem_range.1 h); /-> a : 0 < corer k;  b : 0 ≤ corew k  ⊢ 0 ≤ corew k / (max (√s) (corer k) + corer k) -/ positivity
lemma ucore_anti (F : Facts) {s t : ℝ} (l : s ≤ t) : ucore t ≤ ucore s := sum_le_sum fun k h => by obtain ⟨a, b⟩ := F.gap_.2.2.2.2.1 k (mem_range.1 h); /-> a : 0 < corer k;  b : 0 ≤ corew k  ⊢ corew k / (max (√t) (corer k) + corer k) ≤ corew k / (max (√s) (corer k) + corer k) -/ gcongr
lemma mul3_le {w a b c x y z : ℝ} (w0 : 0 ≤ w) (h1 : 0 ≤ a ∧ a ≤ x) (h2 : 0 ≤ b ∧ b ≤ y) (h3 : 0 ≤ c ∧ c ≤ z) : w * a * b * c ≤ w * x * y * z := by
  obtain ⟨a0, a1⟩ := h1; obtain ⟨b0, b1⟩ := h2; obtain ⟨c0, c1⟩ := h3
  --> a0 : 0 ≤ a;  a1 : a ≤ x;  b0 : 0 ≤ b;  b1 : b ≤ y;  c0 : 0 ≤ c;  c1 : c ≤ z
  have := a0.trans a1; have := b0.trans b1; /-> this✝ : 0 ≤ x;  this : 0 ≤ y -/ gcongr

lemma column_ok (F : Facts) {o i j k : ℕ} (ho : o < 2) (hi : i < oc o 0 + 1) (hj : j < oc o 0 + 1) (hk : k < oc o 1 + 1) :
    ∑ u ∈ range (xn 2), Zc * xc 5 u * vnodex o i u * vnodex o j u * vnodez o k u + (level o + ow o 2 + ow o 3) ≤
      ∑ t ∈ range (oc o 3), plane o i j 0 t * node o 0 1 k t +
        (if i < oc o 0 ∧ j < oc o 0 ∧ k < oc o 1 then repelbin o ((gn o 0 (i + 1) ^ 2 + gn o 0 (j + 1) ^ 2 + gn o 1 (k + 1) ^ 2) / oc o 5) else 0) +
        ∑ u ∈ range (scn 1), o * (1 - share) * scc 1 u * unode o 0 i u * unode o 0 j u * unode o 1 k u ∧
      ∑ t ∈ range (oc o 3), plane o i j 1 t * node o 1 1 k t ≤ ow o 1 := by
  have W {e} (he : e < 2) (c d m : ℕ → ℝ) (h : d = c ∨ d = m) : |∑ t ∈ range (oc o 3), d t * node o e 1 k t - ∑ q ∈ range (wn o k), c (wl o k q) * node o e 1 k (wl o k q)| ≤
      ∑ t ∈ range (oc o 3), (|c t| * ow o 5 + |m t - c t| * 1000) := by
    have : ∑ q ∈ range (wn o k), c (wl o k q) * node o e 1 k (wl o k q) = ∑ t ∈ range (oc o 3), c t * ∑ q ∈ range (wn o k), if wl o k q = t then node o e 1 k t else 0 := by
      simp only [mul_sum]; rw [sum_comm]; /-> ⊢ … = ∑ y ∈ range (wn o k), ∑ x ∈ range (oc o 3), c x * if wl o k y = x then node o e 1 k x else 0 -/ exact sum_congr rfl fun q hq => by simp [F.windows_ o ho k hk q (mem_range.1 hq)]
    rw [this, ← sum_sub_distrib]; refine (abs_sum_le_sum_abs _ _).trans (sum_le_sum fun t ht => ?_)
    --> t : ℕ;  ht : t ∈ range (oc o 3)
    --> ⊢ |d t * node o e 1 k t - c t * ∑ q ∈ range (wn o k), if wl o k q = t then node o e 1 k t else 0| ≤ |c t| * ow o 5 + |m t - c t| * 1000
    obtain ⟨a, b⟩ := F.sparse_ o ho e he k hk t (mem_range.1 ht)
    --> a : |node o e 1 k t - ∑ q ∈ range (wn o k), if wl o k q = t then node o e 1 k t else 0| ≤ ow o 5
    --> b : |node o e 1 k t| ≤ 1000
    refine (abs_sub_le _ (c t * node o e 1 k t) _).trans ?_
    --> ⊢ |d t * node o e 1 k t - c t * node o e 1 k t| + |c t * node o e 1 k t - …| ≤ |c t| * ow o 5 + |m t - c t| * 1000
    rw [← sub_mul, ← mul_sub, abs_mul, abs_mul, add_comm]
    --> ⊢ |c t| * |node o e 1 k t - …| + |d t - c t| * |node o e 1 k t| ≤ |c t| * ow o 5 + |m t - c t| * 1000
    exact add_le_add (mul_le_mul_of_nonneg_left a (abs_nonneg _)) (mul_le_mul (by rcases h with rfl | rfl <;> simp) b (abs_nonneg _) (abs_nonneg _))
  have G {i j} (hi : i < oc o 0 + 1) (l : j < i + 1) :=
    not_not.1 fun h => one_ne_zero ((if_neg h).symm.trans (sum_eq_zero_iff.1 (F.grid_ o ho i hi j l) k (mem_range.2 hk)))
  rcases le_total j i with l | l
  --> l : j ≤ i
  · obtain ⟨a, b⟩ := G hi (Nat.lt_succ_of_le l)
    --> b : ∑ q ∈ range (wn o k), (fun e t => plane o i j e t) 1 (wl o k q) * node o 1 1 k (wl o k q) + (fun e => ∑ t ∈ range (oc o 3), (|(fun e t => plane o i j e t) e t| * ow o 5 + |plane o j i e t - (fun e t => plane o i j e t) e t| * 1000)) 1 ≤ ow o 1
    have w {e} (he : e < 2) := abs_le.1 (W he (plane o i j e) _ (plane o j i e) (.inl rfl))
    exact ⟨by linarith [(w two_pos).1], by linarith [(w one_lt_two).2]⟩
  --> l : i ≤ j
  · obtain ⟨a, b⟩ := G hj (Nat.lt_succ_of_le l)
    --> b : ∑ q ∈ range (wn o k), (fun e t => plane o j i e t) 1 (wl o k q) * node o 1 1 k (wl o k q) + (fun e => ∑ t ∈ range (oc o 3), (|(fun e t => plane o j i e t) e t| * ow o 5 + |plane o i j e t - (fun e t => plane o j i e t) e t| * 1000)) 1 ≤ ow o 1
    have w {e} (he : e < 2) := abs_le.1 (W he (plane o j i e) _ (plane o i j e) (.inr rfl))
    simp only [mul_right_comm _ (vnodex o i _) (vnodex o j _), mul_right_comm _ (unode o 0 i _) (unode o 0 j _), add_comm (gn o 0 (i + 1) ^ 2) (gn o 0 (j + 1) ^ 2), and_left_comm (a := i < oc o 0) (b := j < oc o 0)]
    --> ⊢ ∑ x ∈ range (xn 2), Zc * xc 5 x * vnodex o j x * vnodex o i x * vnodez o k x + (level o + ow o 2 + ow o 3) ≤ (… + if j < oc o 0 ∧ i < oc o 0 ∧ k < oc o 1 then repelbin o ((gn o 0 (j + 1) ^ 2 + gn o 0 (i + 1) ^ 2 + gn o 1 (k + 1) ^ 2) / oc o 5) else 0) + ∑ x ∈ range (scn 1), ↑o * (1 - share) * scc 1 x * unode o 0 j x * unode o 0 i x * unode o 1 k x ∧ …
    exact ⟨by linarith [(w two_pos).1], by linarith [(w one_lt_two).2]⟩

lemma cover_ok (F : Facts) {o : ℕ} (ho : o < 2) (p : P) :
    vup p + (level o + ow o 2 + ow o 3) ≤ cov3 o 0 p + repel o (ns p) ∧ cov3 o 1 p ≤ ow o 1 := by
  suffices ∀ x y z : ℝ, 0 ≤ x → 0 ≤ y → 0 ≤ z →
      vup (x, y, z) + (level o + ow o 2 + ow o 3) ≤ cov3 o 0 (x, y, z) + repel o (ns (x, y, z)) ∧ cov3 o 1 (x, y, z) ≤ ow o 1 by
    --> this : ∀ (x y z : ℝ), 0 ≤ x → 0 ≤ y → 0 ≤ z → vup (x, y, z) + (level o + ow o 2 + ow o 3) ≤ cov3 o 0 (x, y, z) + repel o (ns (x, y, z)) ∧ cov3 o 1 (x, y, z) ≤ ow o 1
    have e1 (a m x : ℝ) : ev a m |x| = ev a m x := by rcases abs_choice x with e | e <;> simp [e, ev_neg]
    have e2 (a x : ℝ) : prof a |x| = prof a x := by
      rcases abs_choice x with e | e <;> rw [e]
      --> e : |x| = -x  ⊢ prof a (-x) = prof a x
      simpa [prof, ga_neg] using ph_neg fun c => ga a (amp * c) x
    simpa only [vup, cov3, ns, e1, e2, ga, sub_zero, sq_abs] using this _ _ _ (abs_nonneg p.1) (abs_nonneg p.2.1) (abs_nonneg p.2.2)
  intro x y z x0 y0 z0
  --> x y z : ℝ;  x0 : 0 ≤ x;  y0 : 0 ≤ y;  z0 : 0 ≤ z
  obtain ⟨s0, s1, gp, _⟩ := F.list_ o ho
  --> s0 : st o 0 = 0
  --> s1 : ∀ t < oc o 3, st o t ≤ st o (t + 1) ∧ ∀ q < st o (t + 1) - st o t, ty o (st o t + q) 2 = t
  --> gp : ∀ j < ng o, 0 < gc o j ∧ ∀ d < 3, 0 < gA o j d
  --> right✝ : (∀ d < 2, gn o d 0 = 0 ∧ ∀ i < oc o d, gx o d (i + 1) ≤ gx o d (i + 2)) ∧ 0 ≤ ow o 0 ∧ ow o 1 ≤ kinc ∧ 0 < ow o 2 ∧ 0 < ow o 3 ∧ 0 < oc o 4 ∧ ht o 0 = 0 ∧ (∀ k < oc o 4, 0 ≤ ht o k) ∧ 0 < oc o 5
  obtain ⟨Z0, _, h0, h1, R0, _, _, _, c5, _⟩ := F.gap_
  --> Z0 : 0 ≤ Zc;  left✝³ : 0 < theta;  h0 : 0 ≤ share;  h1 : share ≤ 1
  --> R0 : ∀ k < np 13, 0 < corer k ∧ 0 ≤ corew k;  left✝² : 0 < spread;  left✝¹ : eta 6 0 = 0
  --> left✝ : eta 6 1 = 0;  c5 : ∀ k < xn 2, 0 ≤ xc 5 k;  right✝ : ∀ k < xn 3, xc 6 k ≤ 0
  have h1 := sub_nonneg.2 h1
  --> h1 : 0 ≤ 1 - share
  have srt (f g : ℕ → ℝ) : ∀ n ≤ oc o 3, ∑ t ∈ range n, (∑ q ∈ range (st o (t + 1) - st o t), f (st o t + q)) * g t = ∑ j ∈ range (st o n), f j * g (ty o j 2) := by
    intro n; induction n with
    --> ⊢ 0 ≤ oc o 3 → ∑ t ∈ range 0, … = ∑ j ∈ range (st o 0), f j * g (ty o j 2)
    | zero => simp [s0]
    | succ n ih =>
      --> n : ℕ
      --> ih : n ≤ oc o 3 → ∑ t ∈ range n, (∑ q ∈ range (st o (t + 1) - st o t), f (st o t + q)) * g t = ∑ j ∈ range (st o n), f j * g (ty o j 2)
      --> ⊢ n + 1 ≤ oc o 3 → ∑ t ∈ range (n + 1), … = ∑ j ∈ range (st o (n + 1)), f j * g (ty o j 2)
      intro h; obtain ⟨a, b⟩ := s1 n h
      --> h : n + 1 ≤ oc o 3;  a : st o n ≤ st o (n + 1)
      --> b : ∀ q < st o (n + 1) - st o n, ty o (st o n + q) 2 = n
      rw [sum_range_succ, ih (by omega), ← sum_range_add_sum_Ico _ a, sum_Ico_eq_sum_range, sum_mul]
      --> ⊢ ∑ j ∈ range (st o n), f j * g (ty o j 2) + ∑ i ∈ range (st o (n + 1) - st o n), f (st o n + i) * g n = ∑ k ∈ range (st o n), f k * g (ty o k 2) + ∑ k ∈ range (st o (n + 1) - st o n), f (st o n + k) * g (ty o (st o n + k) 2)
      exact congrArg _ (sum_congr rfl fun q hq => by rw [b q (mem_range.1 hq)])
  have V (i) (hi : i < oc o 0 + 1) (a : i < oc o 0 → x ≤ gx o 0 (i + 1)) (j) (hj : j < oc o 0 + 1) (b : j < oc o 0 → y ≤ gx o 0 (j + 1))
      (k) (hk : k < oc o 1 + 1) (c : k < oc o 1 → z ≤ gx o 1 (k + 1)) :
      ∑ u ∈ range (xn 2), Zc * xc 5 u * vnodex o i u * vnodex o j u * vnodez o k u + (level o + ow o 2 + ow o 3) ≤
        ∑ g ∈ range (ng o), gw o 0 g * node o 0 0 i (ty o g 0) * node o 0 0 j (ty o g 1) * node o 0 1 k (ty o g 2) + share * ucore (ns (x, y, z)) +
        ∑ u ∈ range (scn 1), o * (1 - share) * scc 1 u * unode o 0 i u * unode o 0 j u * unode o 1 k u ∧
        ∑ g ∈ range (ng o), gw o 1 g * node o 1 0 i (ty o g 0) * node o 1 0 j (ty o g 1) * node o 1 1 k (ty o g 2) ≤ ow o 1 := by
    have := column_ok F ho hi hj hk
    simp only [ng, ← srt _ _ _ le_rfl]
    --> ⊢ … ≤ ∑ t ∈ range (oc o 3), (∑ q ∈ range (st o (t + 1) - st o t), gw o 0 (st o t + q) * node o 0 0 i (ty o (st o t + q) 0) * node o 0 0 j (ty o (st o t + q) 1)) * node o 0 1 k t + share * ucore (ns (x, y, z)) + … ∧ ∑ t ∈ range (oc o 3), (∑ q ∈ range (st o (t + 1) - st o t), gw o 1 (st o t + q) * node o 1 0 i (ty o (st o t + q) 0) * node o 1 0 j (ty o (st o t + q) 1)) * node o 1 1 k t ≤ ow o 1
    refine ⟨this.1.trans (add_le_add_three le_rfl ?_ le_rfl), this.2⟩
    --> ⊢ (if i < oc o 0 ∧ j < oc o 0 ∧ k < oc o 1 then repelbin o ((gn o 0 (i + 1) ^ 2 + gn o 0 (j + 1) ^ 2 + gn o 1 (k + 1) ^ 2) / oc o 5) else 0) ≤ share * ucore (ns (x, y, z))
    split_ifs with h
    --> h : i < oc o 0 ∧ j < oc o 0 ∧ k < oc o 1  ⊢ … ≤ share * ucore (ns (x, y, z))
    · have l : ns (x, y, z) ≤ (oc o 5 * ((gn o 0 (i + 1) ^ 2 + gn o 0 (j + 1) ^ 2 + gn o 1 (k + 1) ^ 2) / oc o 5 + 1) : ℕ) * ow o 4 ^ 2 := by
        refine le_trans ?_ (mul_le_mul_of_nonneg_right (Nat.cast_le.2 (Nat.lt_mul_div_succ _ (F.list_ o ho).2.2.2.2.2.2.2.2.2.2.2).le) (sq_nonneg _))
        --> ⊢ ns (x, y, z) ≤ ↑(gn o 0 (i + 1) ^ 2 + gn o 0 (j + 1) ^ 2 + gn o 1 (k + 1) ^ 2) * ow o 4 ^ 2
        refine (add_le_add_three (pow_le_pow_left₀ x0 (a h.1) 2) (pow_le_pow_left₀ y0 (b h.2.1) 2) (pow_le_pow_left₀ z0 (c h.2.2) 2)).trans_eq ?_
        --> ⊢ gx o 0 (i + 1) ^ 2 + gx o 0 (j + 1) ^ 2 + gx o 1 (k + 1) ^ 2 = …
        unfold gx; push_cast; /-> ⊢ (↑(gn o 0 (i + 1)) * ow o 4) ^ 2 + (↑(gn o 0 (j + 1)) * ow o 4) ^ 2 + (↑(gn o 1 (k + 1)) * ow o 4) ^ 2 = (↑(gn o 0 (i + 1)) ^ 2 + ↑(gn o 0 (j + 1)) ^ 2 + ↑(gn o 1 (k + 1)) ^ 2) * ow o 4 ^ 2 -/ ring
      exact mul_le_mul_of_nonneg_left (ucore_anti F l) h0
    --> h : ¬(i < oc o 0 ∧ j < oc o 0 ∧ k < oc o 1)  ⊢ 0 ≤ share * ucore (ns (x, y, z))
    · exact mul_nonneg h0 (ucore_nonneg F _)
  obtain ⟨t1, i1, j1, n1⟩ := exists_near F ho (d := 0) (by simp) x0
  --> t1 : ℝ;  i1 j1 : ℕ;  n1 : Near o 0 x t1 i1 j1
  obtain ⟨t2, i2, j2, n2⟩ := exists_near F ho (d := 0) (by simp) y0
  --> t2 : ℝ;  i2 j2 : ℕ;  n2 : Near o 0 y t2 i2 j2
  obtain ⟨t3, i3, j3, n3⟩ := exists_near F ho (d := 1) (by simp) z0
  --> t3 : ℝ;  i3 j3 : ℕ;  n3 : Near o 1 z t3 i3 j3
  have A := n1.mono _ _ fun i hi a => n2.mono _ _ fun j hj b => n3.mono _ _ fun k hk c => (V i hi a j hj b k hk c).1
  have B := n1.mono _ _ fun i hi a => n2.mono _ _ fun j hj b => n3.mono _ _ fun k hk c => (V i hi a j hj b k hk c).2
  --> B : (lin t1 i1 j1 fun i => lin t2 i2 j2 fun j => lin t3 i3 j3 fun k => ∑ g ∈ range (ng o), gw o 1 g * node o 1 0 i (ty o g 0) * node o 1 0 j (ty o g 1) * node o 1 1 k (ty o g 2)) ≤ lin t1 i1 j1 fun i => lin t2 i2 j2 fun j => lin t3 i3 j3 fun k => ow o 1
  simp only [lin_sum, lin_l, lin_r, lin_add, lin_const] at A B
  --> B : (∑ x ∈ range (ng o), ((gw o 1 x * lin t1 i1 j1 fun k => node o 1 0 k (ty o x 0)) * lin t2 i2 j2 fun k => node o 1 0 k (ty o x 1)) * lin t3 i3 j3 fun k => node o 1 1 k (ty o x 2)) ≤ ow o 1
  have U {d x t i j} (n : Near o d x t i j) {a : ℝ} (h : 0 < a) (m : ℝ) : 0 ≤ ev a m x ∧ ev a m x ≤ lin t i j fun k => above o d a m k + above o d a (-m) k :=
    ⟨(ev_pos ..).le, by rw [lin_add]; /-> x0 : 0 ≤ x✝;  V : ∀ i < oc o 0 + 1, (i < oc o 0 → x✝ ≤ gx o 0 (i + 1)) → ∀ j < oc o 0 + 1, (j < oc o 0 → y ≤ gx o 0 (j + 1)) → ∀ k < oc o 1 + 1, (k < oc o 1 → z ≤ gx o 1 (k + 1)) → … ≤ … + share * ucore (ns (x✝, y, z)) + … ∧ …;  n1 : Near o 0 x✝ t1 i1 j1;  d : ℕ;  t : ℝ;  i j : ℕ;  n : Near o d x t i j;  a : ℝ;  h : 0 < a;  m : ℝ  ⊢ ev a m x ≤ lin t i j (above o d a m) + lin t i j (above o d a (-m)) -/ exact add_le_add (n.up _ _ h) (n.up _ _ h)⟩
  have L1 {d x t i j} (n : Near o d x t i j) {a : ℝ} (h : 0 < a) (m : ℝ) : 0 ≤ lin t i j (fun k => below o d a m k) ∧ lin t i j (fun k => below o d a m k) ≤ ga a m x := by
    have t0 (p q) : 0 ≤ tangent p q := mul_nonneg (exp_pos _).le (by clear * -; /-> p q : ℝ  ⊢ 0 ≤ p - min ((p + q) / 2) (min p q + 1) + 1 -/ grind)
    have b0 (m k) : 0 ≤ below o d a m k := by unfold below; split_ifs; /-> h✝ : k < oc o d  ⊢ 0 ≤ min (tangent (-a * (gx o d k - m) ^ 2) (-a * (gx o d (k + 1) - m) ^ 2)) (tangent (-a * (gx o d k - m) ^ 2) (-a * (gx o d (k - 1) - m) ^ 2)) -/ exacts [le_min (t0 ..) (t0 ..), le_rfl]
    exact ⟨(lin_const t i j 0).ge.trans (n.mono _ _ fun k _ _ => b0 ..), n.lo _ _ h⟩
  have L {d x t i j} (n : Near o d x t i j) {a : ℝ} (h : 0 < a) (m : ℝ) :
      0 ≤ lin t i j (fun k => below o d a m k + below o d a (-m) k) ∧ lin t i j (fun k => below o d a m k + below o d a (-m) k) ≤ ev a m x := by
    rw [lin_add]; /-> ⊢ 0 ≤ lin t i j (below o d a m) + lin t i j (below o d a (-m)) ∧ lin t i j (below o d a m) + lin t i j (below o d a (-m)) ≤ ev a m x -/ exact ⟨add_nonneg (L1 n h _).1 (L1 n h _).1, add_le_add (L1 n h _).2 (L1 n h _).2⟩
  rw [repel, ← add_assoc (cov3 ..), screen, mul_sum]
  --> ⊢ … ≤ cov3 o 0 (x, y, z) + share * ucore (ns (x, y, z)) + ∑ i ∈ range (scn 1), ↑o * (1 - share) * (scc 1 i * rexp (-sca 1 i * ns (x, y, z))) ∧ cov3 o 1 (x, y, z) ≤ ow o 1
  refine ⟨le_trans (add_le_add (sum_le_sum fun u hu => ?_) le_rfl) (A.trans (add_le_add_three (sum_le_sum fun g hg => ?_) le_rfl (sum_le_sum fun u hu => by
    --> u : ℕ;  hu : u ∈ range (scn 1)
    --> ⊢ (((↑o * (1 - share) * scc 1 u * lin t1 i1 j1 fun k => unode o 0 k u) * lin t2 i2 j2 fun k => unode o 0 k u) * lin t3 i3 j3 fun k => unode o 1 k u) ≤ ↑o * (1 - share) * (scc 1 u * rexp (-sca 1 u * ns (x, y, z)))
    obtain ⟨c, a⟩ := scc_nonneg F hu
    --> c : 0 ≤ scc 1 u;  a : 0 < sca 1 u
    exact (mul3_le (by positivity) (L1 n1 a 0) (L1 n2 a 0) (L1 n3 a 0)).trans_eq (by simp only [ga, ns, mul_add, exp_add, sub_zero]; ring)))), le_trans (sum_le_sum fun g hg => ?_) B⟩
  --> u : ℕ;  hu : u ∈ range (xn 2)
  --> ⊢ Zc * xc 5 u * ga (xa 2 u) 0 (x, y, z).1 * ga (xa 2 u) 0 (x, y, z).2.1 * prof (xa 2 u) (x, y, z).2.2 ≤ ((Zc * xc 5 u * lin t1 i1 j1 fun k => vnodex o k u) * lin t2 i2 j2 fun k => vnodex o k u) * lin t3 i3 j3 fun k => vnodez o k u
  · have p : 0 < xa 2 u := (F.sums_ 5 (by simp)).1 u (mem_range.1 hu)
    refine mul3_le (mul_nonneg Z0 (c5 u (mem_range.1 hu))) ⟨(ga_pos ..).le, n1.up _ _ p⟩ ⟨(ga_pos ..).le, n2.up _ _ p⟩ ⟨prof_nonneg .., ?_⟩
    --> ⊢ prof (xa 2 u) (x, y, z).2.2 ≤ lin t3 i3 j3 fun k => vnodez o k u
    unfold vnodez; rw [lin_add, lin_const, lin_sum]
    --> ⊢ prof (xa 2 u) (x, y, z).2.2 ≤ (∑ u_1 ∈ range nmix, lin t3 i3 j3 fun k => prc (xa 2 u) u_1 * (above o 1 (pra (xa 2 u) u_1) (amp * mixy u_1) k + above o 1 (pra (xa 2 u) u_1) (-(amp * mixy u_1)) k)) + tv
    refine (sub_le_iff_le_add'.1 (abs_le.1 (prof_near F p z)).2).trans (add_le_add (sum_le_sum fun j hj => ?_) le_rfl)
    --> j : ℕ;  hj : j ∈ range nmix
    --> ⊢ prc (xa 2 u) j * ev (pra (xa 2 u) j) (amp * mixy j) z ≤ lin t3 i3 j3 fun k => prc (xa 2 u) j * (above o 1 (pra (xa 2 u) j) (amp * mixy j) k + above o 1 (pra (xa 2 u) j) (-(amp * mixy j)) k)
    rw [lin_l]; /-> ⊢ … ≤ prc (xa 2 u) j * lin t3 i3 j3 fun k => … + … -/ exact mul_le_mul_of_nonneg_left (U n3 (pra_pos F p hj) _).2 (mul_nonneg (F.mix_.1 j (mem_range.1 hj)).2 (sqrt_nonneg _))
  --> g : ℕ;  hg : g ∈ range (ng o)
  --> ⊢ (((gw o 0 g * lin t1 i1 j1 fun k => node o 0 0 k (ty o g 0)) * lin t2 i2 j2 fun k => node o 0 0 k (ty o g 1)) * lin t3 i3 j3 fun k => node o 0 1 k (ty o g 2)) ≤ gw o 0 g * ev (gA o g 0) (gM o g 0) (x, y, z).1 * ev (gA o g 1) (gM o g 1) (x, y, z).2.1 * ev (gA o g 2) (gM o g 2) (x, y, z).2.2
  · obtain ⟨c, a⟩ := gp g (mem_range.1 hg)
    --> c : 0 < gc o g;  a : ∀ d < 3, 0 < gA o g d
    exact mul3_le c.le (L n1 (a 0 (by simp)) _) (L n2 (a 1 (by simp)) _) (L n3 (a 2 (by simp)) _)
  --> g : ℕ;  hg : g ∈ range (ng o)
  --> ⊢ gw o 1 g * ev (gA o g 0) (gM o g 0) (x, y, z).1 * ev (gA o g 1) (gM o g 1) (x, y, z).2.1 * ev (gA o g 2) (gM o g 2) (x, y, z).2.2 ≤ ((gw o 1 g * lin t1 i1 j1 fun k => node o 1 0 k (ty o g 0)) * lin t2 i2 j2 fun k => node o 1 0 k (ty o g 1)) * lin t3 i3 j3 fun k => node o 1 1 k (ty o g 2)
  · obtain ⟨c, a⟩ := gp g (mem_range.1 hg)
    --> c : 0 < gc o g;  a : ∀ d < 3, 0 < gA o g d
    have a0 := a 0 (by simp); have a1 := a 1 (by simp); have a2 := a 2 (by simp)
    --> a0 : 0 < gA o g 0;  a1 : 0 < gA o g 1;  a2 : 0 < gA o g 2
    exact mul3_le (by rw [gw, if_neg one_ne_zero]; positivity) (U n1 a0 _) (U n2 a1 _) (U n3 a2 _)

lemma g3_ov {a b : ℕ → ℝ} (ha : ∀ d < 3, 0 < a d) (hb : ∀ d < 3, 0 < b d) (m n : ℕ → ℝ) : HI volume (fun x => g3 a m x * g3 b n x)
    (ov (a 0) (m 0) (b 0) (n 0) * (ov (a 1) (m 1) (b 1) (n 1) * ov (a 2) (m 2) (b 2) (n 2))) :=
  have h (d) (k : d < 3) := ov_hi (add_pos (ha d k) (hb d k)) (m d) (n d)
  ((h 0 (by simp)).prod ((h 1 (by simp)).prod (h 2 (by simp)))).of_eq (fun x => by simp only [g3]; ring) rfl
def gk (b : Bool) (a m x : ℝ) : ℝ := if b then g2 a m x else ga a m x
def g3k (a m : ℕ → ℝ) (k : Fin 4) (x : P) : ℝ := gk (k = 0) (a 0) (m 0) x.1 * (gk (k = 1) (a 1) (m 1) x.2.1 * gk (k = 2) (a 2) (m 2) x.2.2)
lemma g3_dd {a : ℕ → ℝ} (h : ∀ d < 3, 0 < a d) (m : ℕ → ℝ) (k : Fin 3) : ∃ f', DD (ax k) (g3 a m) f' (g3k a m k.castSucc) := by
  have x := ga_dd (h 0 (by simp)) (m 0); have y := ga_dd (h 1 (by simp)) (m 1); have z := ga_dd (h 2 (by simp)) (m 2)
  --> x : DD 1 (ga (a 0) (m 0)) (fun x => -2 * a 0 * (x - m 0) * ga (a 0) (m 0) x) (g2 (a 0) (m 0))
  --> y : DD 1 (ga (a 1) (m 1)) (fun x => -2 * a 1 * (x - m 1) * ga (a 1) (m 1) x) (g2 (a 1) (m 1))
  --> z : DD 1 (ga (a 2) (m 2)) (fun x => -2 * a 2 * (x - m 2) * ga (a 2) (m 2) x) (g2 (a 2) (m 2))
  fin_cases k
  --> ⊢ ∃ f', DD (ax ((fun i => i) ⟨0, ⋯⟩)) (g3 a m) f' (g3k a m ((fun i => i) ⟨0, ⋯⟩).castSucc)
  exacts [⟨_, x.left (y.s0.prod z.s0)⟩, ⟨_, (y.left z.s0).right x.s0⟩, ⟨_, (z.right y.s0).right x.s0⟩]
lemma g3_sq {a : ℕ → ℝ} (h : ∀ d < 3, 0 < a d) (m : ℕ → ℝ) : Sq (g3 a m) := (g3_dd h m 0).choose_spec.s0
lemma gk_ov {a b : ℝ} (h : 0 < a + b) (m : ℝ) (s t : Bool) : HI volume (fun x => gk s a m x * gk t b m x)
    ((if s ∧ t then 12 * (a * b / (a + b)) ^ 2 else if s ∨ t then -2 * (a * b / (a + b)) else 1) * √(π / (a + b))) := by
  have H (p q r u : ℝ) := (((ga_mo h m 0).smul (p * r)).add ((ga_mo h m 2).smul (p * u + q * r))).add ((ga_mo h m 4).smul (q * u))
  --> H : ∀ (p q r u : ℝ), HI volume (fun x => p * r * ((x - m) ^ 0 * ga (a + b) m x) + (p * u + q * r) * ((x - m) ^ 2 * ga (a + b) m x) + q * u * ((x - m) ^ 4 * ga (a + b) m x)) (p * r * (mo (a + b) 0 * √(π / (a + b))) + (p * u + q * r) * (mo (a + b) 2 * √(π / (a + b))) + q * u * (mo (a + b) 4 * √(π / (a + b))))
  refine (H (if s then -2 * a else 1) (if s then 4 * a ^ 2 else 0) (if t then -2 * b else 1) (if t then 4 * b ^ 2 else 0)).of_eq (fun x => ?_) ?_
  --> x : ℝ
  --> ⊢ ((if s = true then -2 * a else 1) * if t = true then -2 * b else 1) * ((x - m) ^ 0 * ga (a + b) m x) + (((if s = true then -2 * a else 1) * if t = true then 4 * b ^ 2 else 0) + (if s = true then 4 * a ^ 2 else 0) * if t = true then -2 * b else 1) * ((x - m) ^ 2 * ga (a + b) m x) + ((if s = true then 4 * a ^ 2 else 0) * if t = true then 4 * b ^ 2 else 0) * ((x - m) ^ 4 * ga (a + b) m x) = gk s a m x * gk t b m x
  · cases s <;> cases t <;> simp [gk, g2, ga_add] <;> ring
  --> ⊢ ((if s = true then -2 * a else 1) * if t = true then -2 * b else 1) * (mo (a + b) 0 * √(π / (a + b))) + (((if s = true then -2 * a else 1) * if t = true then 4 * b ^ 2 else 0) + (if s = true then 4 * a ^ 2 else 0) * if t = true then -2 * b else 1) * (mo (a + b) 2 * √(π / (a + b))) + ((if s = true then 4 * a ^ 2 else 0) * if t = true then 4 * b ^ 2 else 0) * (mo (a + b) 4 * √(π / (a + b))) = … * √(π / (a + b))
  · cases s <;> cases t <;> simp [mo] <;> field_simp <;> ring

lemma dual {f d} (h : One f d) {g s : P → ℝ} {s' s'' : Fin 3 → P → ℝ} (hs : ∀ k, DD (ax k) s (s' k) (s'' k)) {a κ δ A B C : ℝ} (a0 : 0 ≤ a) (k0 : 0 < κ) (d0 : 0 < δ)
    (hA : HI volume (fun x => g x * f x) A) (hB : HI volume (fun x => g x * s x) B) {r : P → ℝ} (hC : HI volume r C)
    (hr : ∀ x, (g x - κ * s x + a * ∑ k, s'' k x) ^ 2 ≤ r x) :
    2 * A - B - (1 / (4 * κ) + 1 / (4 * δ)) * C ≤ a * (∑ k, ∫ x, d k x ^ 2) + (κ + δ) * ∫ x, f x ^ 2 := by
  have Z (k) {u u' : P → ℝ} (a : Sq u) (b : Sq u') (l : LD (ax k) u u') : HI volume (fun x => s' k x * u' x + s'' k x * u x) 0 :=
    ((hi ((hs k).s1.int b)).add (hi ((hs k).s2.int a))).of_eq (fun _ => rfl) (by rw [ibp (hs k).s1 (hs k).s2 a b (hs k).d2 l]; /-> a0 : 0 ≤ a✝;  hr : ∀ (x : P), (g x - κ * s x + a✝ * ∑ k, s'' k x) ^ 2 ≤ r x;  k : Fin 3;  u u' : P → ℝ;  a : Sq u;  b : Sq u';  l : LD (ax k) u u'  ⊢ (-∫ (x : P), s'' k x * u x) + ∫ (x : P), s'' k x * u x = 0 -/ ring)
  refine ((((hA.smul 2).sub hB).sub (hC.smul _)).le (((HI.sum univ fun k _ => ((hi (h.cd k).l2.sq).sub ((Z k h.c.l2 (h.cd k).l2 (h.ld k)).smul 2)).add
    (Z k (hs k).s0 (hs k).s1 (hs k).d1)).smul a).add ((hi h.c.l2.sq).smul (κ + δ))) fun x => ?_).trans (by simp)
  --> x : P
  --> ⊢ 2 * (g x * f x) - g x * s x - (1 / (4 * κ) + 1 / (4 * δ)) * r x ≤ a * ∑ i, (d i x ^ 2 - 2 * (s' i x * d i x + s'' i x * f x) + (s' i x * s' i x + s'' i x * s x)) + (κ + δ) * f x ^ 2
  have am {c : ℝ} (c0 : 0 < c) (v : ℝ) : (g x - κ * s x + a * ∑ k, s'' k x) * v - c * v ^ 2 ≤ 1 / (4 * c) * r x := by
    rw [one_div_mul_eq_div, le_div_iff₀ (by positivity)]; /-> ⊢ ((g x - κ * s x + a * ∑ k, s'' k x) * v - c * v ^ 2) * (4 * c) ≤ r x -/ linarith [hr x, sq_nonneg (g x - κ * s x + a * ∑ k, s'' k x - 2 * c * v)]
  have q (k) := mul_nonneg a0 (sq_nonneg (d k x - s' k x))
  --> q : ∀ (k : Fin 3), 0 ≤ a * (d k x - s' k x) ^ 2
  simp only [Fin.sum_univ_three] at am ⊢
  --> am : ∀ {c : ℝ}, 0 < c → ∀ (v : ℝ), (g x - κ * s x + a * (s'' 0 x + s'' 1 x + s'' 2 x)) * v - c * v ^ 2 ≤ 1 / (4 * c) * r x
  --> ⊢ … ≤ a * (d 0 x ^ 2 - 2 * (s' 0 x * d 0 x + s'' 0 x * f x) + (s' 0 x * s' 0 x + s'' 0 x * s x) + (d 1 x ^ 2 - 2 * (s' 1 x * d 1 x + s'' 1 x * f x) + (s' 1 x * s' 1 x + s'' 1 x * s x)) + (d 2 x ^ 2 - 2 * (s' 2 x * d 2 x + s'' 2 x * f x) + (s' 2 x * s' 2 x + s'' 2 x * s x))) + (κ + δ) * f x ^ 2
  linarith [am k0 (f x - s x), am d0 (f x), q 0, q 1, q 2]

abbrev Cube := Fin 2 × Fin 2 × Fin 2
def cen (o j : ℕ) (b : Cube) (d : ℕ) : ℝ := sg (if d = 0 then b.1.1 else if d = 1 then b.2.1.1 else b.2.2.1) * gM o j d
def greenb (o i j k : ℕ) (b c : Cube) : ℝ := hcoef o j k * (ov (gA o i 0) (cen o i b 0) (hA o j k 0) (cen o j c 0) *
  (ov (gA o i 1) (cen o i b 1) (hA o j k 1) (cen o j c 1) * ov (gA o i 2) (cen o i b 2) (hA o j k 2) (cen o j c 2)))

lemma dual_bound (F : Facts) {o : ℕ} (ho : o < 2) {f d} (h : One f d) (x : ℕ → Cube → ℝ) :
    2 * (∑ i ∈ range (ng o), ∑ b, x i b * ∫ p, g3 (gA o i) (cen o i b) p * f p)
      - (∑ i ∈ range (ng o), ∑ b, x i b * ∑ j ∈ range (ng o), ∑ c, (∑ k ∈ range (oc o 4), greenb o i j k b c) * x j c)
      - resid o * (∑ i ∈ range (ng o), ∑ b, x i b ^ 2 / gr o i) ≤ (kinc - ow o 1) * (∑ k, ∫ x, d k x ^ 2) + (ow o 2 + ow o 3) * ∫ x, f x ^ 2 := by
  obtain ⟨_, _, gp, _, _, e1, e2, e3, k0, t0, tp, _⟩ := F.list_ o ho
  --> left✝³ : st o 0 = 0
  --> left✝² : ∀ t < oc o 3, st o t ≤ st o (t + 1) ∧ ∀ q < st o (t + 1) - st o t, ty o (st o t + q) 2 = t
  --> gp : ∀ j < ng o, 0 < gc o j ∧ ∀ d < 3, 0 < gA o j d
  --> left✝¹ : ∀ d < 2, gn o d 0 = 0 ∧ ∀ i < oc o d, gx o d (i + 1) ≤ gx o d (i + 2);  left✝ : 0 ≤ ow o 0
  --> e1 : ow o 1 ≤ kinc;  e2 : 0 < ow o 2;  e3 : 0 < ow o 3;  k0 : 0 < oc o 4;  t0 : ht o 0 = 0
  --> tp : ∀ k < oc o 4, 0 ≤ ht o k;  right✝ : 0 < oc o 5
  let S := range (ng o) ×ˢ (univ : Finset Cube)
  have a0 (J) (m : J ∈ S) := (gp J.1 (mem_range.1 (mem_product.1 m).1)).2
  --> a0 : ∀ J ∈ S, ∀ d < 3, 0 < gA o J.1 d
  have q0 (J) (m : J ∈ S) : 0 < gr o J.1 := (add_pos_of_pos_of_nonneg · (sq_nonneg _)) <| div_pos (gp J.1 (mem_range.1 (mem_product.1 m).1)).1 (prod_pos fun d hd => by have := a0 J m d (mem_range.1 hd); /-> h : One f d✝;  J : ℕ × Cube;  m : J ∈ S;  d : ℕ;  hd : d ∈ range 3;  this : 0 < gA o J.1 d  ⊢ 0 < √(π / gA o J.1 d) -/ positivity)
  have h0 (J) (m : J ∈ S) (k) (hk : k ∈ range (oc o 4)) : ∀ d < 3, 0 < hA o J.1 k d := fun d hd => by
    --> h : One f d✝;  J : ℕ × Cube;  m : J ∈ S;  k : ℕ;  hk : k ∈ range (oc o 4);  d : ℕ;  hd : d < 3
    --> ⊢ 0 < hA o J.1 k d
    have := a0 J m d hd; have := tp k (mem_range.1 hk); unfold hA heat; /-> this✝ : 0 < gA o J.1 d;  this : 0 ≤ ht o k  ⊢ 0 < gA o J.1 d / (1 + 4 * gA o J.1 d * ht o k) -/ positivity
  choose! s' hs using fun J m k hk => g3_dd (h0 J m k hk) (cen o J.1 J.2)
  --> s' : ℕ × Cube → ℕ → Fin 3 → P → ℝ
  --> hs : ∀ J ∈ S, ∀ k ∈ range (oc o 4), ∀ (k_1 : Fin 3), DD (ax k_1) (g3 (hA o J.1 k) (cen o J.1 J.2)) (s' J k k_1) (g3k (hA o J.1 k) (cen o J.1 J.2) k_1.castSucc)
  let r (J : ℕ × Cube) (p : P) := ∑ k ∈ range (oc o 4), ∑ e : Fin 4, (if e = 3 then resa o J.1 k else resb o J.1 k) * g3k (hA o J.1 k) (cen o J.1 J.2) e p
  have R (J) (m : J ∈ S) : HI volume (fun p => r J p ^ 2) (∑ k ∈ range (oc o 4), ∑ l ∈ range (oc o 4), respair o J.1 k l) := by
    simp only [r, sq, sum_mul_sum (range _) (range _)]
    --> ⊢ HI volume (fun p => ∑ i ∈ range (oc o 4), ∑ j ∈ range (oc o 4), (∑ e, (if e = 3 then resa o J.1 i else resb o J.1 i) * g3k (hA o J.1 i) (cen o J.1 J.2) e p) * ∑ e, (if e = 3 then resa o J.1 j else resb o J.1 j) * g3k (hA o J.1 j) (cen o J.1 J.2) e p) …
    refine HI.sum _ fun k hk => HI.sum _ fun l hl => ?_
    --> k : ℕ;  hk : k ∈ range (oc o 4);  l : ℕ;  hl : l ∈ range (oc o 4)
    --> ⊢ HI volume (fun p => (∑ e, (if e = 3 then resa o J.1 k else resb o J.1 k) * g3k (hA o J.1 k) (cen o J.1 J.2) e p) * ∑ e, (if e = 3 then resa o J.1 l else resb o J.1 l) * g3k (hA o J.1 l) (cen o J.1 J.2) e p) (respair o J.1 k l)
    have v (d) (hd : d < 3) := gk_ov (add_pos (h0 J m k hk d hd) (h0 J m l hl d hd)) (cen o J.1 J.2 d)
    --> v : ∀ d < 3, ∀ (s t : Bool), HI volume (fun x => gk s (hA o J.1 k d) (cen o J.1 J.2 d) x * gk t (hA o J.1 l d) (cen o J.1 J.2 d) x) ((if s = true ∧ t = true then 12 * (hA o J.1 k d * hA o J.1 l d / (hA o J.1 k d + hA o J.1 l d)) ^ 2 else if s = true ∨ t = true then -2 * (hA o J.1 k d * hA o J.1 l d / (hA o J.1 k d + hA o J.1 l d)) else 1) * √(π / (hA o J.1 k d + hA o J.1 l d)))
    refine (HI.bilin _ _ _ _ fun (e : Fin 4) _ (e' : Fin 4) _ => ((v 0 (by simp) (e = 0) (e' = 0)).prod ((v 1 (by simp) (e = 1) (e' = 1)).prod (v 2 (by simp) (e = 2) (e' = 2)))).of_eq
      (fun p => ?_) rfl).of_eq (fun _ => rfl) ?_
    --> e : Fin 4;  x✝¹ : e ∈ univ;  e' : Fin 4;  x✝ : e' ∈ univ;  p : ℝ × ℝ × ℝ
    --> ⊢ gk (decide (e = 0)) (hA o J.1 k 0) (cen o J.1 J.2 0) p.1 * gk (decide (e' = 0)) (hA o J.1 l 0) (cen o J.1 J.2 0) p.1 * (gk (decide (e = 1)) (hA o J.1 k 1) (cen o J.1 J.2 1) p.2.1 * gk (decide (e' = 1)) (hA o J.1 l 1) (cen o J.1 J.2 1) p.2.1 * (gk (decide (e = 2)) (hA o J.1 k 2) (cen o J.1 J.2 2) p.2.2 * gk (decide (e' = 2)) (hA o J.1 l 2) (cen o J.1 J.2 2) p.2.2)) = … * g3k (hA o J.1 l) (cen o J.1 J.2) e' p
    · simp only [g3k]; /-> ⊢ … = gk (decide (e = 0)) (hA o J.1 k 0) (cen o J.1 J.2 0) p.1 * (gk (decide (e = 1)) (hA o J.1 k 1) (cen o J.1 J.2 1) p.2.1 * gk (decide (e = 2)) (hA o J.1 k 2) (cen o J.1 J.2 2) p.2.2) * (gk (decide (e' = 0)) (hA o J.1 l 0) (cen o J.1 J.2 0) p.1 * (gk (decide (e' = 1)) (hA o J.1 l 1) (cen o J.1 J.2 1) p.2.1 * gk (decide (e' = 2)) (hA o J.1 l 2) (cen o J.1 J.2 2) p.2.2)) -/ ring
    · simp [respair, Fin.sum_univ_four, sum_range_succ, prod_range_succ]; ring
  have := dual h (g := fun p => ∑ J ∈ S, x J.1 J.2 * g3 (gA o J.1) (cen o J.1 J.2) p)
    (fun e => DD.sum S (fun J => x J.1 J.2) fun J m => DD.sum (range (oc o 4)) (hcoef o J.1) fun k hk => hs J m k hk e) (sub_nonneg.2 e1) e2 e3
    ((HI.sum S fun J m => (hi ((g3_sq (a0 J m) (cen o J.1 J.2)).int h.c.l2)).smul (x J.1 J.2)).of_eq (fun p => by simp only [sum_mul, mul_assoc]) rfl)
    (HI.bilin S S _ _ (M := fun I J => ∑ k ∈ range (oc o 4), greenb o I.1 J.1 k I.2 J.2) fun I n J m =>
      (HI.sum _ fun k hk => (g3_ov (a0 I n) (h0 J m k hk) _ _).smul _).of_eq (fun p => by simp only [mul_sum, mul_left_comm]) rfl)
    ((HI.sum S fun J m => (R J m).smul (gr o J.1)).smul (∑ J ∈ S, x J.1 J.2 ^ 2 / gr o J.1)) fun p => by
      --> p : P
      --> ⊢ (∑ J ∈ S, x J.1 J.2 * g3 (gA o J.1) (cen o J.1 J.2) p - ow o 2 * ∑ i ∈ S, x i.1 i.2 * ∑ i_1 ∈ range (oc o 4), hcoef o i.1 i_1 * g3 (hA o i.1 i_1) (cen o i.1 i.2) p + (kinc - ow o 1) * ∑ k, ∑ i ∈ S, x i.1 i.2 * ∑ i_1 ∈ range (oc o 4), hcoef o i.1 i_1 * g3k (hA o i.1 i_1) (cen o i.1 i.2) k.castSucc p) ^ 2 ≤ (∑ J ∈ S, x J.1 J.2 ^ 2 / gr o J.1) * ∑ i ∈ S, gr o i.1 * r i p ^ 2
      refine le_trans (le_of_eq (congrArg (· ^ 2) ?_)) (sum_sq_le_sum_mul_sum_of_sq_le_mul S (r := fun J => x J.1 J.2 * r J p)
        (fun J m => by have := q0 J m; positivity) (fun J m => by have := q0 J m; positivity) fun J m => by have := q0 J m; apply le_of_eq; /-> J : ℕ × Cube;  m : J ∈ S;  this : 0 < gr o J.1  ⊢ (x J.1 J.2 * r J p) ^ 2 = x J.1 J.2 ^ 2 / gr o J.1 * (gr o J.1 * r J p ^ 2) -/ field_simp)
      --> ⊢ … + … = ∑ i ∈ S, x i.1 i.2 * r i p
      simp only [Fin.sum_univ_three, mul_sum S, ← sum_add_distrib (s := S), ← sum_sub_distrib (s := S)]
      refine sum_congr rfl fun J _ => ?_
      --> J : ℕ × Cube;  x✝ : J ∈ S  ⊢ (long)
      have z : hA o J.1 0 = gA o J.1 := by ext d; /-> h : One f d✝;  d : ℕ  ⊢ hA o J.1 0 d = gA o J.1 d -/ simp [hA, heat, t0]
      have g (a m) : g3k a m 3 = g3 a m := rfl
      simp [r, Fin.sum_univ_four, resa, resb, sum_add_distrib, sub_mul _ (ow o 2 * _), k0, z, g, mul_assoc, ← mul_sum]; ring
  refine le_trans (le_of_eq ?_) this
  --> ⊢ … = (2 * ∑ i ∈ S, x i.1 i.2 * ∫ (x : P), g3 (gA o i.1) (cen o i.1 i.2) x * f x) - ∑ i ∈ S, x i.1 i.2 * ∑ j ∈ S, (∑ k ∈ range (oc o 4), greenb o i.1 j.1 k i.2 j.2) * x j.1 j.2 - (1 / (4 * ow o 2) + 1 / (4 * ow o 3)) * ((∑ J ∈ S, x J.1 J.2 ^ 2 / gr o J.1) * ∑ i ∈ S, gr o i.1 * ∑ k ∈ range (oc o 4), ∑ l ∈ range (oc o 4), respair o i.1 k l)
  simp only [S, sum_product, resid, sum_const, card_univ, Fintype.card_prod, Fintype.card_fin, nsmul_eq_mul]; push_cast; ring

lemma sector {n : ℕ} {q p h : ℕ → ℝ} {G : ℕ → ℕ → ℝ} {δ : ℝ} (d0 : 0 ≤ δ)
    (H : psd n fun i j => (if i = j then q i else 0) - q i * G i j * q j + δ * (q i * (∑ j ∈ range n, G i j * p j + ∑ j ∈ range n, p j * G j i)
      - h i * (δ * ∑ i ∈ range n, p i * ∑ j ∈ range n, G i j * p j + 1)) * h j) (Y : ℕ → ℝ) :
    ∃ X : ℕ → ℝ, ∑ i ∈ range n, q i * Y i ^ 2 - δ * (∑ i ∈ range n, p i * Y i) ^ 2 ≤ 2 * ∑ i ∈ range n, X i * Y i - ∑ i ∈ range n, ∑ j ∈ range n, X i * G i j * X j := by
  obtain ⟨t, ht⟩ : ∃ t, ∑ i ∈ range n, h i * Y i = t := ⟨_, rfl⟩
  refine ⟨fun i => q i * Y i - δ * t * p i, ?_⟩
  --> ⊢ … ≤ 2 * ∑ i ∈ range n, (fun i => q i * Y i - δ * t * p i) i * Y i - ∑ i ∈ range n, ∑ j ∈ range n, (fun i => q i * Y i - δ * t * p i) i * G i j * (fun i => q i * Y i - δ * t * p i) j
  have := H Y
  generalize hg : ∑ i ∈ range n, p i * ∑ j ∈ range n, G i j * p j = g at this
  --> g : ℝ;  hg : ∑ i ∈ range n, p i * ∑ j ∈ range n, G i j * p j = g
  have e0 (c : ℕ → ℝ) : ∑ i ∈ range n, ∑ j ∈ range n, Y i * ((if i = j then q i else 0) - q i * G i j * q j + δ * (q i * c i - h i * (δ * g + 1)) * h j) * Y j =
      ∑ i ∈ range n, ∑ j ∈ range n, (if i = j then q i * Y i ^ 2 else 0) - ∑ i ∈ range n, ∑ j ∈ range n, q i * Y i * G i j * (q j * Y j) +
        δ * (∑ i ∈ range n, q i * Y i * c i - (δ * g + 1) * ∑ i ∈ range n, h i * Y i) * ∑ i ∈ range n, h i * Y i := by
    rw [mul_sum _ _ (δ * g + 1), ← sum_sub_distrib, ← sum_sub_distrib, mul_sum _ _ δ, sum_mul_sum]
    --> ⊢ … = ∑ x ∈ range n, ((∑ j ∈ range n, if x = j then q x * Y x ^ 2 else 0) - ∑ j ∈ range n, q x * Y x * G x j * (q j * Y j)) + ∑ i ∈ range n, ∑ j ∈ range n, δ * (q i * Y i * c i - (δ * g + 1) * (h i * Y i)) * (h j * Y j)
    simp only [← sum_sub_distrib, ← sum_add_distrib]; congr! 2; /-> a✝¹ : x✝¹ ∈ range n;  a✝ : x✝ ∈ range n  ⊢ Y x✝¹ * ((if x✝¹ = x✝ then q x✝¹ else 0) - q x✝¹ * G x✝¹ x✝ * q x✝ + δ * (q x✝¹ * c x✝¹ - h x✝¹ * (δ * g + 1)) * h x✝) * Y x✝ = (if x✝¹ = x✝ then q x✝¹ * Y x✝¹ ^ 2 else 0) - q x✝¹ * Y x✝¹ * G x✝¹ x✝ * (q x✝ * Y x✝) + δ * (q x✝¹ * Y x✝¹ * c x✝¹ - (δ * g + 1) * (h x✝¹ * Y x✝¹)) * (h x✝ * Y x✝) -/ split_ifs <;> subst_vars <;> ring
  have e1 : ∑ i ∈ range n, (q i * Y i - δ * t * p i) * Y i = ∑ i ∈ range n, q i * Y i ^ 2 - δ * t * ∑ i ∈ range n, p i * Y i := by
    simp only [mul_sum, ← sum_sub_distrib]; congr! 1; /-> a✝ : x✝ ∈ range n  ⊢ (q x✝ * Y x✝ - δ * t * p x✝) * Y x✝ = q x✝ * Y x✝ ^ 2 - δ * t * (p x✝ * Y x✝) -/ ring
  have e2 : ∑ i ∈ range n, ∑ j ∈ range n, (q i * Y i - δ * t * p i) * G i j * (q j * Y j - δ * t * p j) = ∑ i ∈ range n, ∑ j ∈ range n, q i * Y i * G i j * (q j * Y j)
      - δ * t * ∑ i ∈ range n, q i * Y i * (∑ j ∈ range n, G i j * p j + ∑ j ∈ range n, p j * G j i) + (δ * t) ^ 2 * g := by
    simp only [← hg, mul_add, mul_sum, sum_add_distrib]
    --> ⊢ … = … - (∑ x ∈ range n, ∑ i ∈ range n, δ * t * (q x * Y x * (G x i * p i)) + ∑ x ∈ range n, ∑ i ∈ range n, δ * t * (q x * Y x * (p i * G i x))) + ∑ x ∈ range n, ∑ i ∈ range n, (δ * t) ^ 2 * (p x * (G x i * p i))
    rw [sum_comm (f := fun i j => δ * t * (q i * Y i * (p j * G j i)))]
    --> ⊢ … = … - (… + ∑ y ∈ range n, ∑ x ∈ range n, δ * t * (q x * Y x * (p y * G y x))) + …
    simp only [← sum_sub_distrib, ← sum_add_distrib]; congr! 2; /-> a✝¹ : x✝¹ ∈ range n;  a✝ : x✝ ∈ range n  ⊢ (q x✝¹ * Y x✝¹ - δ * t * p x✝¹) * G x✝¹ x✝ * (q x✝ * Y x✝ - δ * t * p x✝) = q x✝¹ * Y x✝¹ * G x✝¹ x✝ * (q x✝ * Y x✝) - (δ * t * (q x✝¹ * Y x✝¹ * (G x✝¹ x✝ * p x✝)) + δ * t * (q x✝ * Y x✝ * (p x✝¹ * G x✝¹ x✝))) + (δ * t) ^ 2 * (p x✝¹ * (G x✝¹ x✝ * p x✝)) -/ ring
  rw [e0, ht] at this; simp +contextual only [sum_ite_eq, if_true] at this
  --> this : 0 ≤ ∑ x ∈ range n, q x * Y x ^ 2 - ∑ i ∈ range n, ∑ j ∈ range n, q i * Y i * G i j * (q j * Y j) + δ * (∑ i ∈ range n, q i * Y i * … - (δ * g + 1) * t) * t
  rw [e1, e2]; /-> ⊢ … ≤ 2 * (∑ i ∈ range n, q i * Y i ^ 2 - δ * t * ∑ i ∈ range n, p i * Y i) - (∑ i ∈ range n, ∑ j ∈ range n, q i * Y i * G i j * (q j * Y j) - δ * t * ∑ i ∈ range n, q i * Y i * (∑ j ∈ range n, G i j * p j + ∑ j ∈ range n, p j * G j i) + (δ * t) ^ 2 * g) -/ linarith [mul_nonneg d0 (sq_nonneg (t - ∑ i ∈ range n, p i * Y i))]

def had (y : Cube → ℝ) (s : Cube) : ℝ := ∑ b : Cube, sg (s.1.1 * b.1.1) * sg (s.2.1.1 * b.2.1.1) * sg (s.2.2.1 * b.2.2.1) * y b
lemma sg0 : sg 0 = 1 := rfl
lemma sg1 : sg 1 = -1 := rfl
macro "cubes" : tactic => `(tactic| simp only [had, Fintype.sum_prod_type, Fin.sum_univ_two, Fin.val_zero, Fin.val_one, mul_zero, mul_one, one_mul, sg0, sg1])
lemma had_green (o i j k : ℕ) (X Y : Cube → ℝ) : ∑ b, ∑ c, had X b / 8 * (greenb o i j k b c * (had Y c / 8)) = 1 / 8 * ∑ s : Cube, X s *
    (hw o k * (hov o 0 s.1 (ty o i 0) (ty o j 0) k * (hov o 0 s.2.1 (ty o i 1) (ty o j 1) k * hov o 1 s.2.2 (ty o i 2) (ty o j 2) k))) * Y s := by
  have e (a m b n : ℝ) : ov a (-m) b n = ov a m b (-n) := by simp only [ov, ga_neg]
  simp only [greenb, cen, hov, hcoef, hA, gA, gM, prod_range_succ, prod_range_zero, Nat.reduceDiv, reduceIte, Nat.reduceEqDiff]
  cubes; simp only [neg_mul, one_mul, e, neg_neg]; ring

/-- The approximate orbital of the neutral atom. -/
def orb (x : P) : ℝ := ∑ i ∈ range norb, orbw i / √orbn * g3 (orba i) (fun _ => 0) x

lemma finite_rank (F : Facts) {o : ℕ} (ho : o < 2) {f d} (h : One f d) (ef : o = 1 → ∀ x, f (-x) = f x) :
    ∑ i ∈ range (ng o), ∑ b, gq o i * (∫ p, g3 (gA o i) (cen o i b) p * f p) ^ 2 ≤
      (kinc - ow o 1) * (∑ k, ∫ x, d k x ^ 2) + (ow o 2 + ow o 3) * (∫ x, f x ^ 2) + ow o 0 * (∫ x, orb x * screen o (ns x) * f x) ^ 2 := by
  obtain ⟨y, hy⟩ : ∃ y : ℕ → Cube → ℝ, ∀ i b, ∫ p, g3 (gA o i) (cen o i b) p * f p = y i b := ⟨_, fun _ _ => rfl⟩
  have S (s : Cube) : ∃ X : ℕ → ℝ, ∑ i ∈ range (ng o), gq o i * had (y i) s ^ 2 - (if s = 0 then ow o 0 / 8 else 0) * (∑ i ∈ range (ng o), pv o i * had (y i) s) ^ 2 ≤
      2 * ∑ i ∈ range (ng o), X i * had (y i) s - ∑ i ∈ range (ng o), ∑ j ∈ range (ng o), X i * greenr o s.1 s.2.1 s.2.2 i j * X j := by
    split_ifs with z
    --> z : s = 0  ⊢ ∃ X, … - ow o 0 / 8 * … ≤ …
    · subst z; /-> ⊢ ∃ X, ∑ i ∈ range (ng o), gq o i * had (y i) 0 ^ 2 - ow o 0 / 8 * (∑ i ∈ range (ng o), pv o i * had (y i) 0) ^ 2 ≤ 2 * ∑ i ∈ range (ng o), X i * had (y i) 0 - ∑ i ∈ range (ng o), ∑ j ∈ range (ng o), X i * greenr o (↑0.1) (↑0.2.1) (↑0.2.2) i j * X j -/ exact sector (h := hv o) (G := greenr o 0 0 0) (div_nonneg (F.list_ o ho).2.2.2.2.1 (by simp)) (F.even_ o ho) _
    --> z : ¬s = 0  ⊢ ∃ X, … - 0 * … ≤ …
    rcases F.odd_ o ho _ s.1.2 _ s.2.1.2 _ s.2.2.2 with k | ⟨o1, k⟩ | k
    --> k : ↑s.1 + ↑s.2.1 + ↑s.2.2 = 0
    · exact (z (by revert k; clear * -; revert s; decide)).elim
    --> o1 : o = 1;  k : (↑s.1 + ↑s.2.1 + ↑s.2.2) % 2 = 1
    · have e (i) (b : Cube) : y i (1, b.2) = y i (0, 1 - b.2.1, 1 - b.2.2) := by
        rw [← hy, ← hy]
        --> ⊢ ∫ (p : P), g3 (gA o i) (cen o i (1, b.2)) p * f p = ∫ (p : P), g3 (gA o i) (cen o i (0, 1 - b.2.1, 1 - b.2.2)) p * f p
        have : (volume : Measure P).IsNegInvariant := Measure.IsAddHaarMeasure.isNegInvariant_of_regular _
        rw [← integral_neg_eq_self]
        --> ⊢ ∫ (x : P), g3 (gA o i) (cen o i (1, b.2)) (-x) * f (-x) = …
        obtain ⟨_, b, c⟩ := b
        --> fst✝ b c : Fin 2
        --> ⊢ ∫ (x : P), g3 (gA o i) (cen o i (1, (fst✝, b, c).2)) (-x) * f (-x) = ∫ (p : P), g3 (gA o i) (cen o i (0, 1 - (fst✝, b, c).2.1, 1 - (fst✝, b, c).2.2)) p * f p
        fin_cases b <;> fin_cases c <;> simp only [ef o1] <;> simp [g3, cen, sg, ga_neg]
      have z (i) : had (y i) s = 0 := by
        have e1 : y i (1, 0, 0) = y i (0, 1, 1) := e i (0, 0, 0)
        have e2 : y i (1, 0, 1) = y i (0, 1, 0) := e i (0, 0, 1)
        have e3 : y i (1, 1, 0) = y i (0, 0, 1) := e i (0, 1, 0)
        have e4 : y i (1, 1, 1) = y i (0, 0, 0) := e i (0, 1, 1)
        obtain ⟨a, b, c⟩ := s
        --> a b c : Fin 2;  z : ¬(a, b, c) = 0;  k : (↑(a, b, c).1 + ↑(a, b, c).2.1 + ↑(a, b, c).2.2) % 2 = 1
        --> ⊢ had (y i) (a, b, c) = 0
        cubes; rw [e1, e2, e3, e4]
        --> ⊢ y i (0, 0, 0) + sg ↑c * y i (0, 0, 1) + (sg ↑b * y i (0, 1, 0) + sg ↑b * sg ↑c * y i (0, 1, 1)) + (sg ↑a * y i (0, 1, 1) + sg ↑a * sg ↑c * y i (0, 1, 0) + (sg ↑a * sg ↑b * y i (0, 0, 1) + sg ↑a * sg ↑b * sg ↑c * y i (0, 0, 0))) = 0
        fin_cases a <;> fin_cases b <;> fin_cases c <;> first | exact absurd k (by decide) | (simp [sg]; ring)
      exact ⟨0, by simp [z]⟩
    --> k : psd (ng o) fun i j => kernel o (↑s.1) (↑s.2.1) (↑s.2.2) i j
    · exact sector (h := 0) le_rfl (by simpa [kernel] using k) _
  choose X hX using S
  --> X : Cube → ℕ → ℝ
  --> hX : ∀ (s : Cube), ∑ i ∈ range (ng o), gq o i * had (y i) s ^ 2 - (if s = 0 then ow o 0 / 8 else 0) * (∑ i ∈ range (ng o), pv o i * had (y i) s) ^ 2 ≤ 2 * ∑ i ∈ range (ng o), X s i * had (y i) s - ∑ i ∈ range (ng o), ∑ j ∈ range (ng o), X s i * greenr o (↑s.1) (↑s.2.1) (↑s.2.2) i j * X s j
  have A := sum_le_sum fun s (_ : s ∈ univ) => hX s
  --> A : ∑ i, (∑ i_1 ∈ range (ng o), gq o i_1 * had (y i_1) i ^ 2 - (if i = 0 then ow o 0 / 8 else 0) * (∑ i_1 ∈ range (ng o), pv o i_1 * had (y i_1) i) ^ 2) ≤ ∑ i, (2 * ∑ i_1 ∈ range (ng o), X i i_1 * had (y i_1) i - ∑ i_1 ∈ range (ng o), ∑ j ∈ range (ng o), X i i_1 * greenr o (↑i.1) (↑i.2.1) (↑i.2.2) i_1 j * X i j)
  have B := dual_bound F ho h fun i b => had (X · i) b / 8
  simp only [hy] at B ⊢
  --> B : 2 * ∑ x ∈ range (ng o), ∑ x_1, had (fun x_2 => X x_2 x) x_1 / 8 * y x x_1 - ∑ i ∈ range (ng o), ∑ b, had (fun x => X x i) b / 8 * ∑ j ∈ range (ng o), ∑ c, (∑ k ∈ range (oc o 4), greenb o i j k b c) * (had (fun x => X x j) c / 8) - resid o * ∑ i ∈ range (ng o), ∑ b, (had (fun x => X x i) b / 8) ^ 2 / gr o i ≤ ((kinc - ow o 1) * ∑ k, ∫ (x : P), d k x ^ 2) + (ow o 2 + ow o 3) * ∫ (x : P), f x ^ 2
  --> ⊢ ∑ x ∈ range (ng o), ∑ x_1, gq o x * y x x_1 ^ 2 ≤ …
  have e0 : ∑ i ∈ range (ng o), pv o i * had (y i) 0 = 8 * ∫ x, orb x * screen o (ns x) * f x := by
    rw [← integral_const_mul]; symm
    --> ⊢ ∫ (a : P), 8 * (orb a * screen o (ns a) * f a) = ∑ i ∈ range (ng o), pv o i * had (y i) 0
    simp only [pv, orb, screen, sum_mul_sum, sum_mul (range norb), sum_mul (range (scn o)), mul_sum]
    --> ⊢ ∫ (a : P), ∑ x ∈ range norb, ∑ i ∈ range (scn o), 8 * (orbw x / √orbn * g3 (orba x) (fun x => 0) a * (scc o i * rexp (-sca o i * ns a)) * f a) = ∑ i ∈ range (ng o), ∑ x ∈ range norb, ∑ i_1 ∈ range (scn o), (if pidx o x i_1 = i then orbw x / √orbn * scc o i_1 else 0) * had (y i) 0
    rw [sum_comm]; refine (HI.sum _ fun i hi' => ?_).2
    --> i : ℕ;  hi' : i ∈ range norb
    --> ⊢ HI volume (fun a => ∑ i_1 ∈ range (scn o), 8 * (orbw i / √orbn * g3 (orba i) (fun x => 0) a * (scc o i_1 * rexp (-sca o i_1 * ns a)) * f a)) (∑ x ∈ range (ng o), ∑ i_1 ∈ range (scn o), (if pidx o i i_1 = x then orbw i / √orbn * scc o i_1 else 0) * had (y x) 0)
    rw [sum_comm]; refine HI.sum _ fun k hk => ?_
    --> k : ℕ;  hk : k ∈ range (scn o)
    --> ⊢ HI volume (fun a => 8 * (… * (scc o k * rexp (-sca o k * ns a)) * f a)) (∑ x ∈ range (ng o), (if pidx o i k = x then orbw i / √orbn * scc o k else 0) * had (y x) 0)
    obtain ⟨l, e⟩ := F.pidx_ o ho i (mem_range.1 hi') k (mem_range.1 hk)
    --> l : pidx o i k < ng o
    --> e : ∀ d < 3, gA o (pidx o i k) d = orba i d + sca o k ∧ gM o (pidx o i k) d = 0
    have g (b p) : g3 (gA o (pidx o i k)) (cen o (pidx o i k) b) p = g3 (orba i) (fun _ => 0) p * exp (-sca o k * ns p) := by
      simp only [g3, cen, e 0 (by simp), e 1 (by simp), e 2 (by simp), ga, ← exp_add, ns]; congr 1; ring
    --> g : ∀ (b : Cube) (p : P), g3 (gA o (pidx o i k)) (cen o (pidx o i k) b) p = g3 (orba i) (fun x => 0) p * rexp (-sca o k * ns p)
    refine ((hi ((g3_sq ((F.list_ o ho).2.2.1 _ l).2 (cen o (pidx o i k) 0)).int h.c.l2)).smul (8 * (orbw i / √orbn * scc o k))).of_eq (fun p => by rw [g]; ring) ?_
    --> ⊢ 8 * (orbw i / √orbn * scc o k) * ∫ (x : P), g3 (gA o (pidx o i k)) (cen o (pidx o i k) 0) x * f x = ∑ x ∈ range (ng o), …
    simp [l, had, sg, ← hy, g]; /-> ⊢ 8 * (orbw i / √orbn * scc o k) * ∫ (x : P), g3 (orba i) (fun x => 0) x * rexp (-(sca o k * ns x)) * f x = orbw i / √orbn * scc o k * (8 * ∫ (x : P), g3 (orba i) (fun x => 0) x * rexp (-(sca o k * ns x)) * f x) -/ ring
  have e1 : ∑ i ∈ range (ng o), ∑ b, gq o i * y i b ^ 2 = 1 / 8 * ∑ s, ∑ i ∈ range (ng o), gq o i * had (y i) s ^ 2 := by
    rw [sum_comm (s := univ), mul_sum]; congr! 1; cubes; /-> a✝ : x✝ ∈ range (ng o)  ⊢ (long) -/ ring
  have e2 : ∑ i ∈ range (ng o), ∑ b, had (X · i) b / 8 * y i b = 1 / 8 * ∑ s, ∑ i ∈ range (ng o), X s i * had (y i) s := by
    rw [sum_comm (s := univ), mul_sum]; congr! 1; cubes; ring
  have e3 : (∑ i ∈ range (ng o), ∑ b, had (X · i) b / 8 * ∑ j ∈ range (ng o), ∑ c, (∑ k ∈ range (oc o 4), greenb o i j k b c) * (had (X · j) c / 8))
      + resid o * (∑ i ∈ range (ng o), ∑ b, (had (X · i) b / 8) ^ 2 / gr o i) =
      1 / 8 * ∑ s : Cube, ∑ i ∈ range (ng o), ∑ j ∈ range (ng o), X s i * greenr o s.1 s.2.1 s.2.2 i j * X s j := by
    simp only [greenr, mul_add, add_mul, sum_add_distrib]; congr 1
    --> ⊢ … = 1 / 8 * ∑ x, ∑ x_1 ∈ range (ng o), ∑ x_2 ∈ range (ng o), X x x_1 * green o (↑x.1) (↑x.2.1) (↑x.2.2) x_1 x_2 * X x x_2
    · simp only [mul_sum, sum_mul, sum_comm (s := (univ : Finset Cube)) (t := range _), had_green]
      --> ⊢ ∑ x ∈ range (ng o), ∑ x_1 ∈ range (ng o), ∑ x_2 ∈ range (oc o 4), ∑ i, 1 / 8 * (X i x * (hw o x_2 * (hov o 0 (↑i.1) (ty o x 0) (ty o x_1 0) x_2 * (hov o 0 (↑i.2.1) (ty o x 1) (ty o x_1 1) x_2 * hov o 1 (↑i.2.2) (ty o x 2) (ty o x_1 2) x_2))) * X i x_1) = ∑ x ∈ range (ng o), ∑ x_1 ∈ range (ng o), ∑ i, 1 / 8 * (X i x * green o (↑i.1) (↑i.2.1) (↑i.2.2) x x_1 * X i x_1)
      refine sum_congr rfl fun i a => sum_congr rfl fun j b => ?_
      --> i : ℕ;  a : i ∈ range (ng o);  j : ℕ;  b : j ∈ range (ng o)
      --> ⊢ ∑ x ∈ range (oc o 4), ∑ i_1, 1 / 8 * (X i_1 i * (hw o x * (hov o 0 (↑i_1.1) (ty o i 0) (ty o j 0) x * (hov o 0 (↑i_1.2.1) (ty o i 1) (ty o j 1) x * hov o 1 (↑i_1.2.2) (ty o i 2) (ty o j 2) x))) * X i_1 j) = ∑ i_1, 1 / 8 * (X i_1 i * green o (↑i_1.1) (↑i_1.2.1) (↑i_1.2.2) i j * X i_1 j)
      simp only [green, mem_range.1 a, mem_range.1 b, and_self, if_true, mul_sum, sum_mul]; /-> ⊢ … = ∑ x, ∑ i_1 ∈ range (oc o 4), 1 / 8 * (X x i * (hw o i_1 * (hov o 0 (↑x.1) (ty o i 0) (ty o j 0) i_1 * (hov o 0 (↑x.2.1) (ty o i 1) (ty o j 1) i_1 * hov o 1 (↑x.2.2) (ty o i 2) (ty o j 2) i_1))) * X x j) -/ exact sum_comm
    --> ⊢ … = 1 / 8 * ∑ x, ∑ x_1 ∈ range (ng o), ∑ x_2 ∈ range (ng o), (X x x_1 * if x_1 = x_2 then resid o / gr o x_1 else 0) * X x x_2
    · rw [sum_comm (s := univ), mul_sum, mul_sum]; refine sum_congr rfl fun i m => ?_
      --> i : ℕ;  m : i ∈ range (ng o)
      --> ⊢ resid o * … = 1 / 8 * ∑ x, ∑ x_1 ∈ range (ng o), (X x i * if i = x_1 then resid o / gr o i else 0) * X x x_1
      simp only [mul_ite, ite_mul, mul_zero, zero_mul, sum_ite_eq, m, if_true]; cubes; ring
  simp only [sum_sub_distrib, ite_mul, zero_mul, sum_ite_eq', mem_univ, if_true, e0, ← mul_sum univ] at A
  --> A : ∑ x, ∑ i ∈ range (ng o), gq o i * had (y i) x ^ 2 - ow o 0 / 8 * (8 * ∫ (x : P), orb x * screen o (ns x) * f x) ^ 2 ≤ 2 * ∑ i, … - ∑ x, ∑ i ∈ range (ng o), ∑ j ∈ range (ng o), X x i * greenr o (↑x.1) (↑x.2.1) (↑x.2.2) i j * X x j
  linarith

lemma vup_bd (F : Facts) : Bd vup := Bd.sum _ fun u hu =>
  have p : 0 ≤ xa 2 u := ((F.sums_ 5 (by simp)).1 u (mem_range.1 hu)).le
  ((((ga_bd p 0).comp continuous_fst).smul _).mul ((ga_bd p 0).comp continuous_snd.fst)).mul ((prof_bd p).comp continuous_snd.snd)
lemma screen_bd (F : Facts) : Bd fun x => screen 1 (ns x) :=
  ⟨by unfold screen; fun_prop, screen 1 0, fun x => by rw [abs_of_nonneg (screen_nonneg F _)]; /-> ⊢ screen 1 (ns x) ≤ screen 1 0 -/ exact screen_anti F (ns_nonneg x)⟩
/-- The one-electron potentials, less the level that they are compared with. -/
def well (o : ℕ) (x : P) : ℝ := repel o (ns x) - vup x - level o
lemma well_bd (F : Facts) (o : ℕ) : Bd (well o) := by
  have b : Bd fun x : P => ucore (ns x) := ⟨continuous_finsetSum _ fun k h => continuous_const.div (by fun_prop) fun x => by
    --> k : ℕ;  h : k ∈ range (np 13);  x : P  ⊢ max (√(ns x)) (corer k) + corer k ≠ 0
    obtain ⟨a, b⟩ := F.gap_.2.2.2.2.1 k (mem_range.1 h); positivity, ucore 0, fun x => by rw [abs_of_nonneg (ucore_nonneg F _)]; /-> x : P  ⊢ ucore (ns x) ≤ ucore 0 -/ exact ucore_anti F (ns_nonneg x)⟩
  exact (((b.smul _).add ((screen_bd F).smul _)).sub (vup_bd F)).sub (Bd.const _)

theorem one_electron (F : Facts) {o : ℕ} (ho : o < 2) {f d} (h : One f d) (ef : o = 1 → ∀ x, f (-x) = f x) :
    0 ≤ kinc * (∑ k, ∫ x, d k x ^ 2) + (∫ x, well o x * f x ^ 2) + ow o 0 * (∫ x, orb x * screen o (ns x) * f x) ^ 2 := by
  have gp (j) (m : j ∈ range (ng o)) := (F.list_ o ho).2.2.1 j (mem_range.1 m)
  --> gp : ∀ j ∈ range (ng o), 0 < gc o j ∧ ∀ d < 3, 0 < gA o j d
  have K := HI.sum univ fun k _ => hi (h.cd k).l2.sq
  --> K : HI volume (fun x => ∑ i, d i x ^ 2) (∑ i, ∫ (x : P), d i x ^ 2)
  let σ (j : ℕ) := 1 / (2 * min (gA o j 0) (min (gA o j 1) (gA o j 2)))
  have A := ((((hi h.c.l2.sq).smul (ow o 2 + ow o 3)).sub (hi ((well_bd F o).int h.c.l2.sq))).sub (K.smul (ow o 1))).le
    (HI.sum _ fun j m => HI.sum univ fun b _ => (hi ((g3_bd (gp j m).2 (cen o j b)).int ((hi h.c.l2.sq).sub (K.smul (σ j))).1)).smul (gc o j)) fun x => by
      --> x : P
      --> ⊢ (ow o 2 + ow o 3) * f x ^ 2 - well o x * f x ^ 2 - ow o 1 * ∑ i, d i x ^ 2 ≤ ∑ i ∈ range (ng o), ∑ i_1, gc o i * (g3 (gA o i) (cen o i i_1) x * (f x ^ 2 - σ i * ∑ i, d i x ^ 2))
      obtain ⟨a, b⟩ := cover_ok F ho x
      --> a : vup x + (level o + ow o 2 + ow o 3) ≤ cov3 o 0 x + repel o (ns x);  b : cov3 o 1 x ≤ ow o 1
      refine le_trans (b := cov3 o 0 x * f x ^ 2 - cov3 o 1 x * ∑ k, d k x ^ 2) ?_ (le_of_eq ?_)
      --> ⊢ … ≤ cov3 o 0 x * f x ^ 2 - cov3 o 1 x * ∑ k, d k x ^ 2
      · rw [well]; /-> ⊢ (ow o 2 + ow o 3) * f x ^ 2 - (repel o (ns x) - vup x - level o) * f x ^ 2 - ow o 1 * ∑ i, d i x ^ 2 ≤ … -/ linarith [mul_le_mul_of_nonneg_right a (sq_nonneg (f x)), mul_le_mul_of_nonneg_right b (show 0 ≤ ∑ k, d k x ^ 2 by positivity)]
      --> ⊢ cov3 o 0 x * f x ^ 2 - cov3 o 1 x * ∑ k, d k x ^ 2 = …
      · simp only [cov3, sum_mul, ← sum_sub_distrib]; congr! 1
        --> a✝ : x✝ ∈ range (ng o)
        --> ⊢ gw o 0 x✝ * ev (gA o x✝ 0) (gM o x✝ 0) x.1 * ev (gA o x✝ 1) (gM o x✝ 1) x.2.1 * ev (gA o x✝ 2) (gM o x✝ 2) x.2.2 * f x ^ 2 - gw o 1 x✝ * ev (gA o x✝ 0) (gM o x✝ 0) x.1 * ev (gA o x✝ 1) (gM o x✝ 1) x.2.1 * ev (gA o x✝ 2) (gM o x✝ 2) x.2.2 * ∑ k, d k x ^ 2 = ∑ i, gc o x✝ * (g3 (gA o x✝) (cen o x✝ i) x * (f x ^ 2 - σ x✝ * ∑ k, d k x ^ 2))
        simp only [g3, cen, ev, gw, σ, reduceIte, Nat.reduceEqDiff]; cubes; simp only [neg_mul, one_mul]; ring
  --> A : (((ow o 2 + ow o 3) * ∫ (x : P), f x ^ 2) - ∫ (x : P), well o x * f x ^ 2) - ow o 1 * ∑ i, ∫ (x : P), d i x ^ 2 ≤ ∑ i ∈ range (ng o), ∑ i_1, gc o i * ∫ (x : P), g3 (gA o i) (cen o i i_1) x * (f x ^ 2 - σ i * ∑ i, d i x ^ 2)
  have B := A.trans (sum_le_sum (g := fun i => ∑ b, gq o i * (∫ p, g3 (gA o i) (cen o i b) p * f p) ^ 2) fun j m => sum_le_sum fun b _ => by
    --> j : ℕ;  m : j ∈ range (ng o);  b : Cube;  x✝ : b ∈ univ
    --> ⊢ gc o j * ∫ (x : P), g3 (gA o j) (cen o j b) x * (f x ^ 2 - σ j * ∑ i, d i x ^ 2) ≤ gq o j * (∫ (p : P), g3 (gA o j) (cen o j b) p * f p) ^ 2
    obtain ⟨c, a⟩ := gp j m
    --> c : 0 < gc o j;  a : ∀ d < 3, 0 < gA o j d
    have a0 := a 0 (by simp); have a1 := a 1 (by simp); have a2 := a 2 (by simp)
    --> a0 : 0 < gA o j 0;  a1 : 0 < gA o j 1;  a2 : 0 < gA o j 2
    refine (mul_le_mul_of_nonneg_left (poincare3 a _ (fun d hd => one_div_le_one_div_of_le (by positivity) ?_) h) c.le).trans_eq (by rw [gq]; /-> ⊢ gc o j * ((∫ (x : P), g3 (gA o j) (cen o j b) x * f x) ^ 2 / ∏ d ∈ range 3, √(π / gA o j d)) = (gc o j / ∏ d ∈ range 3, √(π / gA o j d)) * … -/ ring)
    --> h : One f d✝;  K : HI volume (fun x => ∑ i, d✝ i x ^ 2) (∑ i, ∫ (x : P), d✝ i x ^ 2)
    --> A : … - ow o 1 * ∑ i, ∫ (x : P), d✝ i x ^ 2 ≤ ∑ i ∈ range (ng o), ∑ i_1, gc o i * ∫ (x : P), g3 (gA o i) (cen o i i_1) x * (f x ^ 2 - σ i * ∑ i, d✝ i x ^ 2)
    --> d : ℕ;  hd : d < 3  ⊢ 2 * min (gA o j 0) (min (gA o j 1) (gA o j 2)) ≤ 2 * gA o j d
    interval_cases d <;> simp)
  --> B : (((ow o 2 + ow o 3) * ∫ (x : P), f x ^ 2) - ∫ (x : P), well o x * f x ^ 2) - ow o 1 * ∑ i, ∫ (x : P), d i x ^ 2 ≤ ∑ i ∈ range (ng o), ∑ b, gq o i * (∫ (p : P), g3 (gA o i) (cen o i b) p * f p) ^ 2
  linarith [finite_rank F ho h ef]

end KH
end
/-! The gap: below `rho` there is only one symmetric state. -/
noncomputable section
namespace KH
open MeasureTheory Real Finset Numerics

lemma fubini {B} [MeasureSpace B] [SFinite (volume : Measure B)] {K : X × B → ℝ} {k G : X → ℝ} (m : Measurable K) (n : ∀ p, 0 ≤ K p)
    (h : ∀ x, HI volume (fun t => K (x, t)) (k x)) (c : Continuous k) (g : CC G) : ∫ x, k x * G x = ∫ t, ∫ x, K (x, t) * G x := by
  simp only [← (h _).2, ← integral_mul_const]
  --> ⊢ ∫ (x : X) (a : B), K (x, a) * G x = ∫ (t : B) (x : X), K (x, t) * G x
  refine integral_integral_swap ((integrable_prod_iff (m.mul (g.1.measurable.comp measurable_fst)).aestronglyMeasurable).2
    ⟨ae_of_all _ fun x => (h x).1.mul_const (G x), ?_⟩)
  --> ⊢ Integrable (fun x => ∫ (y : B), ‖(K * G ∘ Prod.fst) (x, y)‖) volume
  simpa [abs_of_nonneg (n _), integral_mul_const, Pi.mul_def, (h _).2] using ((c.mul g.1.norm).integrable_of_hasCompactSupport g.2.norm.mul_left : Integrable fun x => k x * ‖G x‖)

/-- The distance is conditionally negative definite. -/
lemma dist_neg {g : P → ℝ} (c : CC g) (z : ∫ x, g x = 0) : ∃ A ≤ 0, HI volume (fun x : X => √(ns (x.1 - x.2)) * (g x.1 * g x.2)) A := by
  have G : CC fun x : X => g x.1 * g x.2 := ⟨c.1.fst'.mul c.1.snd', HasCompactSupport.intro (IsCompact.prod c.2 c.2) fun x h => by
    --> x : X;  h : x ∉ tsupport g ×ˢ tsupport g  ⊢ g x.1 * g x.2 = 0
    rcases not_and_or.1 h with h | h <;> simp [image_eq_zero_of_notMem_tsupport h]⟩
  refine ⟨_, ?_, hi ((Continuous.mul (by fun_prop) G.1).integrable_of_hasCompactSupport G.2.mul_left)⟩
  --> ⊢ ∫ (x : X), √(ns (x.1 - x.2)) * (g x.1 * g x.2) ≤ 0
  have pd {a : ℝ} (a0 : 0 < a) : 0 ≤ ∫ x : X, exp (-a * ns (x.1 - x.2)) * (g x.1 * g x.2) := by
    let m (x : P) (d : ℕ) := if d = 0 then x.1 else if d = 1 then x.2.1 else x.2.2
    let w (x z : P) := g3 (fun _ => 2 * a) (m x) z
    have := fubini (K := fun p : X × P => w p.1.1 p.2 * w p.1.2 p.2) (k := fun x => √(π / (2 * a + 2 * a)) ^ 3 * exp (-a * ns (x.1 - x.2)))
      (by simp only [w, m, g3, ga, reduceIte, Nat.reduceEqDiff]; fun_prop) (fun p => by simp only [w, g3, ga]; /-> p : X × P  ⊢ 0 ≤ rexp (-(2 * a) * (p.2.1 - m p.1.1 0) ^ 2) * (rexp (-(2 * a) * (p.2.2.1 - m p.1.1 1) ^ 2) * rexp (-(2 * a) * (p.2.2.2 - m p.1.1 2) ^ 2)) * (rexp (-(2 * a) * (p.2.1 - m p.1.2 0) ^ 2) * (rexp (-(2 * a) * (p.2.2.1 - m p.1.2 1) ^ 2) * rexp (-(2 * a) * (p.2.2.2 - m p.1.2 2) ^ 2))) -/ positivity)
      (fun x => (g3_ov (a := fun _ => 2 * a) (b := fun _ => 2 * a) (fun _ _ => by positivity) (fun _ _ => by positivity) (m x.1) (m x.2)).of_eq (fun _ => by simp only [w]) (by
        --> x : X
        --> ⊢ ov (2 * a) (m x.1 0) (2 * a) (m x.2 0) * (ov (2 * a) (m x.1 1) (2 * a) (m x.2 1) * ov (2 * a) (m x.1 2) (2 * a) (m x.2 2)) = √(π / (2 * a + 2 * a)) ^ 3 * rexp (-a * ns (x.1 - x.2))
        simp only [ov, m, show 2 * a * (2 * a) / (2 * a + 2 * a) = a by field_simp; ring, reduceIte, Nat.reduceEqDiff, ga]
        --> ⊢ rexp (-a * (x.2.1 - x.1.1) ^ 2) * √(π / (2 * a + 2 * a)) * (rexp (-a * (x.2.2.1 - x.1.2.1) ^ 2) * √(π / (2 * a + 2 * a)) * (rexp (-a * (x.2.2.2 - x.1.2.2) ^ 2) * √(π / (2 * a + 2 * a)))) = …
        rw [ns_comm]; simp only [ns, mul_add, exp_add, Prod.fst_sub, Prod.snd_sub]; ring)) (by fun_prop) G
    --> this : ∫ (x : X), √(π / (2 * a + 2 * a)) ^ 3 * rexp (-a * ns (x.1 - x.2)) * (g x.1 * g x.2) = ∫ (t : P) (x : X), w (x, t).1.1 (x, t).2 * w (x, t).1.2 (x, t).2 * (g x.1 * g x.2)
    simp only [mul_assoc (_ ^ 3), integral_const_mul] at this
    --> this : √(π / (2 * a + 2 * a)) ^ 3 * ∫ (a_1 : X), rexp (-a * ns (a_1.1 - a_1.2)) * (g a_1.1 * g a_1.2) = ∫ (t : P) (x : X), w x.1 t * w x.2 t * (g x.1 * g x.2)
    refine nonneg_of_mul_nonneg_right (this ▸ integral_nonneg fun z => ?_) (show 0 < √(π / (2 * a + 2 * a)) ^ 3 by positivity)
    --> z : P  ⊢ 0 z ≤ ∫ (x : X), w x.1 z * w x.2 z * (g x.1 * g x.2)
    simp only [mul_mul_mul_comm (w _ _)]
    --> ⊢ 0 z ≤ ∫ (x : X), w x.1 z * g x.1 * (w x.2 z * g x.2)
    exact (mul_self_nonneg _).trans_eq (integral_prod_mul (fun x => w x z * g x) fun x => w x z * g x).symm
  let k (t : ℝ) := (1 - exp (-t ^ 2)) / t ^ 2
  have k0 (t) : 0 ≤ k t := div_nonneg (by simp [sq_nonneg]) (sq_nonneg _)
  have km : Measurable k := by fun_prop
  have ki : Integrable k := (integrable_inv_one_add_sq.const_mul 2).mono' km.aestronglyMeasurable (ae_of_all _ fun t => by
    --> t : ℝ  ⊢ ‖k t‖ ≤ 2 * (1 + t ^ 2)⁻¹
    rw [norm_of_nonneg (k0 t)]; refine div_le_of_le_mul₀ (sq_nonneg _) (by positivity) ?_
    --> ⊢ 1 - rexp (-t ^ 2) ≤ 2 * (1 + t ^ 2)⁻¹ * t ^ 2
    rw [mul_right_comm, le_mul_inv_iff₀ (by positivity)]; /-> ⊢ (1 - rexp (-t ^ 2)) * (1 + t ^ 2) ≤ 2 * t ^ 2 -/ nlinarith [add_one_le_exp (-t ^ 2), mul_nonneg (exp_pos (-t ^ 2)).le (sq_nonneg t)])
  have kp : 0 < ∫ t, k t := (integral_pos_iff_support_of_nonneg k0 ki).2 (lt_of_lt_of_le (by simp) (measure_mono (s := Set.Ioi 0) fun t (h : 0 < t) =>
    (div_pos (by simp; positivity) (by positivity)).ne'))
  have := fubini (K := fun p : X × ℝ => √(ns (p.1.1 - p.1.2)) ^ 2 * k (√(ns (p.1.1 - p.1.2)) * p.2)) (k := fun x => (∫ t, k t) * √(ns (x.1 - x.2)))
    (by fun_prop) (fun p => mul_nonneg (sq_nonneg _) (k0 _)) (fun x => by
      --> x : X
      --> ⊢ HI volume (fun t => √(ns ((x, t).1.1 - (x, t).1.2)) ^ 2 * k (√(ns ((x, t).1.1 - (x, t).1.2)) * (x, t).2)) ((∫ (t : ℝ), k t) * √(ns (x.1 - x.2)))
      rcases (sqrt_nonneg (ns (x.1 - x.2))).eq_or_lt with h | h
      --> h : 0 = √(ns (x.1 - x.2))
      · simp [← h, HI]
      --> h : 0 < √(ns (x.1 - x.2))
      · refine ((hi (ki.comp_mul_left' h.ne')).smul (√(ns (x.1 - x.2)) ^ 2)).of_eq (fun _ => rfl) ?_
        --> ⊢ √(ns (x.1 - x.2)) ^ 2 * ∫ (x_1 : ℝ), k (√(ns (x.1 - x.2)) * x_1) = (∫ (t : ℝ), k t) * √(ns (x.1 - x.2))
        rw [Measure.integral_comp_mul_left, abs_inv, abs_of_pos h, smul_eq_mul]; field_simp) (by fun_prop) G
  --> this : ∫ (x : X), (∫ (t : ℝ), k t) * √(ns (x.1 - x.2)) * (g x.1 * g x.2) = ∫ (t : ℝ) (x : X), √(ns ((x, t).1.1 - (x, t).1.2)) ^ 2 * k (√(ns ((x, t).1.1 - (x, t).1.2)) * (x, t).2) * (g x.1 * g x.2)
  simp only [mul_assoc (∫ t, k t), integral_const_mul] at this
  --> this : (∫ (t : ℝ), k t) * ∫ (a : X), √(ns (a.1 - a.2)) * (g a.1 * g a.2) = ∫ (t : ℝ) (x : X), √(ns (x.1 - x.2)) ^ 2 * k (√(ns (x.1 - x.2)) * t) * (g x.1 * g x.2)
  refine nonpos_of_mul_nonpos_right (this.trans_le (integral_nonpos fun t => ?_)) kp
  --> t : ℝ  ⊢ ∫ (x : X), √(ns (x.1 - x.2)) ^ 2 * k (√(ns (x.1 - x.2)) * t) * (g x.1 * g x.2) ≤ 0 t
  rcases eq_or_ne t 0 with rfl | t0
  --> ⊢ ∫ (x : X), √(ns (x.1 - x.2)) ^ 2 * k (√(ns (x.1 - x.2)) * 0) * (g x.1 * g x.2) ≤ 0 0
  · simp [k]
  --> t0 : t ≠ 0
  have gi := hi (c.1.integrable_of_hasCompactSupport (μ := volume) c.2)
  --> gi : HI volume g (∫ (x : P), g x)
  have H := (hi ((Continuous.mul (f := fun x : X => exp (-t ^ 2 * ns (x.1 - x.2))) (by fun_prop) G.1).integrable_of_hasCompactSupport (μ := volume) G.2.mul_left))
  --> H : HI volume ((fun x => rexp (-t ^ 2 * ns (x.1 - x.2))) * fun x => g x.1 * g x.2) (∫ (x : X), ((fun x => rexp (-t ^ 2 * ns (x.1 - x.2))) * fun x => g x.1 * g x.2) x)
  refine ((((gi.prod gi).sub H).smul (1 / t ^ 2)).of_eq (fun x => ?_) rfl).2.trans_le (mul_nonpos_of_nonneg_of_nonpos (by positivity) ?_)
  --> x : P × P
  --> ⊢ 1 / t ^ 2 * (g x.1 * g x.2 - ((fun x => rexp (-t ^ 2 * ns (x.1 - x.2))) * fun x => g x.1 * g x.2) x) = …
  · simp only [k, mul_pow, sq_sqrt (ns_nonneg _), Pi.mul_apply]
    --> ⊢ 1 / t ^ 2 * (g x.1 * g x.2 - rexp (-t ^ 2 * ns (x.1 - x.2)) * (g x.1 * g x.2)) = ns (x.1 - x.2) * ((1 - rexp (-(ns (x.1 - x.2) * t ^ 2))) / (ns (x.1 - x.2) * t ^ 2)) * (g x.1 * g x.2)
    rcases eq_or_ne (ns (x.1 - x.2)) 0 with h | h
    --> h : ns (x.1 - x.2) = 0
    · simp [h]
    --> h : ns (x.1 - x.2) ≠ 0
    · field_simp
  --> ⊢ ((∫ (x : P), g x) * ∫ (x : P), g x) - ∫ (x : X), ((fun x => rexp (-t ^ 2 * ns (x.1 - x.2))) * fun x => g x.1 * g x.2) x ≤ 0
  · rw [z, zero_mul, sub_nonpos]; /-> ⊢ 0 ≤ ∫ (x : X), ((fun x => rexp (-t ^ 2 * ns (x.1 - x.2))) * fun x => g x.1 * g x.2) x -/ exact pd (by positivity)

lemma orb_ok (F : Facts) : Sq orb ∧ HI volume (fun x => orb x ^ 2) 1 ∧ ∃ m ≤ spread, HI volume (fun x => ns x * orb x ^ 2) m := by
  obtain ⟨p, n0, sp⟩ := F.orb_
  --> p : ∀ i < norb, ∀ d < 3, 0 < orba i d;  n0 : 0 < orbn
  --> sp : ∑ i ∈ range norb, ∑ j ∈ range norb, orbs i j * ∑ d ∈ range 3, 1 / (2 * (orba i d + orba j d)) ≤ spread * orbn
  have H (n : ℕ → ℕ) : HI volume (fun x : P => x.1 ^ n 0 * x.2.1 ^ n 1 * x.2.2 ^ n 2 * orb x ^ 2)
      ((∑ i ∈ range norb, ∑ j ∈ range norb, orbs i j * ∏ d ∈ range 3, mo (orba i d + orba j d) (n d)) / √orbn ^ 2) := by
    simp only [orb, sq (∑ _ ∈ _, _), sum_mul_sum]; simp only [mul_sum, sum_div]
    --> ⊢ HI volume (fun x => ∑ x_1 ∈ range norb, ∑ i ∈ range norb, … * (orbw x_1 / √orbn * g3 (orba x_1) (fun x => 0) x * (orbw i / √orbn * g3 (orba i) (fun x => 0) x))) (∑ x ∈ range norb, ∑ i ∈ range norb, (orbs x i * ∏ d ∈ range 3, mo (orba x d + orba i d) (n d)) / √orbn ^ 2)
    refine HI.sum _ fun i a => HI.sum _ fun j b => ?_
    --> i : ℕ;  a : i ∈ range norb;  j : ℕ;  b : j ∈ range norb
    --> ⊢ HI volume (fun x => … * (orbw i / √orbn * g3 (orba i) (fun x => 0) x * (orbw j / √orbn * g3 (orba j) (fun x => 0) x))) ((orbs i j * ∏ d ∈ range 3, mo (orba i d + orba j d) (n d)) / √orbn ^ 2)
    have h (d) (k : d < 3) := ga_mo (add_pos (p i (mem_range.1 a) d k) (p j (mem_range.1 b) d k)) 0 (n d)
    --> h : ∀ d < 3, HI volume (fun x => (x - 0) ^ n d * ga (orba i d + orba j d) 0 x) (mo (orba i d + orba j d) (n d) * √(π / (orba i d + orba j d)))
    exact (((h 0 (by simp)).prod ((h 1 (by simp)).prod (h 2 (by simp)))).smul (orbw i * orbw j / √orbn ^ 2)).of_eq
      (fun x => by simp only [g3, ga_add, sub_zero]; ring) (by simp only [orbs, prod_range_succ, prod_range_zero]; ring)
  rw [sq_sqrt n0.le] at H
  --> H : ∀ (n : ℕ → ℕ), HI volume … (… / orbn)
  refine ⟨Sq.sum _ fun i a => (g3_sq (p i (mem_range.1 a)) _).smul _, (H 0).of_eq (by simp) (by simpa [mo, orbn] using n0.ne'), _, (div_le_iff₀ n0).2 sp, ?_⟩
  --> ⊢ HI volume (fun x => ns x * orb x ^ 2) ((∑ i ∈ range norb, ∑ j ∈ range norb, orbs i j * ∑ d ∈ range 3, 1 / (2 * (orba i d + orba j d))) / orbn)
  refine (HI.sum (range 3) fun k _ => H fun d => if d = k then 2 else 0).of_eq (fun x => by simp [sum_range_succ, ns]; ring) ?_
  --> ⊢ ∑ i ∈ range 3, (∑ i_1 ∈ range norb, ∑ j ∈ range norb, orbs i_1 j * ∏ d ∈ range 3, mo (orba i_1 d + orba j d) (if d = i then 2 else 0)) / orbn = … / orbn
  simp [sum_range_succ, prod_range_succ, mo, mul_add (orbs _ _), sum_add_distrib, add_div]
lemma orb_neg (x : P) : orb (-x) = orb x := by simp [orb, g3, ga_neg]

/-- The second electron projected on the orbital. -/
def proj (f : X → ℝ) (x : P) : ℝ := ∫ y, orb y * f (x, y)
lemma CC.slice {f : X → ℝ} (h : CC f) (y : P) : CC fun x => f (x, y) :=
  ⟨h.1.comp (by fun_prop), HasCompactSupport.intro (h.2.image continuous_fst) fun x k => image_eq_zero_of_notMem_tsupport fun m => k ⟨_, m, rfl⟩⟩
lemma CC.dom (F : Facts) {f : X → ℝ} (h : CC f) : ∃ b : P → ℝ, Integrable b ∧ ∀ x y, ‖orb y * f (x, y)‖ ≤ b y := by
  obtain ⟨C, b⟩ := (CC.bd (f := fun p : X => orb p.2 * f p) ⟨(orb_ok F).1.1.snd'.mul h.1, h.2.mul_left⟩).2
  --> C : ℝ;  b : ∀ (x : X), |(fun p => orb p.2 * f p) x| ≤ C
  have k : IsCompact (Prod.snd '' tsupport f) := h.2.image continuous_snd
  refine ⟨_, (integrableOn_const (C := C) k.measure_ne_top).integrable_indicator k.measurableSet, fun x y => ?_⟩
  --> x y : P  ⊢ ‖orb y * f (x, y)‖ ≤ (Prod.snd '' tsupport f).indicator (fun x => C) y
  by_cases m : y ∈ Prod.snd '' tsupport f
  --> m : y ∈ Prod.snd '' tsupport f
  · rw [Set.indicator_of_mem m]; /-> ⊢ ‖orb y * f (x, y)‖ ≤ C -/ exact b (x, y)
  --> m : y ∉ Prod.snd '' tsupport f
  · rw [Set.indicator_of_notMem m, image_eq_zero_of_notMem_tsupport (f := f) fun k => m ⟨_, k, rfl⟩]; /-> ⊢ ‖orb y * 0‖ ≤ 0 -/ simp
lemma CC.proj (F : Facts) {f : X → ℝ} (h : CC f) : CC (proj f) := by
  obtain ⟨b, i, l⟩ := h.dom F
  --> b : P → ℝ;  i : Integrable b volume;  l : ∀ (x y : P), ‖orb y * f (x, y)‖ ≤ b y
  have := h.1; have := (orb_ok F).1.1
  --> this✝ : Continuous f;  this : Continuous orb
  refine ⟨continuous_of_dominated (fun x => Continuous.aestronglyMeasurable (by fun_prop)) (fun x => ae_of_all _ (l x)) i (ae_of_all _ fun y => by fun_prop),
    HasCompactSupport.intro (h.2.image continuous_fst) fun x k => ?_⟩
  --> x : P;  k : x ∉ Prod.fst '' tsupport f  ⊢ KH.proj f x = 0
  have z (y) : f (x, y) = 0 := image_eq_zero_of_notMem_tsupport fun m => k ⟨_, m, rfl⟩
  simp [KH.proj, z]
lemma proj_ld (F : Facts) {f f' : X → ℝ} (h : CC f) (h' : CC f') {e : P} (d : LD (e, 0) f f') : LD e (proj f) (proj f') := fun x => by
  --> ⊢ HasDerivAt (fun t => proj f (x + t • e)) (proj f' x) 0
  obtain ⟨b, i, l⟩ := h.dom F; obtain ⟨b', i', l'⟩ := h'.dom F
  --> b : P → ℝ;  i : Integrable b volume;  l : ∀ (x y : P), ‖orb y * f (x, y)‖ ≤ b y;  b' : P → ℝ
  --> i' : Integrable b' volume;  l' : ∀ (x y : P), ‖orb y * f' (x, y)‖ ≤ b' y
  have := h.1; have := h'.1; have := (orb_ok F).1.1
  --> this✝¹ : Continuous f;  this✝ : Continuous f';  this : Continuous orb
  simpa [proj] using (hasDerivAt_integral_of_dominated_loc_of_deriv_le (x₀ := (0 : ℝ)) (F := fun t y => orb y * f (x + t • e, y)) (F' := fun t y => orb y * f' (x + t • e, y))
    Filter.univ_mem (.of_forall fun t => Continuous.aestronglyMeasurable (by fun_prop)) (i.mono' (Continuous.aestronglyMeasurable (by fun_prop)) (ae_of_all _ (l _)))
    (Continuous.aestronglyMeasurable (by fun_prop)) (ae_of_all _ fun y t _ => l' _ y) i' (ae_of_all _ fun y t _ => by simpa using (d.at (x, y) t).const_mul (orb y))).2
lemma proj_hi (F : Facts) {f : X → ℝ} (h : Sq f) {g : P → ℝ} (k : Sq g) : HI volume (fun p : X => g p.1 * orb p.2 * f p) (∫ x, g x * proj f x) := by
  have i := (k.prod (orb_ok F).1).int h
  --> i : Integrable (fun x => g x.1 * orb x.2 * f x) volume
  exact ⟨i, (integral_prod _ i).trans (by simp only [mul_assoc, integral_const_mul, proj])⟩
lemma pythagoras (F : Facts) {f : X → ℝ} (h : Sq f) (c : CC f) {w : P → ℝ} (b : Bd w) :
    HI volume (fun y => ∫ x, w x * (f (x, y) - orb y * proj f x) ^ 2) ((∫ p : X, w p.1 * f p ^ 2) - ∫ x, w x * proj f x ^ 2) := by
  have a := (c.proj F).l2
  --> a : Sq (proj f)
  exact HI.inner' (F := fun p : X => w p.1 * (f p - orb p.2 * proj f p.1) ^ 2) ((((hi ((b.comp continuous_fst).int h.sq)).sub ((proj_hi F h (a.bd b)).smul 2)).add
    ((hi (b.int a.sq)).prod (orb_ok F).2.1)).of_eq (fun p => by ring) (by simp only [sq, mul_assoc]; /-> ⊢ ((∫ (x : P × P), w x.1 * (f x * f x)) - 2 * ∫ (x : P), w x * (proj f x * proj f x)) + (∫ (x : P), w x * (proj f x * proj f x)) * 1 = (∫ (p : X), w p.1 * (f p * f p)) - ∫ (x : P), w x * (proj f x * proj f x) -/ ring))

def gavg (c : Ctr) (a : ℝ) (x : X) : ℝ := ∫ t, exp (-a * ds c (x, t)) ∂ph
lemma gavg_V (a : ℝ) (x : X) : gavg cV a x = ga a 0 x.1.1 * ga a 0 x.1.2.1 * prof a x.1.2.2 := by
  simp only [gavg, ds_V, mul_add, exp_add, integral_const_mul, prof, ga, sub_zero, amp_eq]
lemma rs_hi (F : Facts) (c : Ctr) {q : ℕ} (hq : q < 7) {f g : X → ℝ} (hf : Sq f) (hg : Sq g) :
    HI mt (fun y => rs q (ds c y) * (f y.1 * g y.1)) (∑ k ∈ range (xn (q - 3)), xc q k * ∫ x, gavg c (xa (q - 3) k) x * (f x * g x)) := by
  simp only [rs, sum_mul, mul_assoc (xc _ _)]
  --> ⊢ HI mt (fun y => ∑ x ∈ range (xn (q - 3)), xc q x * (rexp (-xa (q - 3) x * ds c y) * (f y.1 * g y.1))) …
  refine HI.sum _ fun k hk => HI.smul ?_ _
  --> k : ℕ;  hk : k ∈ range (xn (q - 3))
  --> ⊢ HI mt (fun y => rexp (-xa (q - 3) k * ds c y) * (f y.1 * g y.1)) (∫ (x : X), …)
  have b : Bd fun y => exp (-xa (q - 3) k * ds c y) := ⟨by fun_prop, 1, fun y => by
    --> y : X × ℝ  ⊢ |(fun y => rexp (-xa (q - 3) k * ds c y)) y| ≤ 1
    simpa using mul_nonneg ((F.sums_ q hq).1 k (mem_range.1 hk)).le (show 0 ≤ ds c y from ns_nonneg _)⟩
  have i := b.int (hi (hf.int hg)).up.1
  --> i : Integrable (fun x => rexp (-xa (q - 3) k * ds c x) * (f x.1 * g x.1)) mt
  exact ⟨i, by simpa only [integral_mul_const, gavg] using (hi i).inner.2.symm⟩
def radsum (c : Ctr) (q : ℕ) (f : X → ℝ) : ℝ :=
  (∑ k ∈ range (xn (q - 3)), xc q k * ∫ x, gavg c (xa (q - 3) k) x * (f x * f x)) + eta q 0 * (∫ x, f x * f x) + eta q 1 * (4 * K1 f)
lemma rmaj_hi (F : Facts) (c : Ctr) {q : ℕ} (hq : q < 7) {f : X → ℝ} (h : H1 f) : ∃ A ≤ radsum c q f, HI mt (fun y => rmaj q (ds c y) * f y.1 ^ 2) A := by
  obtain ⟨a, H, l⟩ := hardy_ctr c h
  --> a : ℝ;  H : HI mt (fun y => 1 / ds c y * f y.1 ^ 2) a;  l : a ≤ 4 * K1 f
  have : 0 ≤ eta q 1 := le_trans (by unfold tiny; split_ifs <;> positivity) ((F.sums_ q hq).2.2.2 1 (by simp))
  exact ⟨_, add_le_add le_rfl (mul_le_mul_of_nonneg_left l this),
    (((rs_hi F c hq h.l2 h.l2).add ((hi (h.l2.int h.l2)).up.smul (eta q 0))).add (H.smul (eta q 1))).of_eq (fun y => by rw [rmaj]; ring) rfl⟩
lemma cou_le (F : Facts) (c : Ctr) (q : ℕ) (hq : q < 2 ∨ q = 5) {f : X → ℝ} (h : H1 f) : sig q * ∫ x, cou c x * (f x * f x) ≤ radsum c q f := by
  obtain ⟨A, l, H⟩ := rmaj_hi F c (q := q) (by omega) h
  --> A : ℝ;  l : A ≤ radsum c q f;  H : HI mt (fun y => rmaj q (ds c y) * f y.1 ^ 2) A
  refine (((cou_hi c h h.l2).smul _).le_ae H ((ds_ae c).mono fun y p => ?_)).trans l
  --> y : X × ℝ;  p : 0 < ds c y  ⊢ sig q * (1 / √(ds c y) * (f y.1 * f y.1)) ≤ rmaj q (ds c y) * f y.1 ^ 2
  have := (radial F p).1 q (by omega) (by omega) (by omega)
  --> this : (sig q * (1 / √(ds c y)) + if q = 3 then rs 4 (ds c y) ^ 2 else 0) ≤ rmaj q (ds c y)
  rw [if_neg (by omega)] at this; /-> this : sig q * (1 / √(ds c y)) + 0 ≤ rmaj q (ds c y) -/ linarith [mul_le_mul_of_nonneg_right this (sq_nonneg (f y.1))]

lemma pair_bound (F : Facts) {x y : P} (p : 0 < ns (x - y)) : ucore (ns x) + ucore (ns y) - 2 * uoff ≤ 1 / √(ns (x - y)) := by
  have t : √(ns (x - y)) ≤ √(ns x) + √(ns y) := by
    simpa [EuclideanSpace.norm_eq, Fin.sum_univ_three, ns] using norm_sub_le !₂[x.1, x.2.1, x.2.2] !₂[y.1, y.2.1, y.2.2]
  have c (x : P) : ∃ i < nrg + 1, ucore (ns x) - uoff ≤ unodes i ∧ (i < nrg → √(ns x) ≤ rgrid (i + 1)) := by
    have u {i} (h : i < nrg + 1) (l : rgrid i ≤ √(ns x)) := sub_le_sub_right (ucore_anti F ((le_sqrt (F.pair_.2 i h).1 (ns_nonneg x)).1 l)) uoff
    --> u : ∀ {i : ℕ}, i < nrg + 1 → rgrid i ≤ √(ns x) → ucore (ns x) - uoff ≤ ucore (rgrid i ^ 2) - uoff
    rcases le_or_gt (rgrid nrg) √(ns x) with l | l
    --> l : rgrid nrg ≤ √(ns x)
    · exact ⟨nrg, by simp, u (by simp) l, by simp⟩
    --> l : √(ns x) < rgrid nrg
    · obtain ⟨i, h, a, b⟩ := find_cell rgrid (by simp [F.pair_.1]) _ l
      --> i : ℕ;  h : i < nrg;  a : rgrid i ≤ √(ns x);  b : √(ns x) < rgrid (i + 1)
      exact ⟨i, by omega, u (by omega) a, fun _ => b.le⟩
  obtain ⟨i, hi, a, a'⟩ := c x; obtain ⟨j, hj, b, b'⟩ := c y
  --> i : ℕ;  hi : i < nrg + 1;  a : ucore (ns x) - uoff ≤ unodes i;  a' : i < nrg → √(ns x) ≤ rgrid (i + 1)
  --> j : ℕ;  hj : j < nrg + 1;  b : ucore (ns y) - uoff ≤ unodes j;  b' : j < nrg → √(ns y) ≤ rgrid (j + 1)
  refine le_trans (by linarith) (((F.pair_.2 i hi).2 j hj).trans ?_)
  --> ⊢ (if i < nrg ∧ j < nrg then 1 / (rgrid (i + 1) + rgrid (j + 1)) else 0) ≤ 1 / √(ns (x - y))
  split_ifs with h
  --> h : i < nrg ∧ j < nrg  ⊢ 1 / (rgrid (i + 1) + rgrid (j + 1)) ≤ 1 / √(ns (x - y))
  · exact one_div_le_one_div_of_le (sqrt_pos.2 p) (t.trans (add_le_add (a' h.1) (b' h.2)))
  --> h : ¬(i < nrg ∧ j < nrg)  ⊢ 0 ≤ 1 / √(ns (x - y))
  · positivity

lemma screened (F : Facts) {v : X → ℝ} (h : H1 v) (c : CC v) (s : Sym v) (z : ∫ x, orb x * screen 1 (ns x) * proj v x = 0) :
    2 * ∫ x, screen 1 (ns x) * proj v x ^ 2 ≤ ∫ x, cou cW x * (v x * v x) := by
  obtain ⟨o2, o1, m, ms, om⟩ := orb_ok F
  --> o2 : Sq orb;  o1 : HI volume (fun x => orb x ^ 2) 1;  m : ℝ;  ms : m ≤ spread
  --> om : HI volume (fun x => ns x * orb x ^ 2) m
  have a := c.proj F; have ac := a.1; have oc := o2.1; have ub := screen_bd F
  --> a : CC (proj v);  ac : Continuous (proj v);  oc : Continuous orb;  ub : Bd fun x => screen 1 (ns x)
  have u1 (x : P) : screen 1 (ns x) ^ 2 * (ns x + spread) ≤ 1 := by
    obtain ⟨_, _, _, _, _, s0, e0, e1, _⟩ := F.gap_
    --> left✝⁴ : 0 ≤ Zc;  left✝³ : 0 < theta;  left✝² : 0 ≤ share;  left✝¹ : share ≤ 1
    --> left✝ : ∀ k < np 13, 0 < corer k ∧ 0 ≤ corew k;  s0 : 0 < spread;  e0 : eta 6 0 = 0;  e1 : eta 6 1 = 0
    --> right✝ : (∀ k < xn 2, 0 ≤ xc 5 k) ∧ ∀ k < xn 3, xc 6 k ≤ 0
    have p : 0 < ns x + spread := by linarith [ns_nonneg x]
    have e : rs 6 (ns x + spread) = -screen 1 (ns x) := by
      simp only [rs, screen, scn, scc, sca, one_ne_zero, if_false, ← sum_neg_distrib, mul_add, exp_add, Nat.reduceSub]; congr! 1; /-> x✝ : ℕ;  a✝ : x✝ ∈ range (xn 3)  ⊢ xc 6 x✝ * (rexp (-xa 3 x✝ * ns x) * rexp (-xa 3 x✝ * spread)) = -(-xc 6 x✝ * rexp (-xa 3 x✝ * spread) * rexp (-xa 3 x✝ * ns x)) -/ ring
    have : screen 1 (ns x) ≤ 1 / √(ns x + spread) := by simpa [sig, rmaj, e, e0, e1] using (radial F p).1 6
    have := pow_le_pow_left₀ (screen_nonneg F _) this 2
    --> this : screen 1 (ns x) ^ 2 ≤ (1 / √(ns x + spread)) ^ 2
    rwa [div_pow, sq_sqrt p.le, one_pow, le_div_iff₀ p] at this
  have u0 (x : P) := screen_nonneg F (ns x)
  --> u0 : ∀ (x : P), 0 ≤ screen 1 (ns x)
  have H1 := proj_hi F h.l2 (a.l2.bd ub)
  --> H1 : HI volume (fun p => screen 1 (ns p.1) * proj v p.1 * orb p.2 * v p) (∫ (x : P), screen 1 (ns x) * proj v x * proj v x)
  obtain ⟨u, hu⟩ : ∃ u : P → ℝ, ∀ x, screen 1 (ns x) = u x := ⟨_, fun _ => rfl⟩
  simp only [hu] at *; have uc : Continuous u := ub.1
  --> z : ∫ (x : P), orb x * u x * proj v x = 0;  ub : Bd fun x => u x
  --> u1 : ∀ (x : P), u x ^ 2 * (ns x + spread) ≤ 1;  u0 : ∀ (x : P), 0 ≤ u x
  --> H1 : HI volume (fun p => u p.1 * proj v p.1 * orb p.2 * v p) (∫ (x : P), u x * proj v x * proj v x)
  --> hu : ∀ (x : P), True  ⊢ 2 * ∫ (x : P), u x * proj v x ^ 2 ≤ ∫ (x : X), cou cW x * (v x * v x)
  have I {w : P → ℝ} (k : Continuous w) : HI volume (fun x => w x * proj v x * proj v x) _ := hi (((k.mul ac).mul ac).integrable_of_hasCompactSupport a.2.mul_left)
  --> I : ∀ {w : P → ℝ}, Continuous w → HI volume (fun x => w x * proj v x * proj v x) (∫ (x : P), w x * proj v x * proj v x)
  obtain ⟨A, A0, H2⟩ := dist_neg (g := fun x => orb x * u x * proj v x) ⟨by fun_prop, a.2.mul_left⟩ z
  --> A : ℝ;  A0 : A ≤ 0
  --> H2 : HI volume (fun x => √(ns (x.1 - x.2)) * (orb x.1 * u x.1 * proj v x.1 * (orb x.2 * u x.2 * proj v x.2))) A
  let G (p : X) := √(ns (p.1 - p.2)) * (u p.1 * proj v p.1 * orb p.2) ^ 2
  have G0 (p) : 0 ≤ G p := by positivity
  have I1 := I (w := fun x => u x ^ 3 * ns x + u x) (by fun_prop); have I2 := I (w := fun x => u x ^ 3) (by fun_prop)
  --> I1 : HI volume (fun x => (u x ^ 3 * ns x + u x) * proj v x * proj v x) (∫ (x : P), (u x ^ 3 * ns x + u x) * proj v x * proj v x)
  --> I2 : HI volume (fun x => u x ^ 3 * proj v x * proj v x) (∫ (x : P), u x ^ 3 * proj v x * proj v x)
  have M := (I1.prod o1).add (I2.prod om)
  --> M : HI (volume.prod volume) (fun x => (u x.1 ^ 3 * ns x.1 + u x.1) * proj v x.1 * proj v x.1 * orb x.2 ^ 2 + u x.1 ^ 3 * proj v x.1 * proj v x.1 * (ns x.2 * orb x.2 ^ 2)) ((∫ (x : P), (u x ^ 3 * ns x + u x) * proj v x * proj v x) * 1 + (∫ (x : P), u x ^ 3 * proj v x * proj v x) * m)
  have GM (p : X) : G p + G (p.1, -p.2) ≤ (u p.1 ^ 3 * ns p.1 + u p.1) * proj v p.1 * proj v p.1 * orb p.2 ^ 2 + u p.1 ^ 3 * proj v p.1 * proj v p.1 * (ns p.2 * orb p.2 ^ 2) := by
    have e : ns p.1 = (√(ns (p.1 - p.2)) ^ 2 + √(ns (p.1 - -p.2)) ^ 2) / 2 - ns p.2 := by simp only [sq_sqrt (ns_nonneg _)]; simp [ns]; /-> ⊢ p.1.1 ^ 2 + p.1.2.1 ^ 2 + p.1.2.2 ^ 2 = ((p.1.1 - p.2.1) ^ 2 + (p.1.2.1 - p.2.2.1) ^ 2 + (p.1.2.2 - p.2.2.2) ^ 2 + ((p.1.1 + p.2.1) ^ 2 + (p.1.2.1 + p.2.2.1) ^ 2 + (p.1.2.2 + p.2.2.2) ^ 2)) / 2 - (p.2.1 ^ 2 + p.2.2.1 ^ 2 + p.2.2.2 ^ 2) -/ ring
    have q (r : ℝ) := mul_nonneg (u0 p.1) (sq_nonneg ((u p.1 * r - 1) * proj v p.1 * orb p.2))
    --> q : ∀ (r : ℝ), 0 ≤ u p.1 * ((u p.1 * r - 1) * proj v p.1 * orb p.2) ^ 2
    simp only [G, orb_neg]; rw [e]; /-> ⊢ √(ns (p.1 - p.2)) * (u p.1 * proj v p.1 * orb p.2) ^ 2 + √(ns (p.1 - -p.2)) * (u p.1 * proj v p.1 * orb p.2) ^ 2 ≤ (u p.1 ^ 3 * ((√(ns (p.1 - p.2)) ^ 2 + √(ns (p.1 - -p.2)) ^ 2) / 2 - ns p.2) + u p.1) * proj v p.1 * proj v p.1 * orb p.2 ^ 2 + … -/ linarith [q √(ns (p.1 - p.2)), q √(ns (p.1 - -p.2))]
  have H3 : HI volume G _ := hi (M.1.mono' (Continuous.aestronglyMeasurable (by fun_prop)) (ae_of_all _ fun p => by rw [norm_of_nonneg (G0 p)]; /-> p : P × P  ⊢ G p ≤ (u p.1 ^ 3 * ns p.1 + u p.1) * proj v p.1 * proj v p.1 * orb p.2 ^ 2 + u p.1 ^ 3 * proj v p.1 * proj v p.1 * (ns p.2 * orb p.2 ^ 2) -/ linarith [GM p, G0 (p.1, -p.2)]))
  --> H3 : HI volume G (∫ (x : X), G x)
  have : (volume : Measure P).IsNegInvariant := Measure.IsAddHaarMeasure.isNegInvariant_of_regular _
  have l1 := (H3.add (H3.comp ((MeasurePreserving.id _).prod (Measure.measurePreserving_neg _)))).le M GM
  --> l1 : (∫ (x : X), G x) + ∫ (x : X), G x ≤ (∫ (x : P), (u x ^ 3 * ns x + u x) * proj v x * proj v x) * 1 + (∫ (x : P), u x ^ 3 * proj v x * proj v x) * m
  have l2 := (I1.add (I2.smul m)).le ((I uc).smul 2) fun x => by
    --> x : P
    --> ⊢ (u x ^ 3 * ns x + u x) * proj v x * proj v x + m * (u x ^ 3 * proj v x * proj v x) ≤ 2 * (u x * proj v x * proj v x)
    have : u x ^ 2 * (ns x + m) ≤ 1 := le_trans (by gcongr) (u1 x)
    linarith [mul_le_mul_of_nonneg_left this (mul_nonneg (u0 x) (sq_nonneg (proj v x)))]
  --> l2 : (∫ (x : P), (u x ^ 3 * ns x + u x) * proj v x * proj v x) + m * ∫ (x : P), u x ^ 3 * proj v x * proj v x ≤ 2 * ∫ (x : P), u x * proj v x * proj v x
  have H4 := (H1.smul 2).sub H3
  --> H4 : HI volume (fun x => 2 * (u x.1 * proj v x.1 * orb x.2 * v x) - G x) ((2 * ∫ (x : P), u x * proj v x * proj v x) - ∫ (x : X), G x)
  have l3 := ((H4.add (H4.comp mp_swap)).sub (H2.smul 2)).le_ae (hi (cou_int cW h h.l2)) ((ns_ae continuous_id).mono fun p k => by
    --> p : X;  k : 0 < ns (p.1 - id p.2)
    --> ⊢ 2 * (u p.1 * proj v p.1 * orb p.2 * v p) - G p + (2 * (u (Prod.swap p).1 * proj v (Prod.swap p).1 * orb (Prod.swap p).2 * v (Prod.swap p)) - G (Prod.swap p)) - 2 * (√(ns (p.1 - p.2)) * (orb p.1 * u p.1 * proj v p.1 * (orb p.2 * u p.2 * proj v p.2))) ≤ cou cW p * (v p * v p)
    have r := sqrt_pos.2 k
    --> r : 0 < √(ns (p.1 - id p.2))
    simp only [G, s.1, Prod.fst_swap, Prod.snd_swap, ns_comm p.2, cou_W, id] at r ⊢
    --> r : 0 < √(ns (p.1 - p.2))
    --> ⊢ … - √(ns (p.1 - p.2)) * (u p.1 * proj v p.1 * orb p.2) ^ 2 + (2 * (u p.2 * proj v p.2 * orb p.1 * v p) - √(ns (p.1 - p.2)) * (u p.2 * proj v p.2 * orb p.1) ^ 2) - … ≤ 1 / √(ns (p.1 - p.2)) * (v p * v p)
    rw [one_div_mul_eq_div, le_div_iff₀ r]
    --> ⊢ (… - …) * √(ns (p.1 - p.2)) ≤ v p * v p
    linarith [sq_nonneg (v p - √(ns (p.1 - p.2)) * (u p.1 * proj v p.1 * orb p.2 + u p.2 * proj v p.2 * orb p.1))])
  --> l3 : ((2 * ∫ (x : P), u x * proj v x * proj v x) - ∫ (x : X), G x) + ((2 * ∫ (x : P), u x * proj v x * proj v x) - ∫ (x : X), G x) - 2 * A ≤ ∫ (x : X), cou cW x * (v x * v x)
  simp only [sq, ← mul_assoc] at l1 l2 l3 ⊢; /-> l3 : … ≤ ∫ (x : X), cou cW x * v x * v x  ⊢ 2 * ∫ (x : P), u x * proj v x * proj v x ≤ ∫ (x : X), cou cW x * v x * v x -/ linarith

theorem gap (F : Facts) : Gap (1 - theta) rho fun p => orb p.1 * screen 1 (ns p.1) * orb p.2 := by
  obtain ⟨o2, o1, _⟩ := orb_ok F
  --> o2 : Sq orb;  o1 : HI volume (fun x => orb x ^ 2) 1
  --> right✝ : ∃ m ≤ spread, HI volume (fun x => ns x * orb x ^ 2) m
  have l : Sq fun x => orb x * screen 1 (ns x) := (o2.bd (screen_bd F)).of_eq fun _ => mul_comm ..
  refine ⟨l.prod o2, fun v h cs s z => ?_⟩
  --> v : X → ℝ;  h : H1 v;  cs : HasCompactSupport v;  s : Sym v
  --> z : ∫ (x : X), (fun p => orb p.1 * screen 1 (ns p.1) * orb p.2) x * v x = 0
  --> ⊢ 0 ≤ B (1 - theta) rho v v
  rw [(proj_hi F h.l2 l).2] at z
  --> z : ∫ (x : P), orb x * screen 1 (ns x) * proj v x = 0
  have c : CC v := ⟨h.l2.1, cs⟩
  have cd (k) : CC (D (ax k, 0) v) := ⟨(h.d _).1, cs.fderiv_apply ℝ _⟩
  have a : One (proj v) fun k => proj (D (ax k, 0) v) := ⟨c.proj F, fun k => (cd k).proj F, fun k => proj_ld F c (cd k) (ld_of h.sm _)⟩
  have E1 := one_electron F one_lt_two a fun _ x => by
    --> x✝ : 1 = 1;  x : P  ⊢ proj v (-x) = proj v x
    have : (volume : Measure P).IsNegInvariant := Measure.IsAddHaarMeasure.isNegInvariant_of_regular _
    rw [proj, ← integral_neg_eq_self]; /-> ⊢ ∫ (x_1 : P), orb (-x_1) * v (-x, -x_1) = proj v x -/ simp only [orb_neg, ← Prod.neg_mk, s.2, proj]
  --> E1 : 0 ≤ ((kinc * ∑ k, ∫ (x : P), proj (D (ax k, 0) v) x ^ 2) + ∫ (x : P), well 1 x * proj v x ^ 2) + ow 1 0 * (∫ (x : P), orb x * screen 1 (ns x) * proj v x) ^ 2
  have Pk (k) := pythagoras F (h.d _) (cd k) (Bd.const 1)
  --> Pk : ∀ (k : Fin 3), HI volume (fun y => ∫ (x : P), 1 * (D (ax k, 0) v (x, y) - orb y * proj (D (ax k, 0) v) x) ^ 2) ((∫ (p : X), 1 * D (ax k, 0) v p ^ 2) - ∫ (x : P), 1 * proj (D (ax k, 0) v) x ^ 2)
  simp only [one_mul] at Pk
  --> Pk : ∀ (k : Fin 3), HI volume (fun y => ∫ (x : P), …) ((∫ (p : X), D (ax k, 0) v p ^ 2) - ∫ (x : P), proj (D (ax k, 0) v) x ^ 2)
  set t := ∫ x, orb x * proj v x
  have E0 := ((((HI.sum univ fun k _ => Pk k).smul kinc).add (pythagoras F h.l2 c (well_bd F 0))).add
    ((((hi a.c.l2.sq).sub ((hi (o2.int a.c.l2)).smul (2 * t))).add (o1.smul (t ^ 2))).smul (ow 0 0))).nonneg fun y => by
      --> y : P
      --> ⊢ 0 ≤ ((kinc * ∑ i, ∫ (x : P), (D (ax i, 0) v (x, y) - orb y * proj (D (ax i, 0) v) x) ^ 2) + ∫ (x : P), well 0 x * (v (x, y) - orb y * proj v x) ^ 2) + ow 0 0 * (proj v y ^ 2 - 2 * t * (orb y * proj v y) + t ^ 2 * orb y ^ 2)
      have C {f : X → ℝ} (c : CC f) : CC fun x => f (x, y) - orb y * proj f x :=
        ⟨(c.slice y).1.sub (continuous_const.mul (c.proj F).1), (c.slice y).2.sub (c.proj F).2.mul_left⟩
      have := one_electron F two_pos ⟨C c, fun k => C (cd k), fun k x => HasDerivAt.fun_sub (by simpa using ld_of h.sm (ax k, 0) (x, y)) ((a.ld k x).const_mul _)⟩ (by simp)
      --> this : 0 ≤ ((kinc * ∑ k, ∫ (x : P), (D (ax k, 0) v (x, y) - orb y * proj (D (ax k, 0) v) x) ^ 2) + ∫ (x : P), well 0 x * (v (x, y) - orb y * proj v x) ^ 2) + ow 0 0 * (∫ (x : P), orb x * screen 0 (ns x) * (v (x, y) - orb y * proj v x)) ^ 2
      have e : ∫ x, orb x * screen 0 (ns x) * (v (x, y) - orb y * proj v x) = proj v y - orb y * t :=
        (((hi (o2.int (c.slice y).l2)).sub ((hi (o2.int a.c.l2)).smul (orb y))).of_eq (fun x => by simp [screen, scn, scc, sca]; /-> x : P  ⊢ orb x * v (x, y) - orb y * (orb x * proj v x) = orb x * (v (x, y) - orb y * proj v x) -/ ring)
          (by congr 2; ext x; exact congrArg _ (s.1 (y, x)))).2
      rw [e] at this; /-> this : 0 ≤ … + ow 0 0 * (proj v y - orb y * t) ^ 2 -/ linarith
  --> E0 : 0 ≤ kinc * ∑ i, ((∫ (p : X), D (ax i, 0) v p ^ 2) - ∫ (x : P), proj (D (ax i, 0) v) x ^ 2) + ((∫ (p : X), well 0 p.1 * v p ^ 2) - ∫ (x : P), well 0 x * proj v x ^ 2) + ow 0 0 * (((∫ (x : P), proj v x ^ 2) - 2 * t * ∫ (x : P), orb x * proj v x) + t ^ 2 * 1)
  obtain ⟨Z0, _, h0, h1, R0, _⟩ := F.gap_
  --> Z0 : 0 ≤ Zc;  left✝ : 0 < theta;  h0 : 0 ≤ share;  h1 : share ≤ 1
  --> R0 : ∀ k < np 13, 0 < corer k ∧ 0 ≤ corew k
  --> right✝ : 0 < spread ∧ eta 6 0 = 0 ∧ eta 6 1 = 0 ∧ (∀ k < xn 2, 0 ≤ xc 5 k) ∧ ∀ k < xn 3, xc 6 k ≤ 0
  have W := mul_le_mul_of_nonneg_left (screened F h c s z) (sub_nonneg.2 h1)
  --> W : (1 - share) * (2 * ∫ (x : P), screen 1 (ns x) * proj v x ^ 2) ≤ (1 - share) * ∫ (x : X), cou cW x * (v x * v x)
  have V := mul_le_mul_of_nonneg_left (cou_le F cV 5 (by simp) h) Z0
  --> V : Zc * (sig 5 * ∫ (x : X), cou cV x * (v x * v x)) ≤ Zc * radsum cV 5 v
  have HV : HI volume (fun p : X => vup p.1 * v p ^ 2) (Zc * ∑ k ∈ range (xn 2), xc 5 k * ∫ x, gavg cV (xa 2 k) x * (v x * v x)) := by
    simp only [vup, sum_mul, mul_sum, gavg_V]; refine HI.sum _ fun u hu => ?_
    --> u : ℕ;  hu : u ∈ range (xn 2)
    --> ⊢ HI volume (fun p => Zc * xc 5 u * ga (xa 2 u) 0 p.1.1 * ga (xa 2 u) 0 p.1.2.1 * prof (xa 2 u) p.1.2.2 * v p ^ 2) (Zc * (xc 5 u * ∫ (x : X), ga (xa 2 u) 0 x.1.1 * ga (xa 2 u) 0 x.1.2.1 * prof (xa 2 u) x.1.2.2 * (v x * v x)))
    have p : 0 ≤ xa 2 u := ((F.sums_ 5 (by simp)).1 u (mem_range.1 hu)).le
    have b : Bd fun x : X => ga (xa 2 u) 0 x.1.1 * ga (xa 2 u) 0 x.1.2.1 * prof (xa 2 u) x.1.2.2 :=
      (((ga_bd p 0).comp (by fun_prop)).mul ((ga_bd p 0).comp (by fun_prop))).mul ((prof_bd p).comp (by fun_prop))
    exact (((hi (b.int (h.l2.int h.l2))).smul _).smul _).of_eq (fun x => by ring) rfl
  have H := (hi (((well_bd F 0).comp continuous_fst).int h.l2.sq)).add HV
  --> H : HI volume (fun x => well 0 x.1 * v x ^ 2 + vup x.1 * v x ^ 2) ((∫ (x : P × P), well 0 x.1 * v x ^ 2) + Zc * ∑ k ∈ range (xn 2), xc 5 k * ∫ (x : X), gavg cV (xa 2 k) x * (v x * v x))
  have S := ((H.add (H.comp mp_swap)).add ((hi (h.l2.int h.l2)).smul (rho + 2 * Zc * eta 5 0))).le_ae ((hi (cou_int cW h h.l2)).smul share)
    ((ns_ae continuous_id).mono fun p k => by
      --> p : X;  k : 0 < ns (p.1 - id p.2)
      --> ⊢ well 0 p.1 * v p ^ 2 + vup p.1 * v p ^ 2 + (well 0 (Prod.swap p).1 * v (Prod.swap p) ^ 2 + vup (Prod.swap p).1 * v (Prod.swap p) ^ 2) + (rho + 2 * Zc * eta 5 0) * (v p * v p) ≤ share * (cou cW p * (v p * v p))
      simp only [s.1, well, repel, level, cou_W, Prod.fst_swap, Nat.cast_zero]
      --> ⊢ (share * ucore (ns p.1) + 0 * (1 - share) * screen 1 (ns p.1) - vup p.1 - (rho / 2 + 0 * ow 0 0 + share * uoff + Zc * eta 5 0)) * v p ^ 2 + vup p.1 * v p ^ 2 + ((share * ucore (ns p.2) + 0 * (1 - share) * screen 1 (ns p.2) - vup p.2 - (rho / 2 + 0 * ow 0 0 + share * uoff + Zc * eta 5 0)) * v p ^ 2 + vup p.2 * v p ^ 2) + … ≤ share * (1 / √(ns (p.1 - p.2)) * (v p * v p))
      linarith [mul_le_mul_of_nonneg_left (pair_bound F (x := p.1) (y := p.2) k) (mul_nonneg h0 (sq_nonneg (v p)))])
  --> S : ((∫ (x : P × P), well 0 x.1 * v x ^ 2) + Zc * ∑ k ∈ range (xn 2), xc 5 k * ∫ (x : X), gavg cV (xa 2 k) x * (v x * v x)) + ((∫ (x : P × P), well 0 x.1 * v x ^ 2) + Zc * ∑ k ∈ range (xn 2), xc 5 k * ∫ (x : X), gavg cV (xa 2 k) x * (v x * v x)) + (rho + 2 * Zc * eta 5 0) * ∫ (x : X), v x * v x ≤ share * ∫ (x : X), cou cW x * (v x * v x)
  have e := (hi ((well_bd F 1).int a.c.l2.sq)).eq (((hi ((well_bd F 0).int a.c.l2.sq)).add ((hi ((screen_bd F).int a.c.l2.sq)).smul (1 - share))).sub ((hi a.c.l2.sq).smul (ow 0 0)))
    fun x => by simp only [well, repel, level]; push_cast; /-> x : P  ⊢ (share * ucore (ns x) + 1 * (1 - share) * screen 1 (ns x) - vup x - (rho / 2 + 1 * ow 0 0 + share * uoff + Zc * eta 5 0)) * proj v x ^ 2 = (share * ucore (ns x) + 0 * (1 - share) * screen 1 (ns x) - vup x - (rho / 2 + 0 * ow 0 0 + share * uoff + Zc * eta 5 0)) * proj v x ^ 2 + (1 - share) * (screen 1 (ns x) * proj v x ^ 2) - ow 0 0 * proj v x ^ 2 -/ ring
  --> e : ∫ (x : P), well 1 x * proj v x ^ 2 = ((∫ (x : P), well 0 x * proj v x ^ 2) + (1 - share) * ∫ (x : P), screen 1 (ns x) * proj v x ^ 2) - ow 0 0 * ∫ (x : P), proj v x ^ 2
  have s5 : sig 5 = 1 := by simp [sig]
  simp only [B, KK_self, charge_eq, K1, radsum, s5, kinc, z, sum_sub_distrib, Nat.reduceSub] at V E0 E1 ⊢
  --> V : Zc * (1 * ∫ (x : X), cou cV x * (v x * v x)) ≤ Zc * (((∑ x ∈ range (xn 2), xc 5 x * ∫ (x_1 : X), gavg cV (xa 2 x) x_1 * (v x_1 * v x_1)) + eta 5 0 * ∫ (x : X), v x * v x) + eta 5 1 * (4 * ∑ k, ∫ (x : X), D (ax k, 0) v x ^ 2))
  --> E0 : 0 ≤ ((1 - theta) / 2 - 4 * Zc * eta 5 1) * ((∑ x, ∫ (p : X), D (ax x, 0) v p ^ 2) - ∑ x, ∫ (x_1 : P), proj (D (ax x, 0) v) x_1 ^ 2) + … + …
  --> E1 : 0 ≤ ((((1 - theta) / 2 - 4 * Zc * eta 5 1) * …) + ∫ (x : P), well 1 x * proj v x ^ 2) + ow 1 0 * 0 ^ 2
  --> ⊢ 0 ≤ ((((1 - theta) * ∑ k, ∫ (x : X), D (ax k, 0) v x ^ 2) + ∫ (x : X), cou cW x * (v x * v x)) - 2 * Zc * ∫ (x : X), cou cV x * (v x * v x)) - rho * ∫ (x : X), v x * v x
  linarith [mul_nonneg (F.list_ 0 two_pos).2.2.2.2.1 (sq_nonneg t)]

end KH
end
/-! Correlated Gaussians in two variables, and their integrals. -/
noncomputable section
namespace KH
open MeasureTheory Real Finset Numerics

abbrev R2 := ℝ × ℝ
structure Q where
  (a b c d e f : ℝ)
def Q.ok (q : Q) : Prop := 0 < q.c ∧ q.b ^ 2 < q.a * q.c
def Q.g (q : Q) (x : R2) : ℝ := exp (-(q.a * x.1 ^ 2 + 2 * q.b * x.1 * x.2 + q.c * x.2 ^ 2 + 2 * q.d * x.1 + 2 * q.e * x.2 + q.f))
def Q.add (q r : Q) : Q := ⟨q.a + r.a, q.b + r.b, q.c + r.c, q.d + r.d, q.e + r.e, q.f + r.f⟩
def Q.img (q : Q) (s : ℝ) : Q := ⟨q.a, q.b, q.c, s * q.d, s * q.e, q.f⟩
lemma Q.g_add (q r : Q) (x : R2) : (q.add r).g x = q.g x * r.g x := by simp only [Q.g, Q.add, ← exp_add]; congr 1; /-> ⊢ -((q.a + r.a) * x.1 ^ 2 + 2 * (q.b + r.b) * x.1 * x.2 + (q.c + r.c) * x.2 ^ 2 + 2 * (q.d + r.d) * x.1 + 2 * (q.e + r.e) * x.2 + (q.f + r.f)) = -(q.a * x.1 ^ 2 + 2 * q.b * x.1 * x.2 + q.c * x.2 ^ 2 + 2 * q.d * x.1 + 2 * q.e * x.2 + q.f) + -(r.a * x.1 ^ 2 + 2 * r.b * x.1 * x.2 + r.c * x.2 ^ 2 + 2 * r.d * x.1 + 2 * r.e * x.2 + r.f) -/ ring
lemma Q.ok.add {q r : Q} (h : q.ok) (k : r.ok) : (q.add r).ok := by
  refine ⟨add_pos h.1 k.1, lt_of_mul_lt_mul_left ?_ (mul_pos h.1 k.1).le⟩
  --> ⊢ q.c * r.c * (q.add r).b ^ 2 < q.c * r.c * ((q.add r).a * (q.add r).c)
  simp only [Q.add]
  --> ⊢ q.c * r.c * (q.b + r.b) ^ 2 < q.c * r.c * ((q.a + r.a) * (q.c + r.c))
  linarith [sq_nonneg (q.b * r.c - r.b * q.c), mul_pos (mul_pos (sub_pos.2 h.2) k.1) (add_pos h.1 k.1), mul_pos (mul_pos (sub_pos.2 k.2) h.1) (add_pos h.1 k.1)]
def Q.p (q : Q) : ℝ := (q.a * q.c - q.b * q.b) / q.c
def Q.x (q : Q) : ℝ := centre q.a q.b q.c q.d q.e
def Q.y (q : Q) (p : ℝ) : ℝ := -(q.b * p + q.e) / q.c
def Q.m (q : Q) : ℝ := mass q.a q.b q.c q.d q.e q.f
lemma Q.ok.det {q : Q} (h : q.ok) : 0 < q.a * q.c - q.b * q.b := by linarith [h.2]
lemma Q.ok.p {q : Q} (h : q.ok) : 0 < q.p := div_pos h.det h.1

lemma Q.ok.split {q : Q} (h : q.ok) {f g : ℝ → ℝ} {A B : ℝ} (hf : HI volume (fun s => f s * ga q.p q.x s) (A * √(π / q.p)))
    (hg : HI volume (fun t => g t * ga q.c 0 t) (B * √(π / q.c))) : HI volume (fun x : R2 => f x.1 * g (x.2 - q.y x.1) * q.g x) (A * B * q.m) := by
  have mp : MeasurePreserving (fun x : R2 => (x.1, x.2 - q.y x.1)) := (MeasurePreserving.id volume).skew_product (g := fun s t => t - q.y s)
    (by unfold Q.y; fun_prop) (ae_of_all _ fun s => (measurePreserving_sub_right volume _).map_eq)
  have c0 := h.1; have d0 := h.det; have p0 := h.p
  --> c0 : 0 < q.c;  d0 : 0 < q.a * q.c - q.b * q.b;  p0 : 0 < q.p
  refine (((hf.prod hg).comp mp).smul (exp ((q.c * q.d * q.d - 2 * q.b * q.d * q.e + q.a * q.e * q.e) / (q.a * q.c - q.b * q.b) - q.f))).of_eq (fun x => ?_) ?_
  --> x : R2
  --> ⊢ rexp ((q.c * q.d * q.d - 2 * q.b * q.d * q.e + q.a * q.e * q.e) / (q.a * q.c - q.b * q.b) - q.f) * (f (x.1, x.2 - q.y x.1).1 * ga q.p q.x (x.1, x.2 - q.y x.1).1 * (g (x.1, x.2 - q.y x.1).2 * ga q.c 0 (x.1, x.2 - q.y x.1).2)) = f x.1 * g (x.2 - q.y x.1) * q.g x
  · rw [mul_mul_mul_comm, mul_left_comm]; congr 1
    --> ⊢ … * (ga q.p q.x (x.1, x.2 - q.y x.1).1 * ga q.c 0 (x.1, x.2 - q.y x.1).2) = q.g x
    simp only [ga, Q.g, ← exp_add, Q.p, Q.x, Q.y, centre]; congr 1
    --> ⊢ … - q.f + (-((q.a * q.c - q.b * q.b) / q.c) * (x.1 - (q.b * q.e - q.c * q.d) / (q.a * q.c - q.b * q.b)) ^ 2 + -q.c * (x.2 - -(q.b * x.1 + q.e) / q.c - 0) ^ 2) = -(q.a * x.1 ^ 2 + 2 * q.b * x.1 * x.2 + q.c * x.2 ^ 2 + 2 * q.d * x.1 + 2 * q.e * x.2 + q.f)
    generalize hd : q.a * q.c - q.b * q.b = d at *
    --> d : ℝ;  hd : q.a * q.c - q.b * q.b = d;  d0 : 0 < d
    --> ⊢ … / d - q.f + (-(d / q.c) * (x.1 - (q.b * q.e - q.c * q.d) / d) ^ 2 + …) = …
    field_simp; subst hd; /-> d0 : 0 < q.a * q.c - q.b * q.b  ⊢ q.c * (q.d * (q.c * q.d - 2 * q.b * q.e) + q.e ^ 2 * q.a - (q.a * q.c - q.b * q.b) * q.f) + (-((q.a * q.c - q.b * q.b) * x.1 - (q.b * q.e - q.c * q.d)) ^ 2 + -((q.a * q.c - q.b * q.b) * (q.c * x.2 - -(q.b * x.1 + q.e) - q.c * 0) ^ 2)) = -(q.c * (q.a * q.c - q.b * q.b) * (x.1 * (q.a * x.1 + 2 * q.b * x.2) + q.c * x.2 ^ 2 + q.d * 2 * x.1 + 2 * q.e * x.2 + q.f)) -/ ring
  --> ⊢ rexp ((q.c * q.d * q.d - 2 * q.b * q.d * q.e + q.a * q.e * q.e) / (q.a * q.c - q.b * q.b) - q.f) * (A * √(π / q.p) * (B * √(π / q.c))) = A * B * q.m
  · have : √(π / q.p) * √(π / q.c) = π / √(q.a * q.c - q.b * q.b) := by
      rw [← sqrt_mul (by positivity), div_mul_div_comm, Q.p, div_mul_cancel₀ _ c0.ne', sqrt_div (by positivity), sqrt_mul_self pi_pos.le]
    simp only [Q.m, mass, ← this]; /-> ⊢ … = A * B * (rexp ((q.c * q.d * q.d - 2 * q.b * q.d * q.e + q.a * q.e * q.e) / (q.a * q.c - q.b * q.b) - q.f) * (√(π / q.p) * √(π / q.c))) -/ ring

def aff (l : P) (x : R2) : ℝ := l.1 * x.1 + l.2.1 * x.2 + l.2.2
def Q.mean (q : Q) (l : P) : ℝ := aff l (q.x, q.y q.x)
def Q.cov (q : Q) (l k : P) : ℝ := (q.c * l.1 * k.1 - q.b * (l.1 * k.2.1 + l.2.1 * k.1) + q.a * l.2.1 * k.2.1) * (1 / (2 * (q.a * q.c - q.b * q.b)))
lemma Q.ok.wick {q : Q} (h : q.ok) (k l m n : P) : HI volume (fun x => aff k x * aff l x * aff m x * aff n x * q.g x)
    (((q.mean k * q.mean l + q.cov k l) * (q.mean m * q.mean n + q.cov m n) + q.cov k m * q.cov l n + q.cov k n * q.cov l m
      + q.cov k m * q.mean l * q.mean n + q.cov k n * q.mean l * q.mean m + q.cov l m * q.mean k * q.mean n + q.cov l n * q.mean k * q.mean m) * q.m) := by
  have c0 := h.1; have d0 := h.det
  --> c0 : 0 < q.c;  d0 : 0 < q.a * q.c - q.b * q.b
  obtain ⟨sl, hs⟩ : ∃ sl : P → ℝ, ∀ l, sl l = l.1 - l.2.1 * q.b / q.c := ⟨_, fun _ => rfl⟩
  let C (l : P) : Fin 3 → ℝ := ![q.mean l, sl l, l.2.1]
  let u : Fin 3 → ℕ := ![0, 1, 0]; let v : Fin 3 → ℕ := ![0, 0, 1]
  have e1 (l x) : aff l x = q.mean l + sl l * (x.1 - q.x) + l.2.1 * (x.2 - q.y x.1 - 0) := by simp only [aff, Q.mean, hs, Q.y]; /-> ⊢ l.1 * x.1 + l.2.1 * x.2 + l.2.2 = l.1 * q.x + l.2.1 * (-(q.b * q.x + q.e) / q.c) + l.2.2 + (l.1 - l.2.1 * q.b / q.c) * (x.1 - q.x) + l.2.1 * (x.2 - -(q.b * x.1 + q.e) / q.c - 0) -/ ring
  have e2 (l k) : q.cov l k = sl l * sl k / (2 * q.p) + l.2.1 * k.2.1 / (2 * q.c) := by
    simp only [Q.cov, hs, Q.p]; generalize hd : q.a * q.c - q.b * q.b = d at *; field_simp; subst hd; /-> ⊢ q.c * (q.c * l.1 * k.1 - q.b * (l.1 * k.2.1 + k.1 * l.2.1) + k.2.1 * l.2.1 * q.a) = (q.c * l.1 - q.b * l.2.1) * (q.c * k.1 - q.b * k.2.1) + k.2.1 * l.2.1 * (q.a * q.c - q.b * q.b) -/ ring
  refine (HI.sum univ fun a _ => HI.sum univ fun b _ => HI.sum univ fun c _ => HI.sum univ fun d _ =>
    (h.split (ga_mo h.p _ (u a + u b + u c + u d)) (ga_mo h.1 _ (v a + v b + v c + v d))).smul (C k a * C l b * C m c * C n d)).of_eq (fun x => ?_) ?_
  --> x : R2
  --> ⊢ ∑ i, ∑ i_1, ∑ i_2, ∑ i_3, C k i * C l i_1 * C m i_2 * C n i_3 * ((x.1 - q.x) ^ (u i + u i_1 + u i_2 + u i_3) * (x.2 - q.y x.1 - 0) ^ (v i + v i_1 + v i_2 + v i_3) * q.g x) = …
  · simp only [e1 _ x]; generalize x.1 - q.x = s; generalize x.2 - q.y x.1 - 0 = t
    --> s t : ℝ
    --> ⊢ ∑ i, ∑ i_1, ∑ i_2, ∑ i_3, C k i * C l i_1 * C m i_2 * C n i_3 * (s ^ (u i + u i_1 + u i_2 + u i_3) * t ^ (v i + v i_1 + v i_2 + v i_3) * q.g x) = (q.mean k + sl k * s + k.2.1 * t) * (q.mean l + sl l * s + l.2.1 * t) * (q.mean m + sl m * s + m.2.1 * t) * (q.mean n + sl n * s + n.2.1 * t) * q.g x
    simp [Fin.sum_univ_three, C, u, v]; ring
  --> ⊢ ∑ i, ∑ i_1, ∑ i_2, ∑ i_3, C k i * C l i_1 * C m i_2 * C n i_3 * (mo q.p (u i + u i_1 + u i_2 + u i_3) * mo q.c (v i + v i_1 + v i_2 + v i_3) * q.m) = … * q.m
  · simp [e2, Fin.sum_univ_three, C, u, v, mo]; ring

def Q.u (q : Q) : P := (q.a, q.b, q.d)
def Q.v (q : Q) : P := (q.b, q.c, q.e)
/-- The Gaussian (`k = 0`), its kinetic energy (1), and its derivative in the first variable (2). -/
def Q.k (q : Q) (k : ℕ) (x : R2) : ℝ :=
  (if k = 0 then 1 else if k = 1 then q.a + q.c - 2 * (aff q.u x ^ 2 + aff q.v x ^ 2) else -2 * aff q.u x) * q.g x
def kl (k : ℕ) : ℕ := if k = 0 then 0 else if k = 3 then 2 else 1
def Q.two (q r : Q) (k : ℕ) : ℝ := Numerics.two k q.a q.b q.c q.d q.e q.f r.a r.b r.c r.d r.e r.f

lemma two_hi {q r : Q} (hq : q.ok) (hr : r.ok) {k : ℕ} (hk : k < 4) : HI volume (fun x => q.k (kl k) x * r.k (k - 1) x) (q.two r k) := by
  have W := (hq.add hr).wick
  have G := q.g_add r
  --> G : ∀ (x : R2), (q.add r).g x = q.g x * r.g x
  let M (t q : Q) := q.a + q.c - 2 * (t.mean q.u * t.mean q.u + t.cov q.u q.u + (t.mean q.v * t.mean q.v + t.cov q.v q.v))
  let L (t : Q) (u v : P) := t.cov u v * (t.cov u v + 2 * (t.mean u * t.mean v))
  have e : q.two r k = (fun t => (if k = 0 then 1 else if k = 1 then M t q else if k = 3 then 4 * (t.mean q.u * t.mean r.u + t.cov q.u r.u) else
    M t q * M t r + 8 * (L t q.u r.u + L t q.u r.v + L t q.v r.u + L t q.v r.v)) * t.m) (q.add r) := rfl
  rw [e]; clear e; generalize q.add r = t at *
  --> t : Q
  --> W : ∀ (k l m n : P), HI volume (fun x => aff k x * aff l x * aff m x * aff n x * t.g x) (((t.mean k * t.mean l + t.cov k l) * (t.mean m * t.mean n + t.cov m n) + t.cov k m * t.cov l n + t.cov k n * t.cov l m + t.cov k m * t.mean l * t.mean n + t.cov k n * t.mean l * t.mean m + t.cov l m * t.mean k * t.mean n + t.cov l n * t.mean k * t.mean m) * t.m)
  --> G : ∀ (x : R2), t.g x = q.g x * r.g x
  --> ⊢ HI volume … ((fun t => (if k = 0 then 1 else if k = 1 then M t q else if k = 3 then 4 * (t.mean q.u * t.mean r.u + t.cov q.u r.u) else M t q * M t r + 8 * (L t q.u r.u + L t q.u r.v + L t q.v r.u + L t q.v r.v)) * t.m) t)
  obtain ⟨o, o1, o2, o3, o4⟩ : ∃ o : P, (∀ x, aff o x = 1) ∧ t.mean o = 1 ∧ (∀ l, t.cov o l = 0) ∧ ∀ l, t.cov l o = 0 := ⟨(0, 0, 1), by simp [aff, Q.mean, Q.cov]⟩
  have T (m : P) := ((W o o m m).smul (q.a + q.c)).sub (((W q.u q.u m m).add (W q.v q.v m m)).smul 2)
  interval_cases k
  --> hk : 0 < 4
  --> ⊢ HI volume (fun x => q.k (kl 0) x * r.k (0 - 1) x) ((fun t => (if 0 = 0 then 1 else if 0 = 1 then M t q else if 0 = 3 then … else …) * t.m) t)
  · refine (W o o o o).of_eq (fun x => ?_) ?_ <;> simp [Q.k, kl, o1, o2, o3, G]
  --> hk : 1 < 4
  --> ⊢ HI volume (fun x => q.k (kl 1) x * r.k (1 - 1) x) ((fun t => (if 1 = 0 then 1 else if 1 = 1 then M t q else if 1 = 3 then … else …) * t.m) t)
  · refine (T o).of_eq (fun x => ?_) ?_ <;> simp [Q.k, kl, o1, o2, o3, o4, G, M] <;> ring
  --> hk : 2 < 4
  --> ⊢ HI volume (fun x => q.k (kl 2) x * r.k (2 - 1) x) ((fun t => (if 2 = 0 then 1 else if 2 = 1 then M t q else if 2 = 3 then … else …) * t.m) t)
  · refine (((T o).smul (r.a + r.c)).sub (((T r.u).add (T r.v)).smul 2)).of_eq (fun x => ?_) ?_ <;> simp [Q.k, kl, o1, o2, o3, o4, G, M, L] <;> ring
  --> hk : 3 < 4
  --> ⊢ HI volume (fun x => q.k (kl 3) x * r.k (3 - 1) x) ((fun t => (if 3 = 0 then 1 else if 3 = 1 then M t q else if 3 = 3 then … else …) * t.m) t)
  · refine ((W q.u r.u o o).smul 4).of_eq (fun x => ?_) ?_ <;> simp [Q.k, kl, o1, o2, o3, o4, G] <;> ring

def Q.marg (q : Q) (n : ℕ) (l : ℝ) : ℝ := Numerics.marg n l q.a q.b q.c q.d q.e q.f
lemma marg_hi {q : Q} (h : q.ok) (l z : ℝ) {e : ℝ} (e0 : 0 < e) : 0 < q.marg 1 l ∧ HI volume (fun x : R2 => ga e z (x.1 - l * x.2) * q.g x)
    (√(q.marg 1 l / (q.marg 1 l + e)) * (q.marg 0 l * bell (-e * (q.marg 1 l / (q.marg 1 l + e))) (q.marg 2 l - z))) := by
  let r : Q := ⟨q.a, q.b + l * q.a, q.c + l * (q.b + (q.b + l * q.a)), q.d, q.e + l * q.d, q.f⟩
  have a0 : 0 < q.a := pos_of_mul_pos_left ((sq_nonneg _).trans_lt h.2) h.1.le
  have d : r.b ^ 2 < r.a * r.c := by simp only [r]; /-> ⊢ (q.b + l * q.a) ^ 2 < q.a * (q.c + l * (q.b + (q.b + l * q.a))) -/ linarith [h.2]
  have k : r.ok := ⟨pos_of_mul_pos_right ((sq_nonneg _).trans_lt d) a0.le, d⟩
  have mp : MeasurePreserving (fun x : R2 => (x.1, x.2 - l * x.1)) := (MeasurePreserving.id volume).skew_product (g := fun s t => t - l * s)
    (by fun_prop) (ae_of_all _ fun s => (measurePreserving_sub_right volume _).map_eq)
  have p0 := k.p
  --> p0 : 0 < r.p
  have H := k.split (f := ga e z) (g := fun _ => 1) (A := √(r.p / (r.p + e)) * bell (-e * (r.p / (r.p + e))) (r.x - z)) (B := 1)
    ((ov_hi (add_pos e0 p0) _ _).of_eq (fun _ => rfl) (by
      --> ⊢ ov e z r.p r.x = √(r.p / (r.p + e)) * bell (-e * (r.p / (r.p + e))) (r.x - z) * √(π / r.p)
      rw [mul_right_comm, ← sqrt_mul (by positivity), ov, mul_comm, ga, bell, add_comm e]; congr 2 <;> field_simp)) (by simpa using ga_hi k.1 0)
  --> H : HI volume (fun x => ga e z x.1 * 1 * r.g x) (√(r.p / (r.p + e)) * bell (-e * (r.p / (r.p + e))) (r.x - z) * 1 * r.m)
  refine ⟨p0, (H.comp ((Measure.measurePreserving_swap.comp mp).comp Measure.measurePreserving_swap)).of_eq (fun x => ?_) ?_⟩
  --> x : ℝ × ℝ
  --> ⊢ ga e z (((Prod.swap ∘ fun x => (x.1, x.2 - l * x.1)) ∘ Prod.swap) x).1 * 1 * r.g (((Prod.swap ∘ fun x => (x.1, x.2 - l * x.1)) ∘ Prod.swap) x) = ga e z (x.1 - l * x.2) * q.g x
  · simp only [Function.comp, Prod.swap, mul_one, Q.g, r]; congr 2; /-> ⊢ -(q.a * (x.1 - l * x.2) ^ 2 + 2 * (q.b + l * q.a) * (x.1 - l * x.2) * x.2 + (q.c + l * (q.b + (q.b + l * q.a))) * x.2 ^ 2 + 2 * q.d * (x.1 - l * x.2) + 2 * (q.e + l * q.d) * x.2 + q.f) = -(q.a * x.1 ^ 2 + 2 * q.b * x.1 * x.2 + q.c * x.2 ^ 2 + 2 * q.d * x.1 + 2 * q.e * x.2 + q.f) -/ ring
  --> ⊢ √(r.p / (r.p + e)) * bell (-e * (r.p / (r.p + e))) (r.x - z) * 1 * r.m = √(q.marg 1 l / (q.marg 1 l + e)) * …
  · rw [mul_one, mul_assoc, mul_comm _ r.m]; /-> ⊢ √(r.p / (r.p + e)) * (r.m * …) = … -/ rfl

def Q.d1 (q : Q) (e x : R2) : ℝ := -2 * (e.1 * aff q.u x + e.2 * aff q.v x) * q.g x
def Q.d2 (q : Q) (e x : R2) : ℝ := (4 * (e.1 * aff q.u x + e.2 * aff q.v x) ^ 2 - 2 * (q.a * e.1 ^ 2 + 2 * q.b * e.1 * e.2 + q.c * e.2 ^ 2)) * q.g x
lemma Q.ok.dd {q : Q} (h : q.ok) (e : R2) : DD e q.g (q.d1 e) (q.d2 e) := by
  have S (l m : P) : Sq fun x => aff l x * aff m x * q.g x :=
    Sq.mk' (by unfold aff Q.g; fun_prop) (((h.add h).wick l l m m).of_eq (fun x => by rw [Q.g_add]; ring) rfl).1
  have A (l : P) (x : R2) : HasDerivAt (fun t : ℝ => aff l (x + t • e)) (l.1 * e.1 + l.2.1 * e.2) 0 :=
    ((((hasDerivAt_mul_const e.1).const_add x.1).const_mul l.1).add (((hasDerivAt_mul_const e.2).const_add x.2).const_mul l.2.1)).add_const _
  have G : LD e q.g (q.d1 e) := fun x => by
    --> x : R2  ⊢ HasDerivAt (fun t => q.g (x + t • e)) (q.d1 e x) 0
    have g (x) : q.g x = exp (-(aff q.u x * aff (1, 0, 0) x + aff q.v x * aff (0, 1, 0) x + aff (q.d, q.e, q.f) x)) := by simp only [Q.g, aff, Q.u, Q.v]; congr 1; /-> ⊢ -(q.a * x.1 ^ 2 + 2 * q.b * x.1 * x.2 + q.c * x.2 ^ 2 + 2 * q.d * x.1 + 2 * q.e * x.2 + q.f) = -((q.a * x.1 + q.b * x.2 + q.d) * (1 * x.1 + 0 * x.2 + 0) + (q.b * x.1 + q.c * x.2 + q.e) * (0 * x.1 + 1 * x.2 + 0) + (q.d * x.1 + q.e * x.2 + q.f)) -/ ring
    simp only [Q.d1, g]
    --> ⊢ HasDerivAt (fun t => rexp (-(aff q.u (x + t • e) * aff (1, 0, 0) (x + t • e) + aff q.v (x + t • e) * aff (0, 1, 0) (x + t • e) + aff (q.d, q.e, q.f) (x + t • e)))) (-2 * (e.1 * aff q.u x + e.2 * aff q.v x) * rexp (-(aff q.u x * aff (1, 0, 0) x + aff q.v x * aff (0, 1, 0) x + aff (q.d, q.e, q.f) x))) 0
    refine ((((A _ x).fun_mul (A _ x)).fun_add ((A _ x).fun_mul (A _ x))).fun_add (A _ x)).fun_neg.exp.congr_deriv ?_
    simp only [zero_smul, add_zero]; rw [mul_comm]; congr 1; simp only [aff, Q.u, Q.v]; /-> ⊢ -((q.a * e.1 + q.b * e.2) * (1 * x.1 + 0 * x.2 + 0) + (q.a * x.1 + q.b * x.2 + q.d) * (1 * e.1 + 0 * e.2) + ((q.b * e.1 + q.c * e.2) * (0 * x.1 + 1 * x.2 + 0) + (q.b * x.1 + q.c * x.2 + q.e) * (0 * e.1 + 1 * e.2)) + (q.d * e.1 + q.e * e.2)) = -2 * (e.1 * (q.a * x.1 + q.b * x.2 + q.d) + e.2 * (q.b * x.1 + q.c * x.2 + q.e)) -/ ring
  let l := e.1 • q.u + e.2 • q.v
  exact ⟨(S (0, 0, 1) (0, 0, 1)).of_eq (by simp [aff]), (S l (0, 0, -2)).of_eq fun x => by simp [aff, Q.d1, l, -mul_eq_mul_right_iff]; /-> x : R2  ⊢ ((e.1 * q.u.1 + e.2 * q.v.1) * x.1 + (e.1 * q.u.2.1 + e.2 * q.v.2.1) * x.2 + (e.1 * q.u.2.2 + e.2 * q.v.2.2)) * 2 * q.g x = 2 * (e.1 * (q.u.1 * x.1 + q.u.2.1 * x.2 + q.u.2.2) + e.2 * (q.v.1 * x.1 + q.v.2.1 * x.2 + q.v.2.2)) * q.g x -/ ring,
    (((S l l).smul 4).sub (S (0, 0, 2) (0, 0, q.a * e.1 ^ 2 + 2 * q.b * e.1 * e.2 + q.c * e.2 ^ 2))).of_eq fun x => by simp [aff, Q.d2, l]; ring, G,
    fun x => (((((A _ x).const_mul _).fun_add ((A _ x).const_mul _)).const_mul _).fun_mul (G x)).congr_deriv (by simp only [zero_smul, add_zero, Q.d1, Q.d2, Q.u, Q.v]; /-> x : R2  ⊢ -2 * (e.1 * (q.a * e.1 + q.b * e.2) + e.2 * (q.b * e.1 + q.c * e.2)) * q.g x + -2 * (e.1 * aff (q.a, q.b, q.d) x + e.2 * aff (q.b, q.c, q.e) x) * (-2 * (e.1 * aff (q.a, q.b, q.d) x + e.2 * aff (q.b, q.c, q.e) x) * q.g x) = (4 * (e.1 * aff (q.a, q.b, q.d) x + e.2 * aff (q.b, q.c, q.e) x) ^ 2 - 2 * (q.a * e.1 ^ 2 + 2 * q.b * e.1 * e.2 + q.c * e.2 ^ 2)) * q.g x -/ ring)⟩

/-- The transverse and longitudinal coordinates of both electrons. -/
def sh (x : X) : (R2 × R2) × R2 := (((x.1.1, x.2.1), (x.1.2.1, x.2.2.1)), (x.1.2.2, x.2.2.2))
lemma mp_sh : MeasurePreserving sh := by
  have a (A B C : Type) [MeasureSpace A] [MeasureSpace B] [MeasureSpace C] [SFinite (volume : Measure B)] [SFinite (volume : Measure C)] :
    MeasurePreserving (MeasurableEquiv.prodAssoc : (A × B) × C ≃ᵐ A × B × C) := volume_preserving_prodAssoc
  have s (B : Type) [MeasureSpace B] [SigmaFinite (volume : Measure B)] : MeasurePreserving fun x : (ℝ × B) × ℝ × B => ((x.1.1, x.2.1), (x.1.2, x.2.2)) :=
    ((a ℝ ℝ (B × B)).symm _).comp (((MeasurePreserving.id volume).prod ((a ℝ B B).comp
      ((Measure.measurePreserving_swap.prod (MeasurePreserving.id volume)).comp ((a B ℝ B).symm _)))).comp (a ℝ B (ℝ × B)))
  exact ((a R2 R2 R2).symm _).comp (((MeasurePreserving.id volume).prod (s ℝ)).comp (s R2))

/-- `f 0` is a state, `f 1` its kinetic energy, and `f 2` its derivative in the first electron's height. -/
structure Good (f : ℕ → X → ℝ) : Prop where
  h : H1 (f 0)
  s : Sq (f 1)
  z : ∀ x, D (ax 2, 0) (f 0) x = f 2 x
  w : ∀ v, H1 v → KK (f 0) v + KK (fun x => f 0 x.swap) (fun x => v x.swap) = 2 * ∫ x, f 1 x * v x

lemma Good.lin {f g : ℕ → X → ℝ} (hf : Good f) (hg : Good g) (a b : ℝ) : Good fun k x => a * f k x + b * g k x := by
  refine ⟨hf.h.lin hg.h a b, (hf.s.smul a).add (hg.s.smul b), fun x => by rw [D_lin hf.h hg.h, hf.z, hg.z], fun v hv => ?_⟩
  --> v : X → ℝ;  hv : H1 v
  --> ⊢ (KK (fun x => a * f 0 x + b * g 0 x) v + KK (fun x => a * f 0 (Prod.swap x) + b * g 0 (Prod.swap x)) fun x => v (Prod.swap x)) = 2 * ∫ (x : X), (a * f 1 x + b * g 1 x) * v x
  have : ∫ x, (a * f 1 x + b * g 1 x) * v x = _ := ((((hi (hf.s.int hv.l2)).smul a).add ((hi (hg.s.int hv.l2)).smul b)).of_eq (fun x => by ring) rfl).2
  --> this : ∫ (x : X), (a * f 1 x + b * g 1 x) * v x = (a * ∫ (x : X), f 1 x * v x) + b * ∫ (x : X), g 1 x * v x
  rw [KK_lin hf.h hg.h hv, KK_lin hf.h.swap hg.h.swap hv.swap, this]
  --> ⊢ a * KK (f 0) v + b * KK (g 0) v + ((a * KK (fun x => f 0 (Prod.swap x)) fun x => v (Prod.swap x)) + b * KK (fun x => g 0 (Prod.swap x)) fun x => v (Prod.swap x)) = 2 * ((a * ∫ (x : X), f 1 x * v x) + b * ∫ (x : X), g 1 x * v x)
  linear_combination a * hf.w v hv + b * hg.w v hv
lemma Good.of_eq {f g : ℕ → X → ℝ} (hf : Good f) (e : ∀ k < 3, ∀ x, f k x = g k x) : Good g := by
  obtain ⟨a, b, c, d⟩ := hf
  --> a : H1 (f 0);  b : Sq (f 1);  c : ∀ (x : X), D (ax 2, 0) (f 0) x = f 2 x
  --> d : ∀ (v : X → ℝ), H1 v → (KK (f 0) v + KK (fun x => f 0 (Prod.swap x)) fun x => v (Prod.swap x)) = 2 * ∫ (x : X), f 1 x * v x
  simp only [funext (e 0 (by simp)), funext (e 1 (by simp)), funext (e 2 (by simp))] at a b c d; /-> a : H1 (g 0);  b : Sq (g 1);  c : ∀ (x : X), D (ax 2, 0) (g 0) x = g 2 x;  d : ∀ (v : X → ℝ), H1 v → (KK (g 0) v + KK (fun x => g 0 (Prod.swap x)) fun x => v (Prod.swap x)) = 2 * ∫ (x : X), g 1 x * v x -/ exact ⟨a, b, c, d⟩
lemma Good.sum (n : ℕ) (c : ℕ → ℝ) {f : ℕ → ℕ → X → ℝ} (h : ∀ i < n, Good (f i)) : Good fun k x => ∑ i ∈ range n, c i * f i k x := by
  induction n with
  --> h : ∀ i < 0, Good (f i)  ⊢ Good fun k x => ∑ i ∈ range 0, c i * f i k x
  | zero => exact ⟨H1.cc contDiff_const HasCompactSupport.zero, ⟨continuous_const, MemLp.zero⟩, by simp [D], by simp [KK, D]⟩
  --> ih : (∀ i < n, Good (f i)) → Good fun k x => ∑ i ∈ range n, c i * f i k x
  --> h : ∀ i < n + 1, Good (f i)  ⊢ Good fun k x => ∑ i ∈ range (n + 1), c i * f i k x
  | succ n ih => exact ((ih fun i l => h i (by omega)).lin (h n (by simp)) 1 (c n)).of_eq fun k _ x => by simp [sum_range_succ]

def tk (q : Q) (k : ℕ) (y : R2 × R2) : ℝ := if k = 0 then q.k 0 y.1 * q.k 0 y.2 else q.k 1 y.1 * q.k 0 y.2 + q.k 0 y.1 * q.k 1 y.2
def tens (t : ℕ → R2 × R2 → ℝ) (l : ℕ → R2 → ℝ) (k : ℕ) (x : X) : ℝ :=
  if k = 1 then t 1 (sh x).1 * l 0 (sh x).2 + t 0 (sh x).1 * l 1 (sh x).2 else t 0 (sh x).1 * l k (sh x).2
lemma Sq.sh {f : (R2 × R2) × R2 → ℝ} (h : Sq f) : Sq fun x => f (sh x) := ⟨h.1.comp (by unfold KH.sh; fun_prop), h.2.comp_measurePreserving mp_sh⟩

lemma good_gauss {q r : Q} (hq : q.ok) (hr : r.ok) : Good (tens (tk q) r.k) := by
  let f (x : X) := q.g (sh x).1.1 * q.g (sh x).1.2 * r.g (sh x).2
  have e0 : tens (tk q) r.k 0 = f := by ext x; /-> x : X  ⊢ tens (tk q) r.k 0 x = f x -/ simp [tens, tk, Q.k, f]
  have sm : ContDiff ℝ (⊤ : ℕ∞) f := by simp only [f, sh, Q.g]; /-> ⊢ ContDiff ℝ ↑⊤ fun x => rexp (-(q.a * x.1.1 ^ 2 + 2 * q.b * x.1.1 * x.2.1 + q.c * x.2.1 ^ 2 + 2 * q.d * x.1.1 + 2 * q.e * x.2.1 + q.f)) * rexp (-(q.a * x.1.2.1 ^ 2 + 2 * q.b * x.1.2.1 * x.2.2.1 + q.c * x.2.2.1 ^ 2 + 2 * q.d * x.1.2.1 + 2 * q.e * x.2.2.1 + q.f)) * rexp (-(r.a * x.1.2.2 ^ 2 + 2 * r.b * x.1.2.2 * x.2.2.2 + r.c * x.2.2.2 ^ 2 + 2 * r.d * x.1.2.2 + 2 * r.e * x.2.2.2 + r.f)) -/ fun_prop
  have C {g g' g''} (e : X) (h : DD (sh e) g g' g'') : DD e (fun x => g (sh x)) (fun x => g' (sh x)) fun x => g'' (sh x) :=
    ⟨h.s0.sh, h.s1.sh, h.s2.sh, fun x => h.d1 (sh x), fun x => h.d2 (sh x)⟩
  have a := (hq.dd 0).s0; have b := (hr.dd 0).s0
  --> a : Sq q.g;  b : Sq r.g
  let w (d : Q → R2 → ℝ) (k : Fin 3) (x : X) := (if k = 0 then d q else q.g) (sh x).1.1 * (if k = 1 then d q else q.g) (sh x).1.2 * (if k = 2 then d r else r.g) (sh x).2
  have A (k) : DD ((ax k, 0) : X) f (w (·.d1 (1, 0)) k) (w (·.d2 (1, 0)) k) := by
    fin_cases k; /-> ⊢ DD (ax ((fun i => i) ⟨0, ⋯⟩), 0) f (w (fun x => x.d1 (1, 0)) ((fun i => i) ⟨0, ⋯⟩)) (w (fun x => x.d2 (1, 0)) ((fun i => i) ⟨0, ⋯⟩)) -/ exacts [C (ax 0, 0) (((hq.dd (1, 0)).left a).left b), C (ax 1, 0) (((hq.dd (1, 0)).right a).left b), C (ax 2, 0) ((hr.dd (1, 0)).right (a.prod a))]
  have B (k) : DD ((0, ax k) : X) f (w (·.d1 (0, 1)) k) (w (·.d2 (0, 1)) k) := by
    fin_cases k; /-> ⊢ DD (0, ax ((fun i => i) ⟨0, ⋯⟩)) f (w (fun x => x.d1 (0, 1)) ((fun i => i) ⟨0, ⋯⟩)) (w (fun x => x.d2 (0, 1)) ((fun i => i) ⟨0, ⋯⟩)) -/ exacts [C (0, ax 0) (((hq.dd (0, 1)).left a).left b), C (0, ax 1) (((hq.dd (0, 1)).right a).left b), C (0, ax 2) ((hr.dd (0, 1)).right (a.prod a))]
  have dA (k x) := D_eq sm ((A k).d1 x); have dB (k x) := D_eq sm ((B k).d1 x)
  --> dA : ∀ (k : Fin 3) (x : P × P), D (ax k, 0) f x = w (fun x => x.d1 (1, 0)) k x
  --> dB : ∀ (k : Fin 3) (x : P × P), D (0, ax k) f x = w (fun x => x.d1 (0, 1)) k x
  have e1 (x) : ∑ k, -1 / 2 * (w (·.d2 (1, 0)) k x + w (·.d2 (0, 1)) k x) = tens (tk q) r.k 1 x := by simp [Fin.sum_univ_three, w, Q.d2, tens, tk, Q.k]; ring
  refine ⟨e0 ▸ ⟨sm, (A 0).s0, fun e => ?_⟩, (Sq.sum _ fun k _ => ((A k).s2.add (B k).s2).smul _).of_eq e1, fun x => ?_, fun v hv => ?_⟩
  --> e : X  ⊢ Sq (D e f)
  · refine (Sq.sum univ fun k _ => ((A k).s1.smul (co k e.1)).add ((B k).s1.smul (co k e.2))).of_eq fun x => ?_
    --> x : P × P
    --> ⊢ ∑ i, (co i e.1 * w (fun x => x.d1 (1, 0)) i x + co i e.2 * w (fun x => x.d1 (0, 1)) i x) = D e f x
    simp only [← dA, ← dB, D, ← smul_eq_mul, ← map_smul, ← map_add, ← map_sum]
    --> ⊢ (fderiv ℝ f x) (∑ x, (co x e.1 • (ax x, 0) + co x e.2 • (0, ax x))) = (fderiv ℝ f x) e
    congr 1; /-> ⊢ ∑ x, (co x e.1 • (ax x, 0) + co x e.2 • (0, ax x)) = e -/ simp [Fin.sum_univ_three, co, ax]
  --> x : X  ⊢ D (ax 2, 0) (tens (tk q) r.k 0) x = tens (tk q) r.k 2 x
  · rw [e0, dA]; /-> ⊢ w (fun x => x.d1 (1, 0)) 2 x = tens (tk q) r.k 2 x -/ simp [w, tens, tk, Q.k, Q.d1]
  --> v : X → ℝ;  hv : H1 v
  --> ⊢ (KK (tens (tk q) r.k 0) v + KK (fun x => tens (tk q) r.k 0 (Prod.swap x)) fun x => v (Prod.swap x)) = 2 * ∫ (x : X), tens (tk q) r.k 1 x * v x
  · have I {e f' f''} (h : DD e f f' f'') := ibp h.s1 h.s2 hv.l2 (hv.d e) h.d2 (ld_of hv.sm e)
    --> I : ∀ {e : X} {f' f'' : X → ℝ}, DD e f f' f'' → ∫ (x : X), f' x * D e v x = -∫ (x : X), f'' x * v x
    have : ∫ x, tens (tk q) r.k 1 x * v x = _ := ((HI.sum univ fun k _ => ((hi ((A k).s2.int hv.l2)).add (hi ((B k).s2.int hv.l2))).smul (-1 / 2)).of_eq
      (fun x => by rw [← e1, sum_mul]; congr! 1; ring) rfl).2
    --> this : ∫ (x : X), tens (tk q) r.k 1 x * v x = ∑ i, -1 / 2 * ((∫ (x : P × P), w (fun x => x.d2 (1, 0)) i x * v x) + ∫ (x : P × P), w (fun x => x.d2 (0, 1)) i x * v x)
    have s (k) := int_swap fun x => w (·.d1 (0, 1)) k x * D (0, ax k) v x
    --> s : ∀ (k : Fin 3), ∫ (x : X), w (fun x => x.d1 (0, 1)) k (Prod.swap x) * D (0, ax k) v (Prod.swap x) = ∫ (x : X), w (fun x => x.d1 (0, 1)) k x * D (0, ax k) v x
    simp only [this, e0, KK, D_swap, Prod.swap_prod_mk, dA, dB, s, I (A _), I (B _), Fin.sum_univ_three]; ring

end KH
end
/-! The trial functions as sums of products, and the meaning of the matrices in the numerics. -/
noncomputable section
namespace KH
open MeasureTheory Real Finset Numerics

lemma sg_cases (s : ℕ) : sg s = 1 ∨ sg s = -1 := by unfold sg; split_ifs <;> simp
lemma tri_sum (n : ℕ) (f : ℕ → ℕ → ℝ) : ∑ i ∈ range n, ∑ j ∈ range n, f i j = ∑ i ∈ range n, ∑ j ∈ range (i + 1), half i j * (f i j + f j i) := by
  induction n with
  --> ⊢ ∑ i ∈ range 0, ∑ j ∈ range 0, f i j = ∑ i ∈ range 0, ∑ j ∈ range (i + 1), half i j * (f i j + f j i)
  | zero => simp
  | succ n ih =>
    --> ih : ∑ i ∈ range n, ∑ j ∈ range n, f i j = ∑ i ∈ range n, ∑ j ∈ range (i + 1), half i j * (f i j + f j i)
    --> ⊢ ∑ i ∈ range (n + 1), ∑ j ∈ range (n + 1), f i j = ∑ i ∈ range (n + 1), …
    rw [sum_range_succ _ n, sum_range_succ (fun i => ∑ j ∈ range (i + 1), _) n, ← ih, sum_range_succ (fun j => half n j * _),
      sum_congr rfl (f := fun j => half n j * _) (g := fun j => f n j + f j n) fun j h => by simp [half, (mem_range.1 h).ne']]
    --> ⊢ ∑ x ∈ range n, ∑ j ∈ range (n + 1), f x j + ∑ j ∈ range (n + 1), f n j = ∑ i ∈ range n, ∑ j ∈ range n, f i j + (∑ j ∈ range n, (f n j + f j n) + half n n * (f n n + f n n))
    simp [sum_range_succ, sum_add_distrib, half]; /-> ⊢ ∑ x ∈ range n, ∑ j ∈ range n, f x j + ∑ x ∈ range n, f x n + (∑ j ∈ range n, f n j + f n n) = ∑ x ∈ range n, ∑ j ∈ range n, f x j + (∑ j ∈ range n, f n j + ∑ x ∈ range n, f x n + 2⁻¹ * (f n n + f n n)) -/ ring

section side
variable {Y : Type} [MeasureSpace Y]
def vec (u : ℕ → ℕ → Y → ℝ) (a f r : ℕ) (y : Y) : ℝ := ∑ i ∈ range (nd a f), cf a f r i * (u i 0 y + sg (sec f r) * u i 1 y)
def Ent (w : Y → ℝ) (u v : ℕ → ℕ → Y → ℝ) (a f g : ℕ) (E : ℕ → ℕ → ℕ → ℕ → ℝ) : Prop :=
  ∀ i < nd a f, ∀ b < 2, ∀ j < nd a g, ∀ c < 2, HI volume (fun y => w y * (u i b y * v j c y)) (E i b j c)
def Mat (w : Y → ℝ) (u v : ℕ → Y → ℝ) (N : ℕ → ℕ → ℝ) : Prop := ∀ r t, HI volume (fun y => w y * (u r y * v t y)) (N r t)
def Flip (s : Y → Y) (u : ℕ → ℕ → Y → ℝ) : Prop := (∀ i y, u i 0 (s y) = u i 1 y) ∧ ∀ i y, u i 1 (s y) = u i 0 y
variable {w : Y → ℝ} {u v : ℕ → ℕ → Y → ℝ} {a f g : ℕ} {E : ℕ → ℕ → ℕ → ℕ → ℝ} {s : Y → Y}

lemma Flip.vec (h : Flip s u) (a f r : ℕ) (y : Y) : vec u a f r (s y) = sg (sec f r) * vec u a f r y := by
  simp only [KH.vec, h.1, h.2, mul_sum]; congr! 1; /-> a✝ : x✝ ∈ range (nd a f)  ⊢ cf a f r x✝ * (u x✝ 1 y + sg (sec f r) * u x✝ 0 y) = sg (sec f r) * (cf a f r x✝ * (u x✝ 0 y + sg (sec f r) * u x✝ 1 y)) -/ rcases sg_cases (sec f r) with e | e <;> rw [e] <;> ring
lemma Ent.mat (h : Ent w u v a f g E) : Mat w (vec u a f) (vec v a g) fun r t => ∑ i ∈ range (nd a f), ∑ j ∈ range (nd a g),
    cf a f r i * cf a g t j * (E i 0 j 0 + sg (sec g t) * E i 0 j 1 + sg (sec f r) * (E i 1 j 0 + sg (sec g t) * E i 1 j 1)) := fun r t => by
  --> ⊢ HI volume (fun y => w y * (vec u a f r y * vec v a g t y)) ((fun r t => ∑ i ∈ range (nd a f), ∑ j ∈ range (nd a g), cf a f r i * cf a g t j * (E i 0 j 0 + sg (sec g t) * E i 0 j 1 + sg (sec f r) * (E i 1 j 0 + sg (sec g t) * E i 1 j 1))) r t)
  simp only [vec, sum_mul_sum]; simp only [mul_sum]
  --> ⊢ HI volume (fun y => ∑ x ∈ range (nd a f), ∑ i ∈ range (nd a g), w y * (cf a f r x * (u x 0 y + sg (sec f r) * u x 1 y) * (cf a g t i * (v i 0 y + sg (sec g t) * v i 1 y)))) (∑ i ∈ range (nd a f), …)
  refine HI.sum _ fun i hi => HI.sum _ fun j hj => ?_
  --> i : ℕ;  hi : i ∈ range (nd a f);  j : ℕ;  hj : j ∈ range (nd a g)
  --> ⊢ HI volume (fun y => w y * (cf a f r i * (u i 0 y + sg (sec f r) * u i 1 y) * (cf a g t j * (v j 0 y + sg (sec g t) * v j 1 y)))) (cf a f r i * cf a g t j * …)
  have e (b) (hb : b < 2) := (h i (mem_range.1 hi) b hb j (mem_range.1 hj) 0 two_pos).add ((h i (mem_range.1 hi) b hb j (mem_range.1 hj) 1 one_lt_two).smul (sg (sec g t)))
  --> e : ∀ b < 2, HI volume (fun x => w x * (u i b x * v j 0 x) + sg (sec g t) * (w x * (u i b x * v j 1 x))) (E i b j 0 + sg (sec g t) * E i b j 1)
  exact (((e 0 two_pos).add ((e 1 one_lt_two).smul _)).smul _).of_eq (fun y => by ring) rfl
lemma Ent.symm (h : Ent w u u a f f E) {i j : ℕ} (hi : i ∈ range (nd a f)) (hj : j ∈ range (i + 1)) :
    E j 0 i 0 = E i 0 j 0 ∧ E j 0 i 1 = E i 1 j 0 ∧ E j 1 i 0 = E i 0 j 1 ∧ E j 1 i 1 = E i 1 j 1 := by
  simp only [mem_range] at hi hj
  --> hi : i < nd a f;  hj : j < i + 1
  refine ⟨?_, ?_, ?_, ?_⟩ <;> exact (h j (by omega) _ (by simp) i hi _ (by simp)).eq (h i hi _ (by simp) j (by omega) _ (by simp)) fun y => by ring
lemma Ent.flip (h : Ent w u v a f g E) (m : MeasurePreserving s) (e : ∀ y, w (s y) = w y) (p : Flip s u) (q : Flip s v) {i j : ℕ} (hi : i < nd a f) (hj : j < nd a g) :
    E i 1 j 0 = E i 0 j 1 ∧ E i 1 j 1 = E i 0 j 0 := by
  constructor <;> exact ((h i hi _ (by simp) j hj _ (by simp)).comp m).eq (h i hi _ (by simp) j hj _ (by simp)) fun y => by simp only [e, p.2, q.1, q.2]

def diagR (a f g : ℕ) (E : ℕ → ℕ → ℕ → ℕ → ℝ) (r t : ℕ) : ℝ := if sg (sec f r) = sg (sec g t) then
  2 * ∑ i ∈ range (nd a f), cf a f r i * ∑ j ∈ range (nd a g), (E i 0 j 0 + sg (sec g t) * E i 0 j 1) * cf a g t j else 0
lemma Ent.diagRect (h : Ent w u v a f g E) (m : MeasurePreserving s) (e : ∀ y, w (s y) = w y) (p : Flip s u) (q : Flip s v) :
    Mat w (vec u a f) (vec v a g) (diagR a f g E) := fun r t => by
  --> ⊢ HI volume (fun y => w y * (vec u a f r y * vec v a g t y)) (diagR a f g E r t)
  refine (h.mat r t).of_eq (fun _ => rfl) ?_
  --> ⊢ (fun r t => ∑ i ∈ range (nd a f), ∑ j ∈ range (nd a g), cf a f r i * cf a g t j * (E i 0 j 0 + sg (sec g t) * E i 0 j 1 + sg (sec f r) * (E i 1 j 0 + sg (sec g t) * E i 1 j 1))) r t = diagR a f g E r t
  beta_reduce; rw [diagR, ← mul_boole]; simp only [mul_sum, sum_mul]
  --> ⊢ … = ∑ x ∈ range (nd a f), ∑ i ∈ range (nd a g), 2 * (cf a f r x * ((E x 0 i 0 + sg (sec g t) * E x 0 i 1) * cf a g t i)) * if sg (sec f r) = sg (sec g t) then 1 else 0
  refine sum_congr rfl fun i hi => sum_congr rfl fun j hj => ?_
  --> i : ℕ;  hi : i ∈ range (nd a f);  j : ℕ;  hj : j ∈ range (nd a g)
  --> ⊢ … = 2 * (cf a f r i * ((E i 0 j 0 + sg (sec g t) * E i 0 j 1) * cf a g t j)) * …
  simp only [h.flip m e p q (mem_range.1 hi) (mem_range.1 hj)]
  --> ⊢ cf a f r i * cf a g t j * (… + sg (sec f r) * (E i 0 j 1 + sg (sec g t) * E i 0 j 0)) = …
  rcases sg_cases (sec f r) with x | x <;> rcases sg_cases (sec g t) with y | y <;> norm_num only [x, y, if_true, if_false] <;> ring
def diagH (a f : ℕ) (E : ℕ → ℕ → ℕ → ℕ → ℝ) (t r : ℕ) : ℝ := if sg (sec f r) = sg (sec f t) then 2 * ∑ i ∈ range (nd a f), cf a f r i * ∑ j ∈ range (i + 1),
  ((if j ≤ i then half i j * E i 0 j 0 else 0) + sg (sec f t) * (if j ≤ i then half i j * E i 0 j 1 else 0)) * cf a f t j else 0
lemma Ent.diagTri (h : Ent w u v a f f E) (m : MeasurePreserving s) (e : ∀ y, w (s y) = w y) (p : Flip s u) (q : Flip s v)
    (y : ∀ i < nd a f, ∀ j < nd a f, ∀ c < 2, E j 0 i c = E i c j 0) :
    Mat w (vec u a f) (vec v a f) fun r t => diagH a f E t r + diagH a f E r t := fun r t => by
  --> ⊢ HI volume (fun y => w y * (vec u a f r y * vec v a f t y)) ((fun r t => diagH a f E t r + diagH a f E r t) r t)
  refine (h.mat r t).of_eq (fun _ => rfl) ?_
  --> ⊢ (fun r t => ∑ i ∈ range (nd a f), ∑ j ∈ range (nd a f), cf a f r i * cf a f t j * (E i 0 j 0 + sg (sec f t) * E i 0 j 1 + sg (sec f r) * (E i 1 j 0 + sg (sec f t) * E i 1 j 1))) r t = … r t
  beta_reduce; rw [tri_sum, diagH, diagH, ← mul_boole, ← mul_boole (sg (sec f t) = _) (2 * _)]; simp only [mul_sum, sum_mul, ← sum_add_distrib]
  refine sum_congr rfl fun i hi => sum_congr rfl fun j hj => ?_
  --> i : ℕ;  hi : i ∈ range (nd a f);  j : ℕ;  hj : j ∈ range (i + 1)  ⊢ (long)
  simp only [mem_range] at hi hj; have k : j < nd a f := by omega
  --> hi : i < nd a f;  hj : j < i + 1  ⊢ (long)
  simp only [h.flip m e p q k hi, y i hi j k 0 two_pos, y i hi j k 1 one_lt_two, h.flip m e p q hi k, if_pos (Nat.le_of_lt_succ hj)]
  rcases sg_cases (sec f r) with x | x <;> rcases sg_cases (sec f t) with y | y <;> norm_num only [x, y, if_true, if_false] <;> ring
def rows (a f : ℕ) (y : ℕ → ℕ → ℝ) (r : ℕ) : ℝ :=
  if sec f r = 0 then ∑ i ∈ range (nd a f), cf a f r i * (y i 0 + y i 1) else ∑ i ∈ range (nd a f), cf a f r i * (y i 0 - y i 1)
lemma rows_eq (a f : ℕ) (y : ℕ → ℕ → ℝ) (r : ℕ) : rows a f y r = ∑ i ∈ range (nd a f), cf a f r i * (y i 0 + sg (sec f r) * y i 1) := by
  unfold rows sg; /-> ⊢ (if sec f r = 0 then ∑ i ∈ range (nd a f), cf a f r i * (y i 0 + y i 1) else ∑ i ∈ range (nd a f), cf a f r i * (y i 0 - y i 1)) = ∑ i ∈ range (nd a f), cf a f r i * (y i 0 + (if sec f r = 0 then 1 else -1) * y i 1) -/ split_ifs <;> congr! 1 <;> ring
lemma Ent.fullRect (h : Ent w u v a f g E) : Mat w (vec u a f) (vec v a g) fun r t =>
    rows a f (fun i b => ∑ j ∈ range (nd a g), (E i b j 0 + sg (sec g t) * E i b j 1) * cf a g t j) r := fun r t => by
  --> ⊢ HI volume (fun y => w y * (vec u a f r y * vec v a g t y)) ((fun r t => rows a f (fun i b => ∑ j ∈ range (nd a g), (E i b j 0 + sg (sec g t) * E i b j 1) * cf a g t j) r) r t)
  refine (h.mat r t).of_eq (fun _ => rfl) ?_
  --> ⊢ (fun r t => ∑ i ∈ range (nd a f), ∑ j ∈ range (nd a g), cf a f r i * cf a g t j * (E i 0 j 0 + sg (sec g t) * E i 0 j 1 + sg (sec f r) * (E i 1 j 0 + sg (sec g t) * E i 1 j 1))) r t = … r t
  simp only [rows_eq, mul_sum, ← sum_add_distrib]; congr! 2; /-> a✝¹ : x✝¹ ∈ range (nd a f);  a✝ : x✝ ∈ range (nd a g)  ⊢ cf a f r x✝¹ * cf a g t x✝ * (E x✝¹ 0 x✝ 0 + sg (sec g t) * E x✝¹ 0 x✝ 1 + sg (sec f r) * (E x✝¹ 1 x✝ 0 + sg (sec g t) * E x✝¹ 1 x✝ 1)) = cf a f r x✝¹ * ((E x✝¹ 0 x✝ 0 + sg (sec g t) * E x✝¹ 0 x✝ 1) * cf a g t x✝ + sg (sec f r) * ((E x✝¹ 1 x✝ 0 + sg (sec g t) * E x✝¹ 1 x✝ 1) * cf a g t x✝)) -/ ring
def pack (E : ℕ → ℕ → ℕ → ℕ → ℝ) (i j c : ℕ) : ℝ := if j ≤ i then half i j * E i 0 j c else half (j - 1) i * E (j - 1) 1 i c
def cols (a f t i : ℕ) (e : ℕ → ℕ → ℝ) : ℝ :=
  if sec f t = 0 then ∑ j ∈ range (i + 1), (e j 0 + e j 1) * cf a f t j else ∑ j ∈ range (i + 1), (e j 0 - e j 1) * cf a f t j
def fullH (a f : ℕ) (E : ℕ → ℕ → ℕ → ℕ → ℝ) (t r : ℕ) : ℝ :=
  rows a f (fun i b => if b = 0 then cols a f t i (pack E i) else cols a f t i fun j => pack E j (i + 1)) r
lemma Ent.fullTri (h : Ent w u u a f f E) : Mat w (vec u a f) (vec u a f) fun r t => fullH a f E t r + fullH a f E r t := fun r t => by
  --> ⊢ HI volume (fun y => w y * (vec u a f r y * vec u a f t y)) ((fun r t => fullH a f E t r + fullH a f E r t) r t)
  refine (h.mat r t).of_eq (fun _ => rfl) ?_
  --> ⊢ (fun r t => ∑ i ∈ range (nd a f), ∑ j ∈ range (nd a f), cf a f r i * cf a f t j * (E i 0 j 0 + sg (sec f t) * E i 0 j 1 + sg (sec f r) * (E i 1 j 0 + sg (sec f t) * E i 1 j 1))) r t = … r t
  have c (t i e) : cols a f t i e = ∑ j ∈ range (i + 1), (e j 0 + sg (sec f t) * e j 1) * cf a f t j := by unfold cols sg; /-> ⊢ (if sec f t = 0 then ∑ j ∈ range (i + 1), (e j 0 + e j 1) * cf a f t j else ∑ j ∈ range (i + 1), (e j 0 - e j 1) * cf a f t j) = ∑ j ∈ range (i + 1), (e j 0 + (if sec f t = 0 then 1 else -1) * e j 1) * cf a f t j -/ split_ifs <;> congr! 1 <;> ring
  beta_reduce; rw [tri_sum]; simp only [fullH, rows_eq, c, one_ne_zero, if_true, if_false, mul_sum, ← sum_add_distrib]
  refine sum_congr rfl fun i hi => sum_congr rfl fun j hj => ?_
  --> i : ℕ;  hi : i ∈ range (nd a f);  j : ℕ;  hj : j ∈ range (i + 1)  ⊢ (long)
  have l := mem_range.1 hj
  --> l : j < i + 1  ⊢ (long)
  simp only [h.symm hi hj, pack, if_pos (Nat.le_of_lt_succ l), if_neg l.not_ge, Nat.add_sub_cancel]; ring
end side

def qq (a f i b : ℕ) : Q := ⟨qc a f i b 0, qc a f i b 1, qc a f i b 2, qc a f i b 3, qc a f i b 4, qc a f i b 5⟩
def uT (f k i b : ℕ) : R2 × R2 → ℝ := tk (qq 0 f i b) k
def uL (f k i b : ℕ) (y : R2) : ℝ := (qq 1 f i b).k k y + ((qq 1 f i b).img (-1)).k k y
def vT (f k : ℕ) := vec (uT f k) 0 f
def vL (f k : ℕ) := vec (uL f k) 1 f
lemma qq_ok (F : Facts) {a f i b : ℕ} (ha : a < 2) (hf : f < 3) (hi : i < nd a f) (hb : b < 2) : (qq a f i b).ok :=
  ⟨(F.dict_ a ha f hf i hi b hb).1, (F.dict_ a ha f hf i hi b hb).2.1⟩
lemma qq_zero (F : Facts) {f i b : ℕ} (hf : f < 3) (hi : i < nd 0 f) (hb : b < 2) : (qq 0 f i b).d = 0 ∧ (qq 0 f i b).e = 0 :=
  (F.dict_ 0 two_pos f hf i hi b hb).2.2.resolve_left (by simp)
lemma img_one (q : Q) : q.img 1 = q := by simp [Q.img]
lemma qq_swap (a f i : ℕ) {k : ℕ} (h : k < 2) (s : ℝ) (y : R2) : ((qq a f i 0).img s).k k y.swap = ((qq a f i 1).img s).k k y := by
  unfold Q.k Q.g; congr 1
  · interval_cases k <;> simp [qq, qc, Q.img, aff, Q.u, Q.v]; /-> h : 1 < 2  ⊢ qb a f i 0 + qb a f i 2 - 2 * ((qb a f i 0 * y.2 + qb a f i 1 * y.1 + s * qb a f i 3) ^ 2 + (qb a f i 1 * y.2 + qb a f i 2 * y.1 + s * qb a f i 4) ^ 2) = qb a f i 2 + qb a f i 0 - 2 * ((qb a f i 2 * y.1 + qb a f i 1 * y.2 + s * qb a f i 4) ^ 2 + (qb a f i 1 * y.1 + qb a f i 0 * y.2 + s * qb a f i 3) ^ 2) -/ ring
  · simp [qq, qc, Q.img]; /-> ⊢ -(2 * (s * qb a f i 4) * y.1) + (-(2 * (s * qb a f i 3) * y.2) + (-(qb a f i 2 * y.1 ^ 2) + (-(2 * qb a f i 1 * y.2 * y.1) + -(qb a f i 0 * y.2 ^ 2)))) = -(2 * (s * qb a f i 3) * y.2) + (-(2 * (s * qb a f i 4) * y.1) + (-(qb a f i 0 * y.2 ^ 2) + (-(2 * qb a f i 1 * y.1 * y.2) + -(qb a f i 2 * y.1 ^ 2)))) -/ ring
def swT (y : R2 × R2) : R2 × R2 := (y.1.swap, y.2.swap)
lemma mpL : MeasurePreserving (Prod.swap : R2 → R2) := Measure.measurePreserving_swap
lemma mpT : MeasurePreserving swT := mpL.prod mpL
lemma flipT (f : ℕ) {k : ℕ} (h : k < 2) : Flip swT (uT f k) := by
  have e (i y) : uT f k i 0 (swT y) = uT f k i 1 y := by
    have a := qq_swap 0 f i two_pos 1; have b := qq_swap 0 f i one_lt_two 1
    --> a : ∀ (y : R2), ((qq 0 f i 0).img 1).k 0 (Prod.swap y) = ((qq 0 f i 1).img 1).k 0 y
    --> b : ∀ (y : R2), ((qq 0 f i 0).img 1).k 1 (Prod.swap y) = ((qq 0 f i 1).img 1).k 1 y
    simp only [img_one] at a b; /-> a : ∀ (y : R2), (qq 0 f i 0).k 0 (Prod.swap y) = (qq 0 f i 1).k 0 y;  b : ∀ (y : R2), (qq 0 f i 0).k 1 (Prod.swap y) = (qq 0 f i 1).k 1 y -/ simp only [uT, tk, swT, a, b]
  exact ⟨e, fun i y => (e i _).symm⟩
lemma flipL (f : ℕ) {k : ℕ} (h : k < 2) : Flip Prod.swap (uL f k) := by
  have e (i) (y : R2) : uL f k i 0 y.swap = uL f k i 1 y := by
    have a := qq_swap 1 f i h 1; simp only [img_one] at a; /-> a : ∀ (y : R2), (qq 1 f i 0).k k (Prod.swap y) = (qq 1 f i 1).k k y -/ simp only [uL, qq_swap _ _ _ h, a]
  exact ⟨e, fun i y => (e i _).symm⟩
lemma pairint_eq (a k : ℕ) (s : ℝ) (f i b g j c : ℕ) : pairint a k s f i b g j c = (qq a f i b).two ((qq a g j c).img s) k := rfl
lemma marginal_eq (a : ℕ) (l s : ℝ) (f i b j c n : ℕ) : marginal a l s f i b j c n = ((qq a f i b).add ((qq a 0 j c).img s)).marg n l := rfl
lemma k_neg (q : Q) (k : ℕ) (y : R2) : (q.img (-1)).k k y = (if k < 2 then 1 else -1) * q.k k (-y) := by
  have g : (q.img (-1)).g y = q.g (-y) := by simp [Q.g, Q.img]
  rw [Q.k, Q.k, g, ← mul_assoc]; congr 1
  --> ⊢ (if k = 0 then 1 else if k = 1 then (q.img (-1)).a + (q.img (-1)).c - 2 * (aff (q.img (-1)).u y ^ 2 + aff (q.img (-1)).v y ^ 2) else -2 * aff (q.img (-1)).u y) = (if k < 2 then 1 else -1) * if k = 0 then 1 else if k = 1 then q.a + q.c - 2 * (aff q.u (-y) ^ 2 + aff q.v (-y) ^ 2) else -2 * aff q.u (-y)
  rcases k with _ | _ | k <;> simp [Q.img, aff, Q.u, Q.v] <;> ring
lemma mpN : MeasurePreserving fun y : R2 => -y := (Measure.measurePreserving_neg _).prod (Measure.measurePreserving_neg _)
lemma kin_symm {q r : Q} (hq : q.ok) (hr : r.ok) : q.two r 1 = r.two q 1 := by
  have e {q r : Q} (hq : q.ok) (hr : r.ok) : q.two r 1 = 1 / 2 * ((∫ x, q.d1 (1, 0) x * r.d1 (1, 0) x) + ∫ x, q.d1 (0, 1) x * r.d1 (0, 1) x) := by
    have I (e) := ibp (hq.dd e).s1 (hq.dd e).s2 (hr.dd e).s0 (hr.dd e).s1 (hq.dd e).d2 (hr.dd e).d1
    --> I : ∀ (e : R2), ∫ (x : R2), q.d1 e x * r.d1 e x = -∫ (x : R2), q.d2 e x * r.g x
    have J (e) := hi ((hq.dd e).s2.int (hr.dd e).s0)
    --> J : ∀ (e : R2), HI volume (fun x => q.d2 e x * r.g x) (∫ (x : R2), q.d2 e x * r.g x)
    rw [I, I, (two_hi hq hr (k := 1) (by simp)).eq (((J (1, 0)).add (J (0, 1))).smul (-1 / 2)) fun x => by simp [kl, Q.k, Q.d2]; ring]; /-> ⊢ -1 / 2 * ((∫ (x : R2), q.d2 (1, 0) x * r.g x) + ∫ (x : R2), q.d2 (0, 1) x * r.g x) = 1 / 2 * ((-∫ (x : R2), q.d2 (1, 0) x * r.g x) + -∫ (x : R2), q.d2 (0, 1) x * r.g x) -/ ring
  simp only [e hq hr, e hr hq, mul_comm (q.d1 _ _)]

variable (F : Facts)
include F
lemma entT {f g k : ℕ} (hf : f < 3) (hg : g < 3) (hk : k < 3) : Ent (fun _ => 1) (uT f (kl k)) (uT g (k - 1)) 0 f g (gram0 k f g) := fun i hi b hb j hj c hc => by
  --> ⊢ HI volume (fun y => (fun x => 1) y * (uT f (kl k) i b y * uT g (k - 1) j c y)) (gram0 k f g i b j c)
  have q := qq_ok F two_pos hf hi hb; have r := qq_ok F two_pos hg hj hc
  --> q : (qq 0 f i b).ok;  r : (qq 0 g j c).ok
  have t0 := two_hi q r (k := 0) (by simp); have t1 := two_hi q r (k := 1) (by simp); have t2 := two_hi q r (k := 2) (by simp); have t3 := two_hi r q (k := 1) (by simp)
  --> t0 : HI volume (fun x => (qq 0 f i b).k (kl 0) x * (qq 0 g j c).k (0 - 1) x) ((qq 0 f i b).two (qq 0 g j c) 0)
  --> t1 : HI volume (fun x => (qq 0 f i b).k (kl 1) x * (qq 0 g j c).k (1 - 1) x) ((qq 0 f i b).two (qq 0 g j c) 1)
  --> t2 : HI volume (fun x => (qq 0 f i b).k (kl 2) x * (qq 0 g j c).k (2 - 1) x) ((qq 0 f i b).two (qq 0 g j c) 2)
  --> t3 : HI volume (fun x => (qq 0 g j c).k (kl 1) x * (qq 0 f i b).k (1 - 1) x) ((qq 0 g j c).two (qq 0 f i b) 1)
  interval_cases k
  --> hk : 0 < 3
  --> ⊢ HI volume (fun y => (fun x => 1) y * (uT f (kl 0) i b y * uT g (0 - 1) j c y)) (gram0 0 f g i b j c)
  · refine (t0.prod t0).of_eq (fun y => ?_) ?_ <;> simp [uT, tk, kl, gram0, pairint_eq, img_one]; /-> y : R2 × R2  ⊢ (qq 0 f i b).k 0 y.1 * (qq 0 g j c).k 0 y.1 * ((qq 0 f i b).k 0 y.2 * (qq 0 g j c).k 0 y.2) = (qq 0 f i b).k 0 y.1 * (qq 0 f i b).k 0 y.2 * ((qq 0 g j c).k 0 y.1 * (qq 0 g j c).k 0 y.2) -/ ring
  --> hk : 1 < 3
  --> ⊢ HI volume (fun y => (fun x => 1) y * (uT f (kl 1) i b y * uT g (1 - 1) j c y)) (gram0 1 f g i b j c)
  · refine ((t1.prod t0).add (t0.prod t1)).of_eq (fun y => ?_) ?_ <;> simp [uT, tk, kl, gram0, pairint_eq, img_one] <;> ring
  --> hk : 2 < 3
  --> ⊢ HI volume (fun y => (fun x => 1) y * (uT f (kl 2) i b y * uT g (2 - 1) j c y)) (gram0 2 f g i b j c)
  · refine (((t2.prod t0).add (t0.prod t2)).add ((t1.prod t3).add (t3.prod t1))).of_eq (fun y => ?_) ?_ <;> simp [uT, tk, kl, gram0, pairint_eq, img_one] <;> ring
lemma entL {f g k : ℕ} (hf : f < 3) (hg : g < 3) (hk : k < 4) : Ent (fun _ => 1) (uL f (kl k)) (uL g (k - 1)) 1 f g (gram1 k f g) := fun i hi b hb j hj c hc => by
  --> ⊢ HI volume (fun y => (fun x => 1) y * (uL f (kl k) i b y * uL g (k - 1) j c y)) (gram1 k f g i b j c)
  have t (s) := two_hi (r := (qq 1 g j c).img s) (qq_ok F one_lt_two hf hi hb) (qq_ok F one_lt_two hg hj hc) hk
  --> t : ∀ (s : ℝ), HI volume (fun x => (qq 1 f i b).k (kl k) x * ((qq 1 g j c).img s).k (k - 1) x) ((qq 1 f i b).two ((qq 1 g j c).img s) k)
  have H := (t 1).add (t (-1))
  --> H : HI volume (fun x => (qq 1 f i b).k (kl k) x * ((qq 1 g j c).img 1).k (k - 1) x + (qq 1 f i b).k (kl k) x * ((qq 1 g j c).img (-1)).k (k - 1) x) ((qq 1 f i b).two ((qq 1 g j c).img 1) k + (qq 1 f i b).two ((qq 1 g j c).img (-1)) k)
  refine (H.add (H.comp mpN)).of_eq (fun y => ?_) (two_mul _).symm
  --> y : R2
  --> ⊢ (qq 1 f i b).k (kl k) y * ((qq 1 g j c).img 1).k (k - 1) y + (qq 1 f i b).k (kl k) y * ((qq 1 g j c).img (-1)).k (k - 1) y + ((qq 1 f i b).k (kl k) (-y) * ((qq 1 g j c).img 1).k (k - 1) (-y) + (qq 1 f i b).k (kl k) (-y) * ((qq 1 g j c).img (-1)).k (k - 1) (-y)) = …
  simp only [uL, img_one, k_neg, neg_neg]; interval_cases k <;> simp [kl] <;> ring
omit F in
lemma kl_lt {k : ℕ} (h : k < 3) : kl k < 2 := by interval_cases k <;> simp [kl]
lemma triT {f k : ℕ} (hf : f < 3) (hk : k < 3) : Mat (fun _ => 1) (vT f (kl k)) (vT f (k - 1)) fun r t => diagH 0 f (gram0 k f f) t r + diagH 0 f (gram0 k f f) r t := by
  have H := entT F hf hf hk
  --> H : Ent (fun x => 1) (uT f (kl k)) (uT f (k - 1)) 0 f f (gram0 k f f)
  refine H.diagTri mpT (fun _ => rfl) (flipT _ (kl_lt hk)) (flipT _ (by omega)) fun i hi j hj c hc => ?_
  --> i : ℕ;  hi : i < nd 0 f;  j : ℕ;  hj : j < nd 0 f;  c : ℕ;  hc : c < 2
  --> ⊢ gram0 k f f j 0 i c = gram0 k f f i c j 0
  by_cases e : k = 1
  --> e : k = 1
  · have q := qq_ok F two_pos hf hj two_pos; have r := qq_ok F two_pos hf hi hc
    --> q : (qq 0 f j 0).ok;  r : (qq 0 f i c).ok
    simp [e, gram0, pairint_eq, img_one, kin_symm q r, (two_hi q r (k := 0) (by simp)).eq (two_hi r q (k := 0) (by simp)) fun _ => mul_comm ..]
  --> e : ¬k = 1
  · exact (H j hj 0 two_pos i hi c hc).eq (H i hi c hc j hj 0 two_pos) fun y => by rw [show kl k = k - 1 by interval_cases k <;> simp_all [kl]]; /-> y : R2 × R2  ⊢ (fun x => 1) y * (uT f (k - 1) j 0 y * uT f (k - 1) i c y) = (fun x => 1) y * (uT f (k - 1) i c y * uT f (k - 1) j 0 y) -/ ring
lemma triL {f k : ℕ} (hf : f < 3) (hk : k < 3) : Mat (fun _ => 1) (vL f (kl k)) (vL f (k - 1)) fun r t => diagH 1 f (gram1 k f f) t r + diagH 1 f (gram1 k f f) r t := by
  have H := entL F hf hf (k := k) (by omega)
  --> H : Ent (fun x => 1) (uL f (kl k)) (uL f (k - 1)) 1 f f (gram1 k f f)
  refine H.diagTri mpL (fun _ => rfl) (flipL _ (kl_lt hk)) (flipL _ (by omega)) fun i hi j hj c hc => ?_
  --> i : ℕ;  hi : i < nd 1 f;  j : ℕ;  hj : j < nd 1 f;  c : ℕ;  hc : c < 2
  --> ⊢ gram1 k f f j 0 i c = gram1 k f f i c j 0
  by_cases e : k = 1
  --> e : k = 1
  · have q := qq_ok F one_lt_two hf hj two_pos; have r := qq_ok F one_lt_two hf hi hc
    --> q : (qq 1 f j 0).ok;  r : (qq 1 f i c).ok
    simp only [e, gram1, pairint_eq, img_one, kin_symm q r, kin_symm (r := (qq 1 f i c).img (-1)) q r]; congr 2
    --> ⊢ ((qq 1 f i c).img (-1)).two (qq 1 f j 0) 1 = (qq 1 f i c).two ((qq 1 f j 0).img (-1)) 1
    exact ((two_hi (q := (qq 1 f i c).img (-1)) r q (k := 1) (by simp)).comp mpN).eq (two_hi (r := (qq 1 f j 0).img (-1)) r q (k := 1) (by simp)) fun y => by simp [k_neg, kl]
  --> e : ¬k = 1
  · exact (H j hj 0 two_pos i hi c hc).eq (H i hi c hc j hj 0 two_pos) fun y => by rw [show kl k = k - 1 by interval_cases k <;> simp_all [kl]]; /-> y : R2  ⊢ (fun x => 1) y * (uL f (k - 1) j 0 y * uL f (k - 1) i c y) = (fun x => 1) y * (uL f (k - 1) i c y * uL f (k - 1) j 0 y) -/ ring
lemma rectT {f g k : ℕ} (hf : f < 3) (hg : g < 3) (hk : k < 3) : Mat (fun _ => 1) (vT f (kl k)) (vT g (k - 1)) (diagR 0 f g (gram0 k f g)) :=
  (entT F hf hg hk).diagRect mpT (fun _ => rfl) (flipT _ (kl_lt hk)) (flipT _ (by omega))
lemma rectL {f g k : ℕ} (hf : f < 3) (hg : g < 3) (hk : k < 3) : Mat (fun _ => 1) (vL f (kl k)) (vL g (k - 1)) (diagR 1 f g (gram1 k f g)) :=
  (entL F hf hg (k := k) (by omega)).diagRect mpL (fun _ => rfl) (flipL _ (kl_lt hk)) (flipL _ (by omega))

def wT (l e : ℝ) (y : R2 × R2) : ℝ := ga e 0 (y.1.1 - l * y.1.2) * ga e 0 (y.2.1 - l * y.2.2)
lemma opT {f : ℕ} (hf : f < 3) (l : ℝ) {e : ℝ} (e0 : 0 < e) :
    Ent (wT l e) (uT f 0) (uT 0 0) 0 f 0 fun i b j c => tmarg l f i b j c 0 / (tmarg l f i b j c 1 + e) := fun i hi b hb j hj c hc => by
  --> ⊢ HI volume (fun y => wT l e y * (uT f 0 i b y * uT 0 0 j c y)) ((fun i b j c => tmarg l f i b j c 0 / (tmarg l f i b j c 1 + e)) i b j c)
  obtain ⟨p, H⟩ := marg_hi ((qq_ok F two_pos hf hi hb).add (qq_ok F two_pos three_pos hj hc)) l 0 e0
  --> p : 0 < ((qq 0 f i b).add (qq 0 0 j c)).marg 1 l
  --> H : HI volume (fun x => ga e 0 (x.1 - l * x.2) * ((qq 0 f i b).add (qq 0 0 j c)).g x) (√(((qq 0 f i b).add (qq 0 0 j c)).marg 1 l / (((qq 0 f i b).add (qq 0 0 j c)).marg 1 l + e)) * (((qq 0 f i b).add (qq 0 0 j c)).marg 0 l * bell (-e * (((qq 0 f i b).add (qq 0 0 j c)).marg 1 l / (((qq 0 f i b).add (qq 0 0 j c)).marg 1 l + e))) (((qq 0 f i b).add (qq 0 0 j c)).marg 2 l - 0)))
  have z : ((qq 0 f i b).add (qq 0 0 j c)).marg 2 l = 0 := by simp [Q.marg, marg, centre, Q.add, qq_zero F hf hi hb, qq_zero F three_pos hj hc]
  refine (H.prod H).of_eq (fun y => by simp [wT, uT, tk, Q.k, Q.g_add]; ring) ?_
  rw [mul_mul_mul_comm, mul_self_sqrt (by positivity)]; simp [z, bell, tmarg, marginal_eq, img_one]; /-> ⊢ ((qq 0 f i b).add (qq 0 0 j c)).marg 1 l / (((qq 0 f i b).add (qq 0 0 j c)).marg 1 l + e) * (((qq 0 f i b).add (qq 0 0 j c)).marg 0 l * ((qq 0 f i b).add (qq 0 0 j c)).marg 0 l) = ((qq 0 f i b).add (qq 0 0 j c)).marg 1 l * ((qq 0 f i b).add (qq 0 0 j c)).marg 0 l ^ 2 / (((qq 0 f i b).add (qq 0 0 j c)).marg 1 l + e) -/ ring
lemma opL {f : ℕ} (hf : f < 3) (l z : ℝ) {e : ℝ} (e0 : 0 < e) : Ent (fun y => ev e z (y.1 - l * y.2)) (uL f 0) (uL 0 0) 1 f 0 fun i b j c =>
    lopv e z (lmarg l f i b j c 0) (lmarg l f i b j c 1) (lmarg l f i b j c 2) (lmarg l f i b j c 3) (lmarg l f i b j c 4) := fun i hi b hb j hj c hc => by
  --> ⊢ HI volume (fun y => (fun y => ev e z (y.1 - l * y.2)) y * (uL f 0 i b y * uL 0 0 j c y)) ((fun i b j c => lopv e z (lmarg l f i b j c 0) (lmarg l f i b j c 1) (lmarg l f i b j c 2) (lmarg l f i b j c 3) (lmarg l f i b j c 4)) i b j c)
  have t (s z) := (marg_hi (Q.ok.add (r := (qq 1 0 j c).img s) (qq_ok F one_lt_two hf hi hb) (qq_ok F one_lt_two three_pos hj hc)) l z e0).2
  have H := ((t 1 z).add (t 1 (-z))).add ((t (-1) z).add (t (-1) (-z)))
  have p (q r : Q) : (q.add (r.img (-1))).marg 1 l = (q.add (r.img 1)).marg 1 l := rfl
  have g (q : Q) (y) : (q.img (-1)).g y = q.g (-y) := by simp [Q.g, Q.img]
  refine (H.add (H.comp mpN)).of_eq (fun y => ?_) ?_
  --> y : R2  ⊢ (long)
  · simp only [show (-y).1 - l * (-y).2 = -(y.1 - l * y.2) by simp; ring, ga_neg, uL, Q.k, if_true, Q.g_add, g, img_one, neg_neg, ev]; ring
  · simp only [lopv, lmarg, marginal_eq, p, Nat.reduceLT, reduceIte, Nat.reduceEqDiff, sub_neg_eq_add]; ring
lemma opW {f : ℕ} (hf : f < 3) {e : ℝ} (e0 : 0 < e) : Ent (fun y => ga e 0 (y.1 - y.2)) (uL f 0) (uL 0 0) 1 f 0 fun i b j c =>
    lopw e (lmarg 1 f i b j c 0) (lmarg 1 f i b j c 1) (lmarg 1 f i b j c 2) (lmarg 1 f i b j c 3) (lmarg 1 f i b j c 4) := fun i hi b hb j hj c hc =>
  ((opL F hf 1 0 e0 i hi b hb j hj c hc).smul (1 / 2)).of_eq (fun y => by simp only [ev, neg_zero, one_mul]; ring) (by simp only [lopv, lopw, sub_zero, add_zero]; ring)

def fit (l k : ℕ) (z : ℝ) : ℝ := ∑ j ∈ range (zn l), zc l k j * ev (za l j) (zm l j) z
lemma xa_pos {l k : ℕ} (hl : l < 2) (h : k < xn l) : 0 < xa l k := (F.sums_ (l + 3) (by omega)).1 k h
lemma za_pos {l j : ℕ} (hl : l < 2) (h : j ∈ range (zn l)) : 0 < za l j := F.lists_.2.1 l hl j (mem_range.1 h)
omit F in
lemma ga_sub (e x y : ℝ) : ga e 0 (y - x) = ga e 0 (x - y) := by rw [← neg_sub, ga_neg, neg_zero]
omit F in
lemma wT_sw (e : ℝ) (y) : wT 1 e (swT y) = wT 1 e y := by simp only [wT, swT, one_mul]; /-> ⊢ ga e 0 ((Prod.swap y.1).1 - (Prod.swap y.1).2) * ga e 0 ((Prod.swap y.2).1 - (Prod.swap y.2).2) = ga e 0 (y.1.1 - y.1.2) * ga e 0 (y.2.1 - y.2.2) -/ congr 1 <;> exact ga_sub ..

lemma mSS0 {k} (h : k < 3) : Mat (fun _ => 1) (vT 0 (kl k)) (vT 0 (k - 1)) (SS0 k) := triT F (by simp) h
lemma mSS1 {k} (h : k < 3) : Mat (fun _ => 1) (vL 0 (kl k)) (vL 0 (k - 1)) (SS1 k) := triL F (by simp) h
lemma mBB0 {k} (h : k < 3) : Mat (fun _ => 1) (vT 2 (kl k)) (vT 2 (k - 1)) (BB0 k) := triT F (by simp) h
lemma mBB1 {k} (h : k < 3) : Mat (fun _ => 1) (vL 2 (kl k)) (vL 2 (k - 1)) (BB1 k) := triL F (by simp) h
lemma mMM0 : Mat (fun _ => 1) (vT 1 0) (vT 1 0) (MM0 0) := triT F (f := 1) (k := 0) (by simp) (by simp)
lemma mMM1 : Mat (fun _ => 1) (vL 1 0) (vL 1 0) (MM1 0) := triL F (f := 1) (k := 0) (by simp) (by simp)
lemma mMS0 : Mat (fun _ => 1) (vT 1 0) (vT 0 0) (MS0 0) := rectT F (f := 1) (g := 0) (k := 0) (by simp) (by simp) (by simp)
lemma mMS1 : Mat (fun _ => 1) (vL 1 0) (vL 0 0) (MS1 0) := rectL F (f := 1) (g := 0) (k := 0) (by simp) (by simp) (by simp)
lemma mBS0 {k} (h : k < 3) : Mat (fun _ => 1) (vT 2 (kl k)) (vT 0 (k - 1)) (BS0 k) := rectT F (by simp) (by simp) h
lemma mBS1 {k} (h : k < 3) : Mat (fun _ => 1) (vL 2 (kl k)) (vL 0 (k - 1)) (BS1 k) := rectL F (by simp) (by simp) h
lemma mBM0 {k} (h : k < 3) : Mat (fun _ => 1) (vT 2 (kl k)) (vT 1 (k - 1)) (BM0 k) := rectT F (by simp) (by simp) h
lemma mBM1 {k} (h : k < 3) : Mat (fun _ => 1) (vL 2 (kl k)) (vL 1 (k - 1)) (BM1 k) := rectL F (by simp) (by simp) h
lemma mDS1 : Mat (fun _ => 1) (vL 0 2) (vL 0 2) (DS1 0) := (entL F three_pos three_pos (k := 3) (by simp)).fullTri
lemma mVS0 {k} (h : 0 < tx k) : Mat (wT 0 (tx k)) (vT 0 0) (vT 0 0) (VS0 k) := (opT F three_pos 0 h).fullTri
lemma mVS1 {k} (h : 0 < za 0 k) : Mat (fun y => ev (za 0 k) (zm 0 k) (y.1 - 0 * y.2)) (vL 0 0) (vL 0 0) (VS1 k) := (opL F three_pos 0 (zm 0 k) h).fullTri
lemma mVM0 {k} (h : 0 < xa 1 k) : Mat (wT 0 (xa 1 k)) (vT 1 0) (vT 0 0) (VM0 k) := (opT F (f := 1) (by simp) 0 h).fullRect
lemma mVM1 (k) : Mat (fun y => fit 1 k y.1) (vL 1 0) (vL 0 0) (VM1 k) :=
  Ent.fullRect (E := fun i b j c => VM1E i b j c k) fun i hi b hb j hj c hc =>
    (HI.sum _ fun n hn => (opL F (f := 1) (by simp) 0 (zm 1 n) (za_pos F one_lt_two hn) i hi b hb j hj c hc).smul (zc 1 k n)).of_eq
      (fun y => by simp only [fit, sum_mul, zero_mul, sub_zero, mul_assoc]) rfl
lemma mWS0 {k} (h : 0 < xa 0 k) : Mat (wT 1 (xa 0 k)) (vT 0 0) (vT 0 0) (WS0 k) :=
  have H := opT F three_pos 1 h
  H.diagTri mpT (wT_sw _) (flipT _ two_pos) (flipT _ two_pos) fun i hi j hj c hc => (H j hj 0 two_pos i hi c hc).eq (H i hi c hc j hj 0 two_pos) fun y => by ring
lemma mWS1 {k} (h : 0 < xa 0 k) : Mat (fun y => ga (xa 0 k) 0 (y.1 - y.2)) (vL 0 0) (vL 0 0) (WS1 k) :=
  have H := opW F three_pos h
  H.diagTri mpL (fun _ => ga_sub ..) (flipL _ two_pos) (flipL _ two_pos) fun i hi j hj c hc => (H j hj 0 two_pos i hi c hc).eq (H i hi c hc j hj 0 two_pos) fun y => by ring
lemma mWM0 {k} (h : 0 < xa 1 k) : Mat (wT 1 (xa 1 k)) (fun r => vT 1 0 (nv + r)) (vT 0 0) (WM0 k) := fun r =>
  (opT F (f := 1) (by simp) 1 h).diagRect mpT (wT_sw _) (flipT _ two_pos) (flipT _ two_pos) (nv + r)
lemma mWM1 {k} (h : 0 < xa 1 k) : Mat (fun y => ga (xa 1 k) 0 (y.1 - y.2)) (fun r => vL 1 0 (nv + r)) (vL 0 0) (WM1 k) := fun r =>
  (opW F (f := 1) (by simp) h).diagRect mpL (fun _ => ga_sub ..) (flipL _ two_pos) (flipL _ two_pos) (nv + r)

def kr (n : ℕ) (c : ℕ → ℝ) (t : ℕ → R2 × R2 → ℝ) (l : ℕ → R2 → ℝ) (x : X) : ℝ := ∑ r ∈ range n, c r * (t r (sh x).1 * l r (sh x).2)
omit F in
lemma Mat.kron {v w t t' l l' M N} (a : Mat v t t' M) (b : Mat w l l' N) (n m : ℕ) (c d : ℕ → ℝ) :
    HI volume (fun x => v (sh x).1 * w (sh x).2 * (kr n c t l x * kr m d t' l' x)) (∑ r ∈ range n, ∑ s ∈ range m, c r * d s * (M r s * N r s)) := by
  simp only [kr, sum_mul_sum]; simp only [mul_sum]
  --> ⊢ HI volume (fun x => ∑ x_1 ∈ range n, ∑ i ∈ range m, v (sh x).1 * w (sh x).2 * (c x_1 * (t x_1 (sh x).1 * l x_1 (sh x).2) * (d i * (t' i (sh x).1 * l' i (sh x).2)))) …
  exact HI.sum _ fun r _ => HI.sum _ fun s _ => ((((a r s).prod (b r s)).comp mp_sh).smul _).of_eq (fun x => by ring) rfl
def fn (f j k : ℕ) : X → ℝ := kr (nr f) (fun _ => 1) (vT f j) (vL f k)
lemma good_fn {f : ℕ} (hf : f < 3) : Good fun k x => if k = 1 then fn f 1 0 x + fn f 0 1 x else fn f 0 k x := by
  have A (r) {q : Q} (h : q.ok) : Good (tens (tk q) fun k => vL f k r) := by
    have B (i) (hi : i < nd 1 f) (b) (hb : b < 2) := (good_gauss h (qq_ok F one_lt_two hf hi hb)).lin (good_gauss (r := (qq 1 f i b).img (-1)) h (qq_ok F one_lt_two hf hi hb)) 1 1
    --> B : ∀ i < nd 1 f, ∀ b < 2, Good fun k x => 1 * tens (tk q) (qq 1 f i b).k k x + 1 * tens (tk q) ((qq 1 f i b).img (-1)).k k x
    refine (Good.sum _ (cf 1 f r) fun i hi => (B i hi 0 two_pos).lin (B i hi 1 one_lt_two) 1 (sg (sec f r))).of_eq fun k _ x => ?_
    --> k : ℕ;  x✝ : k < 3;  x : X
    --> ⊢ ∑ i ∈ range (nd 1 f), cf 1 f r i * (1 * (1 * tens (tk q) (qq 1 f i 0).k k x + 1 * tens (tk q) ((qq 1 f i 0).img (-1)).k k x) + sg (sec f r) * (1 * tens (tk q) (qq 1 f i 1).k k x + 1 * tens (tk q) ((qq 1 f i 1).img (-1)).k k x)) = tens (tk q) (fun k => vL f k r) k x
    simp only [tens]; split_ifs <;> simp only [vL, vec, uL, mul_sum, ← sum_add_distrib] <;> congr! 1 <;> ring
  have C (r) : Good (tens (fun k => vT f k r) fun k => vL f k r) := by
    refine (Good.sum _ (cf 0 f r) fun i hi => (A r (qq_ok F two_pos hf hi two_pos)).lin (A r (qq_ok F two_pos hf hi one_lt_two)) 1 (sg (sec f r))).of_eq fun k _ x => ?_
    --> k : ℕ;  x✝ : k < 3;  x : X
    --> ⊢ ∑ i ∈ range (nd 0 f), cf 0 f r i * (1 * tens (tk (qq 0 f i 0)) (fun k => vL f k r) k x + sg (sec f r) * tens (tk (qq 0 f i 1)) (fun k => vL f k r) k x) = tens (fun k => vT f k r) (fun k => vL f k r) k x
    simp only [tens]; split_ifs <;> simp only [vT, vec, uT, sum_mul, ← sum_add_distrib] <;> congr! 1 <;> ring
  refine (Good.sum (nr f) (fun _ => 1) fun r _ => C r).of_eq fun k _ x => ?_
  --> k : ℕ;  x✝ : k < 3;  x : X
  --> ⊢ ∑ i ∈ range (nr f), 1 * tens (fun k => vT f k i) (fun k => vL f k i) k x = …
  simp only [tens, fn, kr, one_mul]; /-> ⊢ (∑ x_1 ∈ range (nr f), if k = 1 then vT f 1 x_1 (sh x).1 * vL f 0 x_1 (sh x).2 + vT f 0 x_1 (sh x).1 * vL f 1 x_1 (sh x).2 else vT f 0 x_1 (sh x).1 * vL f k x_1 (sh x).2) = if k = 1 then ∑ x_1 ∈ range (nr f), vT f 1 x_1 (sh x).1 * vL f 0 x_1 (sh x).2 + ∑ x_1 ∈ range (nr f), vT f 0 x_1 (sh x).1 * vL f 1 x_1 (sh x).2 else ∑ x_1 ∈ range (nr f), vT f 0 x_1 (sh x).1 * vL f k x_1 (sh x).2 -/ split_ifs <;> simp only [sum_add_distrib]
lemma sq_kr (n : ℕ) (c : ℕ → ℝ) (p q : ℕ → ℕ) : Sq (kr n c (fun r => vT 1 0 (p r)) fun r => vL 1 0 (q r)) := by
  have S {q : Q} (h : q.ok) : Sq (q.k 0) := (h.dd 0).s0.smul 1
  have T (i) (hi : i ∈ range (nd 0 1)) (b) (hb : b < 2) : Sq (uT 1 0 i b) := have h := S (qq_ok F two_pos (by simp) (mem_range.1 hi) hb); h.prod h
  have L (i) (hi : i ∈ range (nd 1 1)) (b) (hb : b < 2) : Sq (uL 1 0 i b) := have h := qq_ok F one_lt_two (by simp) (mem_range.1 hi) hb; (S h).add (S (q := (qq 1 1 i b).img (-1)) h)
  exact Sq.sum _ fun r _ => (Sq.sh (Sq.prod (f := vT 1 0 (p r)) (g := vL 1 0 (q r)) (Sq.sum _ fun i hi => ((T i hi 0 two_pos).add ((T i hi 1 one_lt_two).smul _)).smul _)
    (Sq.sum _ fun i hi => ((L i hi 0 two_pos).add ((L i hi 1 one_lt_two).smul _)).smul _))).smul _
omit F in
lemma kr_swap (f n : ℕ) (c : ℕ → ℝ) (q : ℕ → ℕ) (σ : ℝ) (h : ∀ r < n, sg (sec f r) * sg (sec f (q r)) = σ) (x : X) :
    kr n c (vT f 0) (fun r => vL f 0 (q r)) x.swap = σ * kr n c (vT f 0) (fun r => vL f 0 (q r)) x := by
  simp only [kr, mul_sum]; refine sum_congr rfl fun r m => ?_
  --> r : ℕ;  m : r ∈ range n
  --> ⊢ c r * (vT f 0 r (sh (Prod.swap x)).1 * vL f 0 (q r) (sh (Prod.swap x)).2) = σ * (c r * (vT f 0 r (sh x).1 * vL f 0 (q r) (sh x).2))
  rw [← h r (mem_range.1 m), show (sh x.swap).1 = swT (sh x).1 from rfl, show (sh x.swap).2 = (sh x).2.swap from rfl, vT, vL, (flipT f two_pos).vec, (flipL f two_pos).vec]; /-> ⊢ c r * (sg (sec f r) * vec (uT f 0) 0 f r (sh x).1 * (sg (sec f (q r)) * vec (uL f 0) 1 f (q r) (sh x).2)) = sg (sec f r) * sg (sec f (q r)) * (c r * (vec (uT f 0) 0 f r (sh x).1 * vec (uL f 0) 1 f (q r) (sh x).2)) -/ ring
lemma sym_fn {f : ℕ} (hf : f < 3) : Sym (fn f 0 0) := by
  refine ⟨fun x => (kr_swap f _ _ id 1 (fun r _ => by rcases sg_cases (sec f r) with e | e <;> simp [e]) x).trans (one_mul _), fun x => ?_⟩
  --> x : X  ⊢ fn f 0 0 (-x) = fn f 0 0 x
  unfold fn kr; refine sum_congr rfl fun r _ => ?_
  --> r : ℕ;  x✝ : r ∈ range (nr f)
  --> ⊢ (fun x => 1) r * (vT f 0 r (sh (-x)).1 * vL f 0 r (sh (-x)).2) = (fun x => 1) r * (vT f 0 r (sh x).1 * vL f 0 r (sh x).2)
  rw [show sh (-x) = -sh x from rfl]; unfold vT vL vec; congr 2 <;> refine sum_congr rfl fun i hi => ?_
  --> i : ℕ;  hi : i ∈ range (nd 0 f)
  --> ⊢ cf 0 f r i * (uT f 0 i 0 (-sh x).1 + sg (sec f r) * uT f 0 i 1 (-sh x).1) = cf 0 f r i * (uT f 0 i 0 (sh x).1 + sg (sec f r) * uT f 0 i 1 (sh x).1)
  · simp [uT, tk, Q.k, Q.g, qq_zero F hf (mem_range.1 hi) two_pos, qq_zero F hf (mem_range.1 hi) one_lt_two]
  --> i : ℕ;  hi : i ∈ range (nd 1 f)
  --> ⊢ cf 1 f r i * (uL f 0 i 0 (-sh x).2 + sg (sec f r) * uL f 0 i 1 (-sh x).2) = cf 1 f r i * (uL f 0 i 0 (sh x).2 + sg (sec f r) * uL f 0 i 1 (sh x).2)
  · simp only [uL, k_neg, Prod.snd_neg, neg_neg, Nat.reduceLT, if_true]; /-> ⊢ cf 1 f r i * ((qq 1 f i 0).k 0 (-(sh x).2) + 1 * (qq 1 f i 0).k 0 (sh x).2 + sg (sec f r) * ((qq 1 f i 1).k 0 (-(sh x).2) + 1 * (qq 1 f i 1).k 0 (sh x).2)) = cf 1 f r i * ((qq 1 f i 0).k 0 (sh x).2 + 1 * (qq 1 f i 0).k 0 (-(sh x).2) + sg (sec f r) * ((qq 1 f i 1).k 0 (sh x).2 + 1 * (qq 1 f i 1).k 0 (-(sh x).2))) -/ ring

end KH
end
/-! The energy and the residual of the trial function. -/
noncomputable section
namespace KH
open MeasureTheory Real Finset Numerics

lemma Bd.l2 {e : ℝ → ℝ} {N : ℝ} (b : Bd e) (h : HI volume (fun z => e z ^ 2) N) : Sq e := Sq.mk' b.1 h.1
def tw (a : ℝ) (x : X) : ℝ := ga a 0 x.1.1 * ga a 0 x.1.2.1
lemma tw_bd {a : ℝ} (h : 0 < a) : Bd (tw a) := ((ga_bd h.le 0).comp (by fun_prop)).mul ((ga_bd h.le 0).comp (by fun_prop))
lemma tw_nonneg (a : ℝ) (x : X) : 0 ≤ tw a x := (mul_pos (ga_pos ..) (ga_pos ..)).le
lemma tw_add (a b : ℝ) (x : X) : tw (a + b) x = tw a x * tw b x := by simp only [tw, ga_add]; /-> ⊢ ga a 0 x.1.1 * ga b 0 x.1.1 * (ga a 0 x.1.2.1 * ga b 0 x.1.2.1) = ga a 0 x.1.1 * ga a 0 x.1.2.1 * (ga b 0 x.1.1 * ga b 0 x.1.2.1) -/ ring
lemma wT_zero (a : ℝ) (x : X) : wT 0 a (sh x).1 = tw a x := by simp [wT, sh, tw]
lemma Bd.z {e : ℝ → ℝ} (b : Bd e) : Bd fun x : X => e x.1.2.2 := b.comp (by fun_prop)

/-- Sobolev's inequality along the axis. -/
lemma sobolev {ψ : X → ℝ} (h : H1 ψ) {a κ N A B : ℝ} (a0 : 0 < a) (k0 : 0 < κ) {e : ℝ → ℝ} (b : Bd e) (n : HI volume (fun z => e z ^ 2) N)
    (hA : HI volume (fun x => tw a x * ψ x ^ 2) A) (hB : HI volume (fun x => tw a x * D (ax 2, 0) ψ x ^ 2) B) :
    ∫ x, tw a x * e x.1.2.2 ^ 2 * ψ x ^ 2 ≤ N * ((κ * A + 1 / κ * B) / 2) := by
  let G (z : ℝ) := (∫ t in (0 : ℝ)..z, e t ^ 2) + ((∫ t in Set.Iic 0, e t ^ 2) - N / 2)
  have d (z) : HasDerivAt G (e z ^ 2) z := (b.sq.1.integral_hasStrictDerivAt 0 z).hasDerivAt.add_const _
  have l (z) : |G z| ≤ N / 2 := by
    simp only [G]; rw [← intervalIntegral.integral_Iic_sub_Iic n.1.integrableOn n.1.integrableOn, abs_le]
    --> ⊢ -(N / 2) ≤ ∫ (x : ℝ) in Set.Iic z, e x ^ 2 ∂volume - ∫ (x : ℝ) in Set.Iic 0, e x ^ 2 ∂volume + ((∫ (t : ℝ) in Set.Iic 0, e t ^ 2) - N / 2) ∧ ∫ (x : ℝ) in Set.Iic z, e x ^ 2 ∂volume - ∫ (x : ℝ) in Set.Iic 0, e x ^ 2 ∂volume + ((∫ (t : ℝ) in Set.Iic 0, e t ^ 2) - N / 2) ≤ N / 2
    have u := (setIntegral_le_integral (s := Set.Iic z) n.1 (ae_of_all _ fun _ => sq_nonneg _)).trans_eq n.2
    --> u : ∫ (x : ℝ) in Set.Iic z, e x ^ 2 ≤ N
    have : 0 ≤ ∫ t in Set.Iic z, e t ^ 2 := integral_nonneg fun _ => sq_nonneg _
    constructor <;> linarith
  have bG : Bd G := ⟨continuous_iff_continuousAt.2 fun z => (d z).continuousAt, _, l⟩
  clear_value G
  have I := ibp_sq (e := (ax 2, 0)) ((tw_bd a0).mul bG.z) ((tw_bd a0).mul b.sq.z)
    (fun x => by simpa [tw, ax] using ((d (x.1.2.2 + 0)).comp_const_add x.1.2.2 0).const_mul (tw a x)) h
  --> I : HI volume (fun x => tw a x * e x.1.2.2 ^ 2 * ψ x ^ 2 + 2 * (tw a x * G x.1.2.2) * ψ x * D (ax 2, 0) ψ x) 0
  have := (hi (((tw_bd a0).mul b.sq.z).int h.l2.sq)).le (I.add (((hA.smul κ).add (hB.smul (1 / κ))).smul (N / 2))) fun x => by
    --> x : X
    --> ⊢ tw a x * e x.1.2.2 ^ 2 * ψ x ^ 2 ≤ tw a x * e x.1.2.2 ^ 2 * ψ x ^ 2 + 2 * (tw a x * G x.1.2.2) * ψ x * D (ax 2, 0) ψ x + N / 2 * (κ * (tw a x * ψ x ^ 2) + 1 / κ * (tw a x * D (ax 2, 0) ψ x ^ 2))
    obtain ⟨u, hu⟩ : ∃ u, D (ax 2, 0) ψ x = κ * u := ⟨_, (mul_div_cancel₀ _ k0.ne').symm⟩
    obtain ⟨p, q⟩ := abs_le.1 (l x.1.2.2)
    --> p : -(N / 2) ≤ G x.1.2.2;  q : G x.1.2.2 ≤ N / 2
    have w := mul_nonneg (tw_nonneg a x) k0.le
    --> w : 0 ≤ tw a x * κ
    rw [hu, show 1 / κ * (tw a x * (κ * u) ^ 2) = κ * tw a x * u ^ 2 by field_simp]
    --> ⊢ tw a x * e x.1.2.2 ^ 2 * ψ x ^ 2 ≤ tw a x * e x.1.2.2 ^ 2 * ψ x ^ 2 + 2 * (tw a x * G x.1.2.2) * ψ x * (κ * u) + N / 2 * (κ * (tw a x * ψ x ^ 2) + κ * tw a x * u ^ 2)
    linarith [mul_le_mul_of_nonneg_left p (mul_nonneg w (sq_nonneg (ψ x + u))), mul_le_mul_of_nonneg_left q (mul_nonneg w (sq_nonneg (ψ x - u)))]
  --> this : ∫ (x : X), tw a x * e x.1.2.2 ^ 2 * ψ x ^ 2 ≤ 0 + N / 2 * (κ * A + 1 / κ * B)
  linarith

def psi : X → ℝ := fn 0 0 0
def lap (f : ℕ) (x : X) : ℝ := fn f 1 0 x + fn f 0 1 x
def pfit (k : ℕ) (z : ℝ) : ℝ := ∑ j ∈ range (zn 0), zp k j * ev (za 0 j) (zm 0 j) z
abbrev one : ℕ → ℝ := fun _ => 1
lemma Mat.kron1 {v w t t' l l' M N} (a : Mat v t t' M) (b : Mat w l l' N) (n m : ℕ) :
    HI volume (fun x => v (sh x).1 * w (sh x).2 * (kr n one t l x * kr m one t' l' x)) (∑ r ∈ range n, ∑ s ∈ range m, M r s * N r s) :=
  (a.kron b n m one one).of_eq (fun _ => rfl) (by simp only [one, one_mul])

variable (F : Facts)
include F
lemma fit_bd {l : ℕ} (hl : l < 2) (k : ℕ) : Bd (fit l k) := Bd.sum _ fun _ h => (ev_bd (za_pos F hl h).le _).smul _
lemma profm_bd {a : ℝ} (h : 0 < a) : Bd (profm a) := Bd.sum _ fun _ j => (ev_bd (pra_pos F h j).le _).smul _
lemma zerr_hi {l k : ℕ} (hl : l < 2) (hk : k < xn l) : HI volume (fun z => (profm (xa l k) z - fit l k z) ^ 2) (zerr l k) := by
  have p {j} := pra_pos F (j := j) (xa_pos F hl hk); have q {j} := za_pos F (j := j) hl
  --> p : ∀ {j : ℕ}, j ∈ range nmix → 0 < pra (xa l k) j;  q : ∀ {j : ℕ}, j ∈ range (zn l) → 0 < za l j
  have A := HI.bilin _ _ (prc (xa l k)) (prc (xa l k)) fun i a j b => eve_hi (add_pos (p a) (p b)) (amp * mixy i) (amp * mixy j)
  --> A : HI volume (fun x => (∑ i ∈ range nmix, prc (xa l k) i * ev (pra (xa l k) i) (amp * mixy i) x) * ∑ j ∈ range nmix, prc (xa l k) j * ev (pra (xa l k) j) (amp * mixy j) x) (∑ i ∈ range nmix, prc (xa l k) i * ∑ j ∈ range nmix, eve (pra (xa l k) i) (amp * mixy i) (pra (xa l k) j) (amp * mixy j) * prc (xa l k) j)
  have B := HI.bilin _ _ (prc (xa l k)) (zc l k) fun i a j b => eve_hi (add_pos (p a) (q b)) (amp * mixy i) (zm l j)
  --> B : HI volume (fun x => (∑ i ∈ range nmix, prc (xa l k) i * ev (pra (xa l k) i) (amp * mixy i) x) * ∑ j ∈ range (zn l), zc l k j * ev (za l j) (zm l j) x) (∑ i ∈ range nmix, prc (xa l k) i * ∑ j ∈ range (zn l), eve (pra (xa l k) i) (amp * mixy i) (za l j) (zm l j) * zc l k j)
  have C := HI.bilin _ _ (zc l k) (zc l k) fun i a j b => eve_hi (add_pos (q a) (q b)) (zm l i) (zm l j)
  --> C : HI volume (fun x => (∑ i ∈ range (zn l), zc l k i * ev (za l i) (zm l i) x) * ∑ j ∈ range (zn l), zc l k j * ev (za l j) (zm l j) x) (∑ i ∈ range (zn l), zc l k i * ∑ j ∈ range (zn l), eve (za l i) (zm l i) (za l j) (zm l j) * zc l k j)
  refine ((A.sub (B.smul 2)).add C).of_eq (fun z => by rw [profm, fit]; ring) (Eq.trans ?_ (if_pos hk).symm)
  refine congrArg₂ _ (congrArg₂ _ ?_ rfl) rfl
  --> ⊢ ∑ i ∈ range nmix, prc (xa l k) i * ∑ j ∈ range nmix, eve (pra (xa l k) i) (amp * mixy i) (pra (xa l k) j) (amp * mixy j) * prc (xa l k) j = (∑ i ∈ range nmix, (fun j => prc (xa l k) j) i * ∑ j ∈ range (i + 1), half i j * eve ((fun j => pra (xa l k) j) i) (amp * mixy i) ((fun j => pra (xa l k) j) j) (amp * mixy j) * (fun j => prc (xa l k) j) j) * 2
  simp only [mul_sum, sum_mul]; rw [tri_sum]; refine sum_congr rfl fun i _ => sum_congr rfl fun j _ => ?_
  --> i : ℕ;  x✝¹ : i ∈ range nmix;  j : ℕ;  x✝ : j ∈ range (i + 1)
  --> ⊢ half i j * (prc (xa l k) i * (… * prc (xa l k) j) + prc (xa l k) j * (eve (pra (xa l k) j) (amp * mixy j) (pra (xa l k) i) (amp * mixy i) * prc (xa l k) i)) = prc (xa l k) i * (half i j * eve (pra (xa l k) i) (amp * mixy i) (pra (xa l k) j) (amp * mixy j) * prc (xa l k) j) * 2
  have s (a m b n) : eve a m b n = eve b n a m := by simp only [eve, add_comm b, mul_comm b, ga_comm _ n, ga_neg, ga_comm _ (-n)]
  rw [s (pra _ j)]; /-> ⊢ half i j * (… + prc (xa l k) j * (… * prc (xa l k) i)) = prc (xa l k) i * (half i j * eve (pra (xa l k) i) (amp * mixy i) (pra (xa l k) j) (amp * mixy j) * prc (xa l k) j) * 2 -/ ring

lemma perr_hi (u v : ℕ) : HI volume (fun z => (fit 1 u z * fit 1 v z - pfit (tri u v) z) ^ 2) (perr u v) := by
  have p {j} := za_pos F (j := j) two_pos; have q {j} := za_pos F (j := j) one_lt_two
  --> p : ∀ {j : ℕ}, j ∈ range (zn 0) → 0 < za 0 j;  q : ∀ {j : ℕ}, j ∈ range (zn 1) → 0 < za 1 j
  let e (i : ℕ) := ev (za 1 i) (zm 1 i)
  let pp (n : ℕ) (z : ℝ) := ∑ s ∈ range 2, zprod n s 0 * ev (zprod n s 1) (zprod n s 2) z
  have P {i j} (a : i ∈ range (zn 1)) (b : j ∈ range (zn 1)) : (∀ s, 0 < zprod (tri i j) s 1) ∧ ∀ z, pp (tri i j) z = e i z * e j z := by
    wlog l : j ≤ i generalizing i j
    --> this : ∀ {i j : ℕ}, i ∈ range (zn 1) → j ∈ range (zn 1) → j ≤ i → (∀ (s : ℕ), 0 < zprod (tri i j) s 1) ∧ ∀ (z : ℝ), pp (tri i j) z = e i z * e j z
    --> l : ¬j ≤ i
    · rw [show tri i j = tri j i by simp only [tri, max_comm, min_comm]]; /-> ⊢ (∀ (s : ℕ), 0 < zprod (tri j i) s 1) ∧ ∀ (z : ℝ), pp (tri j i) z = e i z * e j z -/ simpa only [mul_comm (e i _)] using this b a (by omega)
    --> l : j ≤ i
    have k := F.lists_.2.2.2.2 i (mem_range.1 a) j (by omega)
    --> k : untri (tri i j) 0 = i ∧ untri (tri i j) 1 = j
    have s := add_pos (q a) (q b)
    --> s : 0 < za 1 i + za 1 j
    refine ⟨fun _ => by simpa [zprod, k] using s, fun z => ?_⟩
    --> z : ℝ
    simp only [e, ev, add_mul, mul_add, ga_mul s.ne']; simp [pp, sum_range_succ, zprod, k, sg, ev, ga_neg, ← neg_div]; ring_nf
  have Z {m n} (a : ∀ s, 0 < zprod m s 1) (b : ∀ s, 0 < zprod n s 1) : HI volume (fun z => pp m z * pp n z) (zfour (max m n) (min m n)) := by
    wlog l : n ≤ m generalizing m n
    --> this : ∀ {m n : ℕ}, (∀ (s : ℕ), 0 < zprod m s 1) → (∀ (s : ℕ), 0 < zprod n s 1) → n ≤ m → HI volume (fun z => pp m z * pp n z) (zfour (max m n) (min m n))
    --> l : ¬n ≤ m
    · rw [max_comm, min_comm]; /-> ⊢ HI volume (fun z => pp m z * pp n z) (zfour (max n m) (min n m)) -/ exact (this b a (by omega)).of_eq (fun _ => mul_comm ..) rfl
    --> l : n ≤ m
    rw [max_eq_left l, min_eq_right l, zfour, if_pos l]
    --> ⊢ HI volume (fun z => pp m z * pp n z) (∑ s ∈ range 2, zprod m s 0 * ∑ t ∈ range 2, eve (zprod m s 1) (zprod m s 2) (zprod n t 1) (zprod n t 2) * zprod n t 0)
    exact HI.bilin _ _ _ _ fun s _ t _ => eve_hi (add_pos (a s) (b t)) _ _
  have low {i j} (a : i ∈ range (zn 1)) (b : j ∈ range (i + 1)) : j ∈ range (zn 1) := by simp at a b ⊢; /-> a : i < zn 1;  b : j ≤ i  ⊢ j < zn 1 -/ omega
  have S (u z) : fit 1 u z ^ 2 = ∑ i ∈ range (zn 1), ∑ j ∈ range (i + 1), zsq u i j * pp (tri i j) z := by
    rw [sq, fit, sum_mul_sum, tri_sum]; refine sum_congr rfl fun i a => sum_congr rfl fun j b => ?_
    --> i : ℕ;  a : i ∈ range (zn 1);  j : ℕ;  b : j ∈ range (i + 1)
    --> ⊢ half i j * (zc 1 u i * ev (za 1 i) (zm 1 i) z * (zc 1 u j * ev (za 1 j) (zm 1 j) z) + zc 1 u j * ev (za 1 j) (zm 1 j) z * (zc 1 u i * ev (za 1 i) (zm 1 i) z)) = zsq u i j * pp (tri i j) z
    rw [(P a (low a b)).2, zsq]; /-> ⊢ … = 2 * half i j * zc 1 u i * zc 1 u j * (e i z * e j z) -/ ring
  have A : HI volume (fun z => fit 1 u z ^ 2 * fit 1 v z ^ 2) (∑ i ∈ range (zn 1), ∑ j ∈ range (i + 1), zsq u i j * zfourc (tri i j) v) := by
    simp only [S u, sum_mul]; simp only [S v, zfourc, mul_sum]
    --> ⊢ HI volume (fun z => ∑ x ∈ range (zn 1), ∑ x_1 ∈ range (x + 1), ∑ x_2 ∈ range (zn 1), ∑ i ∈ range (x_2 + 1), zsq u x x_1 * pp (tri x x_1) z * (zsq v x_2 i * pp (tri x_2 i) z)) (∑ x ∈ range (zn 1), ∑ j ∈ range (x + 1), ∑ x_1 ∈ range (zn 1), ∑ i ∈ range (x_1 + 1), zsq u x j * (zsq v x_1 i * zfour (max (tri x j) (tri x_1 i)) (min (tri x j) (tri x_1 i))))
    exact HI.sum _ fun i a => HI.sum _ fun j b => HI.sum _ fun k c => HI.sum _ fun l d => (((Z (P a (low a b)).1 (P c (low c d)).1).smul _).smul _).of_eq (fun z => by ring) rfl
  have B : HI volume (fun z => pfit (tri u v) z * (fit 1 u z * fit 1 v z)) (∑ j ∈ range (zn 0), zp (tri u v) j * ∑ i ∈ range (zn 1), zc 1 u i * zthreec j v i) := by
    simp only [pfit, fit, sum_mul]; simp only [zthreec, mul_sum]
    --> ⊢ HI volume (fun z => ∑ x ∈ range (zn 0), ∑ x_1 ∈ range (zn 1), ∑ i ∈ range (zn 1), zp (tri u v) x * ev (za 0 x) (zm 0 x) z * (zc 1 u x_1 * ev (za 1 x_1) (zm 1 x_1) z * (zc 1 v i * ev (za 1 i) (zm 1 i) z))) (∑ x ∈ range (zn 0), ∑ x_1 ∈ range (zn 1), ∑ i ∈ range (zn 1), zp (tri u v) x * (zc 1 u x_1 * (zc 1 v i * zthree x (tri x_1 i))))
    refine HI.sum _ fun j c => HI.sum _ fun i a => HI.sum _ fun k b => ?_
    --> j : ℕ;  c : j ∈ range (zn 0);  i : ℕ;  a : i ∈ range (zn 1);  k : ℕ;  b : k ∈ range (zn 1)
    --> ⊢ HI volume (fun z => zp (tri u v) j * ev (za 0 j) (zm 0 j) z * (zc 1 u i * ev (za 1 i) (zm 1 i) z * (zc 1 v k * ev (za 1 k) (zm 1 k) z))) (zp (tri u v) j * (zc 1 u i * (zc 1 v k * zthree j (tri i k))))
    have : HI volume (fun z => pp (tri i k) z * ev (za 0 j) (zm 0 j) z) (zthree j (tri i k)) :=
      (HI.sum _ fun s _ => (eve_hi (add_pos ((P a b).1 s) (p c)) _ _).smul _).of_eq (fun z => by simp only [pp, sum_mul, mul_assoc]) rfl
    exact (((this.smul _).smul _).smul _).of_eq (fun z => by rw [(P a b).2]; ring) rfl
  have C := HI.bilin _ _ (zp (tri u v)) (zp (tri u v)) fun i a j b => eve_hi (add_pos (p a) (p b)) (zm 0 i) (zm 0 j)
  --> C : HI volume (fun x => (∑ i ∈ range (zn 0), zp (tri u v) i * ev (za 0 i) (zm 0 i) x) * ∑ j ∈ range (zn 0), zp (tri u v) j * ev (za 0 j) (zm 0 j) x) (∑ i ∈ range (zn 0), zp (tri u v) i * ∑ j ∈ range (zn 0), eve (za 0 i) (zm 0 i) (za 0 j) (zm 0 j) * zp (tri u v) j)
  exact ((A.sub (B.smul 2)).add C).of_eq (fun z => by rw [pfit]; ring) rfl

lemma psi_h1 : H1 psi := (good_fn F three_pos).h
lemma momS_hi {k} (h : 0 < tx k) : HI volume (fun x => tw (tx k) x * psi x ^ 2) (momS k) :=
  ((mVS0 F h).kron1 (mSS1 F (k := 0) (by simp)) (nr 0) (nr 0)).of_eq (fun x => by rw [wT_zero, mul_one, sq]; rfl) rfl
lemma mom_hi {k} (h : 0 < tx k) (c : ℕ → ℝ) :
    HI volume (fun x => tw (tx k) x * (∑ j ∈ range (zn 0), c j * ev (za 0 j) (zm 0 j) x.1.2.2) * psi x ^ 2) (∑ j ∈ range (zn 0), c j * mom k j) := by
  simp only [mul_sum, sum_mul]; refine HI.sum _ fun j m => ?_
  --> j : ℕ;  m : j ∈ range (zn 0)
  --> ⊢ HI volume (fun x => tw (tx k) x * (c j * ev (za 0 j) (zm 0 j) x.1.2.2) * psi x ^ 2) (c j * mom k j)
  have H := (mVS0 F h).kron1 (mVS1 F (za_pos F two_pos m)) (nr 0) (nr 0)
  --> H : HI volume (fun x => wT 0 (tx k) (sh x).1 * ev (za 0 j) (zm 0 j) ((sh x).2.1 - 0 * (sh x).2.2) * (kr (nr 0) one (vT 0 0) (vL 0 0) x * kr (nr 0) one (vT 0 0) (vL 0 0) x)) (∑ r ∈ range (nr 0), ∑ s ∈ range (nr 0), VS0 k r s * VS1 j r s)
  refine (H.smul (c j)).of_eq (fun x => by simp only [wT_zero, zero_mul, sub_zero, psi, fn]; simp only [sh]; ring) (congrArg _ ?_)
  --> ⊢ ∑ r ∈ range (nr 0), ∑ s ∈ range (nr 0), VS0 k r s * VS1 j r s = mom k j
  rw [tri_sum]; refine sum_congr rfl fun r _ => ?_
  --> r : ℕ;  x✝ : r ∈ range (nr 0)
  --> ⊢ ∑ j_1 ∈ range (r + 1), half r j_1 * (VS0 k r j_1 * VS1 j r j_1 + VS0 k j_1 r * VS1 j j_1 r) = (∑ t ∈ range r, VS0 k r t * VS1 j r t) * 2 + VS0 k r r * VS1 j r r
  rw [sum_range_succ, sum_mul]; congr 1
  --> ⊢ ∑ x ∈ range r, half r x * (VS0 k r x * VS1 j r x + VS0 k x r * VS1 j x r) = ∑ i ∈ range r, VS0 k r i * VS1 j r i * 2
  · refine sum_congr rfl fun t a => ?_
    --> t : ℕ;  a : t ∈ range r
    --> ⊢ half r t * (VS0 k r t * VS1 j r t + VS0 k t r * VS1 j t r) = VS0 k r t * VS1 j r t * 2
    rw [half, if_neg (mem_range.1 a).ne', VS0, VS0, VS1, VS1]; /-> ⊢ 1 * ((VS0H k t r + VS0H k r t) * (VS1H j t r + VS1H j r t) + (VS0H k r t + VS0H k t r) * (VS1H j r t + VS1H j t r)) = (VS0H k t r + VS0H k r t) * (VS1H j t r + VS1H j r t) * 2 -/ ring
  --> ⊢ half r r * (VS0 k r r * VS1 j r r + VS0 k r r * VS1 j r r) = VS0 k r r * VS1 j r r
  · rw [half, if_pos rfl]; /-> ⊢ 1 / 2 * (VS0 k r r * VS1 j r r + VS0 k r r * VS1 j r r) = VS0 k r r * VS1 j r r -/ ring
lemma sob {k} (h : 0 < tx k) {e : ℝ → ℝ} {N : ℝ} (b : Bd e) (n : HI volume (fun z => e z ^ 2) N) : ∫ x, tw (tx k) x * e x.1.2.2 ^ 2 * psi x ^ 2 ≤ N * momD k :=
  sobolev (psi_h1 F) h F.lists_.1 b n (momS_hi F h) (((mVS0 F h).kron1 (mDS1 F) (nr 0) (nr 0)).of_eq (fun x => by
    --> ⊢ wT 0 (tx k) (sh x).1 * 1 * (kr (nr 0) one (vT 0 0) (vL 0 2) x * kr (nr 0) one (vT 0 0) (vL 0 2) x) = tw (tx k) x * D (ax 2, 0) psi x ^ 2
    rw [wT_zero, mul_one, show D (ax 2, 0) psi x = fn 0 0 2 x from (good_fn F three_pos).z x, sq]; rfl) rfl)
lemma sob1 {k} (h : 0 < tx k) {e : ℝ → ℝ} {N : ℝ} (b : Bd e) (n : HI volume (fun z => e z ^ 2) N) :
    ∃ A, |A| ≤ √(N * momD k) * √(momS k) ∧ HI volume (fun x => tw (tx k) x * e x.1.2.2 * psi x ^ 2) A := by
  have H := hi (((tw_bd h).mul b.z).int (psi_h1 F).l2.sq); have K := hi (((tw_bd h).mul b.sq.z).int (psi_h1 F).l2.sq)
  --> H : HI volume (fun x => tw (tx k) x * e x.1.2.2 * psi x ^ 2) (∫ (x : X), tw (tx k) x * e x.1.2.2 * psi x ^ 2)
  --> K : HI volume (fun x => tw (tx k) x * e x.1.2.2 ^ 2 * psi x ^ 2) (∫ (x : X), tw (tx k) x * e x.1.2.2 ^ 2 * psi x ^ 2)
  have key (t : ℝ) := (H.smul (2 * t)).le ((K.smul (t ^ 2)).add (momS_hi F h)) fun x => by linarith [mul_nonneg (tw_nonneg (tx k) x) (sq_nonneg ((t * e x.1.2.2 - 1) * psi x))]
  --> key : ∀ (t : ℝ), 2 * t * ∫ (x : X), tw (tx k) x * e x.1.2.2 * psi x ^ 2 ≤ (t ^ 2 * ∫ (x : X), tw (tx k) x * e x.1.2.2 ^ 2 * psi x ^ 2) + momS k
  refine ⟨_, le_sqrt_mul ((K.nonneg fun x => by have := tw_nonneg (tx k) x; positivity).trans (sob F h b n)) fun t => ?_, H⟩
  --> t : ℝ  ⊢ 2 * t * |∫ (x : X), tw (tx k) x * e x.1.2.2 * psi x ^ 2| ≤ t ^ 2 * (N * momD k) + momS k
  rcases abs_choice (∫ x, tw (tx k) x * e x.1.2.2 * psi x ^ 2) with z | z <;> rw [z] <;> linarith [key t, key (-t), mul_le_mul_of_nonneg_left (sob F h b n) (sq_nonneg t)]

lemma KK_lap {f : ℕ} (hf : f < 3) {v : X → ℝ} (h : H1 v) (s : Sym v) : KK (fn f 0 0) v = ∫ x, lap f x * v x := by
  have := (good_fn F hf).w v h
  --> this : (KK (fun x => if 0 = 1 then fn f 1 0 x + fn f 0 1 x else fn f 0 0 x) v + KK (fun x => if 0 = 1 then fn f 1 0 (Prod.swap x) + fn f 0 1 (Prod.swap x) else fn f 0 0 (Prod.swap x)) fun x => v (Prod.swap x)) = 2 * ∫ (x : X), (if 1 = 1 then fn f 1 0 x + fn f 0 1 x else fn f 0 1 x) * v x
  simp only [zero_ne_one, if_false, if_true, s.1, (sym_fn F hf).1] at this; unfold lap; /-> this : (KK (fun x => fn f 0 0 x) v + KK (fun x => fn f 0 0 x) fun x => v x) = 2 * ∫ (x : X), (fn f 1 0 x + fn f 0 1 x) * v x  ⊢ KK (fn f 0 0) v = ∫ (x : X), (fn f 1 0 x + fn f 0 1 x) * v x -/ linarith
lemma nrm_hi : HI volume (fun x => psi x * psi x) nrm :=
  ((mSS0 F (k := 0) (by simp)).kron1 (mSS1 F (k := 0) (by simp)) (nr 0) (nr 0)).of_eq (fun x => by simp only [one_mul]; rfl) rfl
omit F in
lemma lap_hi {f g : ℕ} {A B : ℕ → ℕ → ℕ → ℝ} (a : ∀ {k}, k < 3 → Mat (fun _ => 1) (vT f (kl k)) (vT g (k - 1)) (A k))
    (b : ∀ {k}, k < 3 → Mat (fun _ => 1) (vL f (kl k)) (vL g (k - 1)) (B k)) (n : ℕ) (c : ℕ → ℝ) :
    HI volume (fun x => lap f x * kr n c (vT g 0) (vL g 0) x) (∑ r ∈ range (nr f), ∑ t ∈ range n, c t * (A 1 r t * B 0 r t + A 0 r t * B 1 r t)) :=
  (((a (k := 1) (by simp)).kron (b (k := 0) (by simp)) (nr f) n one c).add ((a (k := 0) (by simp)).kron (b (k := 1) (by simp)) (nr f) n one c)).of_eq
    (fun x => by simp only [one_mul, lap, add_mul]; rfl) (by simp only [one, one_mul, mul_add, sum_add_distrib])
lemma K1_psi : K1 psi = kinE := by
  rw [← KK_self]; /-> ⊢ KK psi psi = kinE -/ exact (KK_lap F three_pos (psi_h1 F) (sym_fn F three_pos)).trans ((lap_hi (mSS0 F) (mSS1 F) (nr 0) one).2.trans (by simp only [one, one_mul, kinE]))
omit F in
lemma gavg_W (a : ℝ) (x : X) : gavg cW a x = wT 1 a (sh x).1 * ga a 0 ((sh x).2.1 - (sh x).2.2) := by
  simp [gavg, ds_W, wT, sh, ga, ns, mul_add, exp_add]
lemma radW_eq {q : ℕ} (h : q < 4) : radsum cW q psi = radW q := by
  rw [radsum, radW, K1_psi F, (nrm_hi F).2, show q - 3 = 0 by omega]; congr 2
  --> ⊢ ∑ k ∈ range (xn 0), xc q k * ∫ (x : X), gavg cW (xa 0 k) x * (psi x * psi x) = ∑ k ∈ range (xn 0), xc q k * momW k
  refine sum_congr rfl fun k m => congrArg _ ?_
  --> k : ℕ;  m : k ∈ range (xn 0)  ⊢ ∫ (x : X), gavg cW (xa 0 k) x * (psi x * psi x) = momW k
  have p := xa_pos F two_pos (mem_range.1 m)
  --> p : 0 < xa 0 k
  simp only [gavg_W]; /-> ⊢ ∫ (x : X), wT 1 (xa 0 k) (sh x).1 * ga (xa 0 k) 0 ((sh x).2.1 - (sh x).2.2) * (psi x * psi x) = momW k -/ exact ((mWS0 F p).kron1 (mWS1 F p) (nr 0) (nr 0)).2
lemma radV_le {q : ℕ} (h : q < 4) : radsum cV q psi ≤ radV q := by
  rw [radsum, radV, K1_psi F, (nrm_hi F).2, show q - 3 = 0 by omega]
  --> ⊢ (∑ k ∈ range (xn 0), xc q k * ∫ (x : X), gavg cV (xa 0 k) x * (psi x * psi x)) + eta q 0 * nrm + eta q 1 * (4 * kinE) ≤ ∑ k ∈ range (xn 0), (xc q k * ∑ j ∈ range (zn 0), zc 0 k j * mom (fx k) j + |xc q k| * (tv * momS (fx k) + √(zerr 0 k * momD (fx k)) * √(momS (fx k)))) + eta q 0 * nrm + eta q 1 * (4 * kinE)
  refine add_le_add_three (sum_le_sum fun k m => ?_) le_rfl le_rfl
  --> k : ℕ;  m : k ∈ range (xn 0)
  --> ⊢ xc q k * ∫ (x : X), gavg cV (xa 0 k) x * (psi x * psi x) ≤ xc q k * ∑ j ∈ range (zn 0), zc 0 k j * mom (fx k) j + |xc q k| * (tv * momS (fx k) + √(zerr 0 k * momD (fx k)) * √(momS (fx k)))
  have p := xa_pos F two_pos (mem_range.1 m); have e := F.lists_.2.2.1 k (mem_range.1 m); have t : 0 < tx (fx k) := e ▸ p
  --> p : 0 < xa 0 k;  e : tx (fx k) = xa 0 k
  obtain ⟨A, a, HA⟩ := sob1 F t ((profm_bd F p).sub (fit_bd F two_pos k)) (zerr_hi F two_pos (mem_range.1 m))
  --> A : ℝ;  a : |A| ≤ √(zerr 0 k * momD (fx k)) * √(momS (fx k))
  --> HA : HI volume (fun x => tw (tx (fx k)) x * (profm (xa 0 k) x.1.2.2 - fit 0 k x.1.2.2) * psi x ^ 2) A
  have HB := hi (((tw_bd t).mul ((prof_bd p.le).sub (profm_bd F p)).z).int (psi_h1 F).l2.sq)
  --> HB : HI volume (fun x => tw (tx (fx k)) x * (prof (xa 0 k) x.1.2.2 - profm (xa 0 k) x.1.2.2) * psi x ^ 2) (∫ (x : X), tw (tx (fx k)) x * (prof (xa 0 k) x.1.2.2 - profm (xa 0 k) x.1.2.2) * psi x ^ 2)
  have w (x) := mul_nonneg (tw_nonneg (tx (fx k)) x) (sq_nonneg (psi x))
  --> w : ∀ (x : X), 0 ≤ tw (tx (fx k)) x * psi x ^ 2
  have b1 := HB.le ((momS_hi F t).smul tv) fun x => by linarith [mul_le_mul_of_nonneg_left (abs_le.1 (prof_near F p x.1.2.2)).2 (w x)]
  --> b1 : ∫ (x : X), tw (tx (fx k)) x * (prof (xa 0 k) x.1.2.2 - profm (xa 0 k) x.1.2.2) * psi x ^ 2 ≤ tv * momS (fx k)
  have b2 := ((momS_hi F t).smul (-tv)).le HB fun x => by linarith [mul_le_mul_of_nonneg_left (abs_le.1 (prof_near F p x.1.2.2)).1 (w x)]
  --> b2 : -tv * momS (fx k) ≤ ∫ (x : X), tw (tx (fx k)) x * (prof (xa 0 k) x.1.2.2 - profm (xa 0 k) x.1.2.2) * psi x ^ 2
  rw [(((mom_hi F t (zc 0 k)).add (HB.add HA)).of_eq (g := fun x => gavg cV (xa 0 k) x * (psi x * psi x)) (fun x => by rw [gavg_V, e, tw, fit]; ring) rfl).2, mul_add]
  --> ⊢ … + xc q k * ((∫ (x : X), tw (tx (fx k)) x * (prof (xa 0 k) x.1.2.2 - profm (xa 0 k) x.1.2.2) * psi x ^ 2) + A) ≤ xc q k * ∑ j ∈ range (zn 0), zc 0 k j * mom (fx k) j + …
  refine add_le_add le_rfl ((le_abs_self _).trans ?_)
  --> ⊢ |xc q k * ((∫ (x : X), tw (tx (fx k)) x * (prof (xa 0 k) x.1.2.2 - profm (xa 0 k) x.1.2.2) * psi x ^ 2) + A)| ≤ |xc q k| * (tv * momS (fx k) + √(zerr 0 k * momD (fx k)) * √(momS (fx k)))
  rw [abs_mul]; /-> ⊢ |xc q k| * |… + A| ≤ … -/ exact mul_le_mul_of_nonneg_left ((abs_add_le _ _).trans (add_le_add (abs_le.2 ⟨by linarith, b1⟩) a)) (abs_nonneg _)

/-- Replacing the Coulomb kernel by its short fit. -/
lemma short_fit (c : Ctr) {R : ℝ} (l : radsum c 2 psi ≤ R) {v : X → ℝ} (h : H1 v) :
    |(∫ x, cou c x * (psi x * v x)) - ∑ u ∈ range (xn 1), xc 4 u * ∫ x, gavg c (xa 1 u) x * (psi x * v x)| ≤ √R * (√(∫ x, v x ^ 2) + √(4 * hb) * √(K1 v)) := by
  have b0 : 0 ≤ hb := by linarith [F.ends_.2.2]
  have H := (cou_hi c (psi_h1 F) h.l2).sub (rs_hi F c (q := 4) (by simp) (psi_h1 F).l2 h.l2)
  --> H : HI mt (fun x => 1 / √(ds c x) * (psi x.1 * v x.1) - rs 4 (ds c x) * (psi x.1 * v x.1)) ((∫ (x : X), cou c x * (psi x * v x)) - ∑ k ∈ range (xn (4 - 3)), xc 4 k * ∫ (x : X), gavg c (xa (4 - 3) k) x * (psi x * v x))
  obtain ⟨A, a, HA⟩ := rmaj_hi F c (q := 2) (by simp) (psi_h1 F)
  --> A : ℝ;  a : A ≤ radsum c 2 psi;  HA : HI mt (fun y => rmaj 2 (ds c y) * psi y.1 ^ 2) A
  obtain ⟨B, HB, b⟩ := hardy_ctr c h
  --> B : ℝ;  HB : HI mt (fun y => 1 / ds c y * v y.1 ^ 2) B;  b : B ≤ 4 * K1 v
  have key (t s : ℝ) := (H.smul (2 * t * s)).le_ae ((HA.smul (t ^ 2)).add (((hi h.l2.sq).up.add (HB.smul hb)).smul (s ^ 2))) ((ds_ae c).mono fun y p => by
    --> t s : ℝ;  y : X × ℝ;  p : 0 < ds c y
    --> ⊢ 2 * t * s * (1 / √(ds c y) * (psi y.1 * v y.1) - rs 4 (ds c y) * (psi y.1 * v y.1)) ≤ t ^ 2 * (rmaj 2 (ds c y) * psi y.1 ^ 2) + s ^ 2 * (v y.1 ^ 2 + hb * (1 / ds c y * v y.1 ^ 2))
    refine le_of_mul_le_mul_left ?_ (show 0 < 1 + hb * (1 / ds c y) by positivity)
    --> ⊢ (1 + hb * (1 / ds c y)) * (2 * t * s * …) ≤ (1 + hb * (1 / ds c y)) * (… + …)
    linarith [mul_le_mul_of_nonneg_left (radial F p).2 (sq_nonneg (t * psi y.1)), sq_nonneg (t * psi y.1 * (1 / √(ds c y) - rs 4 (ds c y)) - s * v y.1 * (1 + hb * (1 / ds c y)))])
  --> key : ∀ (t s : ℝ), 2 * t * s * ((∫ (x : X), cou c x * (psi x * v x)) - ∑ k ∈ range (xn (4 - 3)), xc 4 k * ∫ (x : X), gavg c (xa (4 - 3) k) x * (psi x * v x)) ≤ t ^ 2 * A + s ^ 2 * ((∫ (x : X), v x ^ 2) + hb * B)
  simp only [Nat.reduceSub] at key; generalize (∫ x, cou c x * (psi x * v x)) - _ = C at key ⊢
  --> C : ℝ;  key : ∀ (t s : ℝ), 2 * t * s * C ≤ t ^ 2 * A + s ^ 2 * ((∫ (x : X), v x ^ 2) + hb * B)
  --> ⊢ |C| ≤ √R * (√(∫ (x : X), v x ^ 2) + √(4 * hb) * √(K1 v))
  have n0 : 0 ≤ ∫ x, v x ^ 2 := integral_nonneg fun _ => sq_nonneg _
  refine (le_sqrt_mul (A := R) (B := (∫ x, v x ^ 2) + 4 * hb * K1 v) (by linarith [key 1 0]) fun t => ?_).trans (mul_le_mul_of_nonneg_left ?_ (sqrt_nonneg _))
  --> t : ℝ  ⊢ 2 * t * |C| ≤ t ^ 2 * R + ((∫ (x : X), v x ^ 2) + 4 * hb * K1 v)
  · rcases abs_choice C with z | z <;> rw [z] <;> linarith [key t 1, key t (-1), mul_le_mul_of_nonneg_left (a.trans l) (sq_nonneg t), mul_le_mul_of_nonneg_left b b0]
  --> ⊢ √((∫ (x : X), v x ^ 2) + 4 * hb * K1 v) ≤ √(∫ (x : X), v x ^ 2) + √(4 * hb) * √(K1 v)
  · rw [sqrt_le_left (by positivity), add_sq', mul_pow, sq_sqrt n0, sq_sqrt (K1_nonneg v), sq_sqrt (by positivity)]; /-> ⊢ (∫ (x : X), v x ^ 2) + 4 * hb * K1 v ≤ (∫ (x : X), v x ^ 2) + 4 * hb * K1 v + 2 * √(∫ (x : X), v x ^ 2) * (√(4 * hb) * √(K1 v)) -/ exact le_add_of_nonneg_right (by positivity)

def chiW : X → ℝ := kr nw one (fun r => vT 1 0 (nv + r)) fun r => vL 1 0 (nv + r)
def chiS : X → ℝ := kr nv one (vT 1 0) (vL 1 0)
def chiA : X → ℝ := kr nv one (vT 1 0) fun r => vL 1 0 (mate r)
lemma resW {v : X → ℝ} (h : Sq v) :
    |(∑ u ∈ range (xn 1), xc 4 u * ∫ x, gavg cW (xa 1 u) x * (psi x * v x)) - ∫ x, chiW x * v x| ≤ √missW * √(∫ x, v x ^ 2) := by
  have p {u} (m : u ∈ range (xn 1)) := xa_pos F one_lt_two (mem_range.1 m)
  --> p : ∀ {u : ℕ}, u ∈ range (xn 1) → 0 < xa 1 u
  have c : Sq chiW := sq_kr F ..
  have s : Sq fun x : X => rs 4 (ns (x.1 - x.2)) * psi x := (psi_h1 F).l2.bd (Bd.sum _ fun u m => Bd.smul ⟨by fun_prop, 1, fun x => by
    --> u : ℕ;  m : u ∈ range (xn (4 - 3));  x : X  ⊢ |rexp (-xa (4 - 3) u * ns (x.1 - x.2))| ≤ 1
    simpa using mul_nonneg (p m).le (ns_nonneg (x.1 - x.2))⟩ _)
  have I {v : X → ℝ} (h : Sq v) : HI volume (fun x : X => rs 4 (ns (x.1 - x.2)) * psi x * v x) (∑ u ∈ range (xn 1), xc 4 u * ∫ x, gavg cW (xa 1 u) x * (psi x * v x)) :=
    ⟨s.int h, (hi (s.int h)).up.eq (rs_hi F cW (q := 4) (by simp) (psi_h1 F).l2 h) fun y => mul_assoc ..⟩
  rw [← ((I h).sub (hi (c.int h))).2]; simp only [← sub_mul]; refine (s.sub c).cs h ?_
  --> ⊢ ∫ (x : X), (rs 4 (ns (x.1 - x.2)) * psi x - chiW x) ^ 2 ≤ missW
  obtain ⟨A, a, HA⟩ := rmaj_hi F cW (q := 3) (by simp) (psi_h1 F)
  --> A : ℝ;  a : A ≤ radsum cW 3 psi;  HA : HI mt (fun y => rmaj 3 (ds cW y) * psi y.1 ^ 2) A
  have l := (hi s.sq).up.le_ae HA ((ds_ae cW).mono fun y k => by
    --> y : X × ℝ;  k : 0 < ds cW y
    --> ⊢ (rs 4 (ns (y.1.1 - y.1.2)) * psi y.1) ^ 2 ≤ rmaj 3 (ds cW y) * psi y.1 ^ 2
    rw [mul_pow]; /-> ⊢ rs 4 (ns (y.1.1 - y.1.2)) ^ 2 * psi y.1 ^ 2 ≤ rmaj 3 (ds cW y) * psi y.1 ^ 2 -/ exact mul_le_mul_of_nonneg_right (show rs 4 (ds cW y) ^ 2 ≤ _ by simpa [sig] using (radial F k).1 3) (sq_nonneg _))
  --> l : ∫ (x : X), (rs 4 (ns (x.1 - x.2)) * psi x) ^ 2 ≤ A
  have J := (I c).of_eq (fun _ => rfl) (sum_congr rfl fun u m => congrArg _ (((mWM0 F (p m)).kron1 (mWM1 F (p m)) nw (nr 0)).of_eq (fun x => by
    --> u : ℕ;  m : u ∈ range (xn 1);  x : X
    --> ⊢ wT 1 (xa 1 u) (sh x).1 * ga (xa 1 u) 0 ((sh x).2.1 - (sh x).2.2) * (kr nw one (fun r => vT 1 0 (nv + r)) (fun r => vL 1 0 (nv + r)) x * kr (nr 0) one (vT 0 0) (vL 0 0) x) = gavg cW (xa 1 u) x * (psi x * chiW x)
    rw [gavg_W, mul_comm (psi x)]; rfl) rfl).2)
  --> J : HI volume (fun x => rs 4 (ns (x.1 - x.2)) * psi x * chiW x) (∑ u ∈ range (xn 1), xc 4 u * ∑ r ∈ range nw, ∑ s ∈ range (nr 0), WM0 u r s * WM1 u r s)
  have K := Mat.kron1 (fun r t => mMM0 F (nv + r) (nv + t)) (fun r t => mMM1 F (nv + r) (nv + t)) nw nw
  --> K : HI volume (fun x => 1 * 1 * (kr nw one (fun r => vT 1 0 (nv + r)) (fun r => vL 1 0 (nv + r)) x * kr nw one (fun t => vT 1 0 (nv + t)) (fun t => vL 1 0 (nv + t)) x)) (∑ r ∈ range nw, ∑ s ∈ range nw, MM0 0 (nv + r) (nv + s) * MM1 0 (nv + r) (nv + s))
  rw [(hi (s.sub c).sq).eq (((hi s.sq).sub (J.smul 2)).add K) fun x => by simp only [chiW]; /-> x : X  ⊢ (rs 4 (ns (x.1 - x.2)) * psi x - kr nw one (fun r => vT 1 0 (nv + r)) (fun r => vL 1 0 (nv + r)) x) ^ 2 = (rs 4 (ns (x.1 - x.2)) * psi x) ^ 2 - 2 * (rs 4 (ns (x.1 - x.2)) * psi x * kr nw one (fun r => vT 1 0 (nv + r)) (fun r => vL 1 0 (nv + r)) x) + 1 * 1 * (kr nw one (fun r => vT 1 0 (nv + r)) (fun r => vL 1 0 (nv + r)) x * kr nw one (fun r => vT 1 0 (nv + r)) (fun r => vL 1 0 (nv + r)) x) -/ ring]
  --> ⊢ (∫ (x : X), (rs 4 (ns (x.1 - x.2)) * psi x) ^ 2) - 2 * ∑ u ∈ range (xn 1), xc 4 u * ∑ r ∈ range nw, ∑ s ∈ range (nr 0), WM0 u r s * WM1 u r s + ∑ r ∈ range nw, ∑ s ∈ range nw, MM0 0 (nv + r) (nv + s) * MM1 0 (nv + r) (nv + s) ≤ missW
  exact add_le_add (sub_le_sub_right (l.trans (a.trans_eq (radW_eq F (by simp)))) _) le_rfl

lemma resV {v : X → ℝ} (h : Sq v) (y : Sym v) :
    |(∑ u ∈ range (xn 1), xc 4 u * ∫ x, gavg cV (xa 1 u) x * (psi x * v x)) - ∫ x, chiS x * v x| ≤ (fitV + √missV) * √(∫ x, v x ^ 2) := by
  have p {u} (m : u ∈ range (xn 1)) := xa_pos F one_lt_two (mem_range.1 m)
  --> p : ∀ {u : ℕ}, u ∈ range (xn 1) → 0 < xa 1 u
  have e {u w} (m : u ∈ range (xn 1)) (n : w ∈ range (xn 1)) := F.lists_.2.2.2.1 u (mem_range.1 m) w (mem_range.1 n)
  --> e : ∀ {u w : ℕ}, u ∈ range (xn 1) → w ∈ range (xn 1) → tx (tix u w) = xa 1 u + xa 1 w
  have t {u w} (m : u ∈ range (xn 1)) (n : w ∈ range (xn 1)) : 0 < tx (tix u w) := e m n ▸ add_pos (p m) (p n)
  have cs : Sq chiS := sq_kr F _ _ id id; have ca : Sq chiA := sq_kr F _ _ id mate
  have S {u} (m : u ∈ range (xn 1)) {e : ℝ → ℝ} (b : Bd e) := (psi_h1 F).l2.bd ((tw_bd (p m)).mul b.z)
  --> S : ∀ {u : ℕ}, u ∈ range (xn 1) → ∀ {e : ℝ → ℝ}, Bd e → Sq fun x => tw (xa 1 u) x * e x.1.2.2 * psi x
  let f (x : X) := ∑ u ∈ range (xn 1), xc 4 u * (tw (xa 1 u) x * fit 1 u x.1.2.2 * psi x)
  have s : Sq f := Sq.sum _ fun u m => (S m (fit_bd F one_lt_two u)).smul _
  rw [add_mul]; refine (abs_sub_le _ (∫ x, f x * v x) _).trans (add_le_add ?_ ?_)
  --> ⊢ |… - ∫ (x : X), f x * v x| ≤ fitV * √(∫ (x : X), v x ^ 2)
  · rw [(hi (s.int h)).eq (HI.sum _ fun u m => (hi ((S m (fit_bd F one_lt_two u)).int h)).smul (xc 4 u)) fun x => by simp only [f, sum_mul, mul_assoc],
      ← sum_sub_distrib, fitV, sum_mul]
    --> ⊢ |∑ x ∈ range (xn 1), ((xc 4 x * ∫ (x_1 : X), gavg cV (xa 1 x) x_1 * (psi x_1 * v x_1)) - xc 4 x * ∫ (x_1 : X), tw (xa 1 x) x_1 * fit 1 x x_1.1.2.2 * psi x_1 * v x_1)| ≤ ∑ i ∈ range (xn 1), |xc 4 i| * (√(tv ^ 2 * momS (tix i i)) + √(zerr 1 i * momD (tix i i))) * √(∫ (x : X), v x ^ 2)
    refine (abs_sum_le_sum_abs _ _).trans (sum_le_sum fun u m => ?_)
    --> u : ℕ;  m : u ∈ range (xn 1)
    --> ⊢ |(xc 4 u * ∫ (x : X), gavg cV (xa 1 u) x * (psi x * v x)) - xc 4 u * ∫ (x : X), tw (xa 1 u) x * fit 1 u x.1.2.2 * psi x * v x| ≤ |xc 4 u| * (√(tv ^ 2 * momS (tix u u)) + √(zerr 1 u * momD (tix u u))) * √(∫ (x : X), v x ^ 2)
    rw [← mul_sub, abs_mul, mul_assoc, add_mul]; refine mul_le_mul_of_nonneg_left ?_ (abs_nonneg _)
    --> ⊢ |(∫ (x : X), gavg cV (xa 1 u) x * (psi x * v x)) - …| ≤ √(tv ^ 2 * momS (tix u u)) * √(∫ (x : X), v x ^ 2) + √(zerr 1 u * momD (tix u u)) * √(∫ (x : X), v x ^ 2)
    have b := (profm_bd F (p m)).sub (fit_bd F one_lt_two u)
    --> b : Bd fun x => profm (xa 1 u) x - fit 1 u x
    have s1 := S m ((prof_bd (p m).le).sub (profm_bd F (p m))); have s2 := S m b
    --> s1 : Sq fun x => tw (xa 1 u) x * (prof (xa 1 u) x.1.2.2 - profm (xa 1 u) x.1.2.2) * psi x
    --> s2 : Sq fun x => tw (xa 1 u) x * (profm (xa 1 u) x.1.2.2 - fit 1 u x.1.2.2) * psi x
    refine le_trans (le_of_eq (congrArg _ ?_)) ((abs_add_le _ _).trans (add_le_add (s1.cs h ((hi s1.sq).le ((momS_hi F (t m m)).smul _) fun x => ?_))
      (s2.cs h (le_trans (le_of_eq ?_) (sob F (t m m) b (zerr_hi F one_lt_two (mem_range.1 m)))))))
    --> ⊢ … = (∫ (x : X), tw (xa 1 u) x * (prof (xa 1 u) x.1.2.2 - profm (xa 1 u) x.1.2.2) * psi x * v x) + ∫ (x : X), tw (xa 1 u) x * (profm (xa 1 u) x.1.2.2 - fit 1 u x.1.2.2) * psi x * v x
    · rw [sub_eq_iff_eq_add]
      --> ⊢ ∫ (x : X), gavg cV (xa 1 u) x * (psi x * v x) = (… + …) + ∫ (x : X), tw (xa 1 u) x * fit 1 u x.1.2.2 * psi x * v x
      exact ((((hi (s1.int h)).add (hi (s2.int h))).add (hi ((S m (fit_bd F one_lt_two u)).int h))).of_eq (fun x => by rw [gavg_V, tw]; ring) rfl).2
    --> x : X
    --> ⊢ (tw (xa 1 u) x * (prof (xa 1 u) x.1.2.2 - profm (xa 1 u) x.1.2.2) * psi x) ^ 2 ≤ tv ^ 2 * (tw (tx (tix u u)) x * psi x ^ 2)
    · have := pow_le_pow_left₀ (abs_nonneg _) (prof_near F (p m) x.1.2.2) 2
      --> this : |prof (xa 1 u) x.1.2.2 - profm (xa 1 u) x.1.2.2| ^ 2 ≤ tv ^ 2
      rw [sq_abs] at this; rw [e m m, tw_add]; /-> this : (prof (xa 1 u) x.1.2.2 - profm (xa 1 u) x.1.2.2) ^ 2 ≤ tv ^ 2  ⊢ … ≤ tv ^ 2 * (tw (xa 1 u) x * tw (xa 1 u) x * psi x ^ 2) -/ linarith [mul_le_mul_of_nonneg_left this (sq_nonneg (tw (xa 1 u) x * psi x))]
    --> ⊢ ∫ (x : X), (tw (xa 1 u) x * (profm (xa 1 u) x.1.2.2 - fit 1 u x.1.2.2) * psi x) ^ 2 = ∫ (x : X), tw (tx (tix u u)) x * (profm (xa 1 u) x.1.2.2 - fit 1 u x.1.2.2) ^ 2 * psi x ^ 2
    · congr; ext x; rw [e m m, tw_add]; /-> x : X  ⊢ … = tw (xa 1 u) x * tw (xa 1 u) x * … * psi x ^ 2 -/ ring
  --> ⊢ |(∫ (x : X), f x * v x) - ∫ (x : X), chiS x * v x| ≤ √missV * √(∫ (x : X), v x ^ 2)
  have z : ∫ x, chiA x * v x = 0 := by
    have := ((hi (ca.int h)).comp mp_swap).eq ((hi (ca.int h)).smul (-1)) fun x => by rw [y.1, chiA, kr_swap 1 nv one mate (-1) F.mate_]; /-> x : P × P  ⊢ -1 * kr nv one (vT 1 0) (fun r => vL 1 0 (mate r)) x * v x = -1 * (kr nv one (vT 1 0) (fun r => vL 1 0 (mate r)) x * v x) -/ ring
    --> this : ∫ (x : X), chiA x * v x = -1 * ∫ (x : X), chiA x * v x
    linarith
  have r := s.sub (cs.add ca)
  --> r : Sq fun x => f x - (chiS x + chiA x)
  refine le_trans (le_of_eq (congrArg _ ?_)) (r.cs h ?_)
  --> ⊢ (∫ (x : X), f x * v x) - ∫ (x : X), chiS x * v x = ∫ (x : X), (f x - (chiS x + chiA x)) * v x
  · rw [(hi (r.int h)).eq ((hi (s.int h)).sub ((hi (cs.int h)).add (hi (ca.int h)))) fun x => by ring, z, add_zero]
  --> ⊢ ∫ (x : X), (f x - (chiS x + chiA x)) ^ 2 ≤ missV
  choose! A a HA using fun u m w n => sob1 F (t (u := u) (w := w) m n) (((fit_bd F one_lt_two u).mul (fit_bd F one_lt_two w)).sub
    (Bd.sum _ fun j k => (ev_bd (za_pos F two_pos k).le _).smul _)) (perr_hi F u w)
  --> A : ℕ → ℕ → ℝ
  --> a : ∀ u ∈ range (xn 1), ∀ w ∈ range (xn 1), |A u w| ≤ √(perr u w * momD (tix u w)) * √(momS (tix u w))
  --> HA : ∀ u ∈ range (xn 1), ∀ w ∈ range (xn 1), HI volume (fun x => tw (tx (tix u w)) x * (fit 1 u x.1.2.2 * fit 1 w x.1.2.2 - ∑ i ∈ range (zn 0), zp (tri u w) i * ev (za 0 i) (zm 0 i) x.1.2.2) * psi x ^ 2) (A u w)
  have I := (HI.sum _ fun u m => HI.sum _ fun w n => (mom_hi F (t m n) (zp (tri u w))).smul (xc 4 u * xc 4 w)).add
    (HI.sum _ fun u m => HI.sum _ fun w n => (HA u m w n).smul (xc 4 u * xc 4 w))
  replace I := I.of_eq (g := fun x => f x * f x) (fun x => by
    --> x : X
    --> ⊢ ∑ i ∈ range (xn 1), ∑ i_1 ∈ range (xn 1), xc 4 i * xc 4 i_1 * ((tw (tx (tix i i_1)) x * ∑ j ∈ range (zn 0), zp (tri i i_1) j * ev (za 0 j) (zm 0 j) x.1.2.2) * psi x ^ 2) + ∑ i ∈ range (xn 1), ∑ i_1 ∈ range (xn 1), xc 4 i * xc 4 i_1 * (tw (tx (tix i i_1)) x * (fit 1 i x.1.2.2 * fit 1 i_1 x.1.2.2 - ∑ i_2 ∈ range (zn 0), zp (tri i i_1) i_2 * ev (za 0 i_2) (zm 0 i_2) x.1.2.2) * psi x ^ 2) = f x * f x
    simp only [f, sum_mul_sum, ← sum_add_distrib]; refine sum_congr rfl fun u m => sum_congr rfl fun w n => ?_
    --> u : ℕ;  m : u ∈ range (xn 1);  w : ℕ;  n : w ∈ range (xn 1)
    --> ⊢ xc 4 u * xc 4 w * ((tw (tx (tix u w)) x * ∑ j ∈ range (zn 0), zp (tri u w) j * ev (za 0 j) (zm 0 j) x.1.2.2) * psi x ^ 2) + xc 4 u * xc 4 w * (tw (tx (tix u w)) x * (fit 1 u x.1.2.2 * fit 1 w x.1.2.2 - ∑ i ∈ range (zn 0), zp (tri u w) i * ev (za 0 i) (zm 0 i) x.1.2.2) * psi x ^ 2) = xc 4 u * (tw (xa 1 u) x * fit 1 u x.1.2.2 * psi x) * (xc 4 w * (tw (xa 1 w) x * fit 1 w x.1.2.2 * psi x))
    rw [e m n, tw_add]; ring) rfl
  --> I : HI volume (fun x => f x * f x) (∑ i ∈ range (xn 1), ∑ i_1 ∈ range (xn 1), xc 4 i * xc 4 i_1 * ∑ j ∈ range (zn 0), zp (tri i i_1) j * mom (tix i i_1) j + ∑ i ∈ range (xn 1), ∑ i_1 ∈ range (xn 1), xc 4 i * xc 4 i_1 * A i i_1)
  have J : HI volume (fun x => f x * (chiS x + chiA x)) (∑ u ∈ range (xn 1), xc 4 u * ∑ h ∈ range nv, ∑ t ∈ range (nr 0), VM0 u h t * (VM1 u h t + VM1 u (mate h) t)) := by
    simp only [f, sum_mul]
    --> ⊢ HI volume (fun x => ∑ i ∈ range (xn 1), xc 4 i * (tw (xa 1 i) x * fit 1 i x.1.2.2 * psi x) * (chiS x + chiA x)) …
    exact HI.sum _ fun u m => ((((mVM0 F (p m)).kron1 (mVM1 F u) nv (nr 0)).add ((mVM0 F (p m)).kron1 (fun r => mVM1 F u (mate r)) nv (nr 0))).smul (xc 4 u)).of_eq
      (fun x => by simp only [wT_zero, chiS, chiA, psi, fn]; simp only [sh]; ring) (by simp only [mul_add (VM0 _ _ _), sum_add_distrib])
  have K := (((mMM0 F).kron1 (mMM1 F) nv nv).add (((mMM0 F).kron1 (fun r t => mMM1 F r (mate t)) nv nv).smul 2)).add ((mMM0 F).kron1 (fun r t => mMM1 F (mate r) (mate t)) nv nv)
  rw [(hi r.sq).eq ((I.sub (J.smul 2)).add K) fun x => by simp only [chiS, chiA]; ring]
  refine add_le_add (sub_le_sub_right (add_le_add le_rfl (sum_le_sum fun u m => sum_le_sum fun w n => (le_abs_self _).trans ?_)) _) (le_of_eq ?_)
  --> u : ℕ;  m : u ∈ range (xn 1);  w : ℕ;  n : w ∈ range (xn 1)
  --> ⊢ |xc 4 u * xc 4 w * A u w| ≤ |xc 4 u * xc 4 w| * (√(perr u w * momD (tix u w)) * √(momS (tix u w)))
  · rw [abs_mul]; /-> ⊢ |xc 4 u * xc 4 w| * |A u w| ≤ |xc 4 u * xc 4 w| * (√(perr u w * momD (tix u w)) * √(momS (tix u w))) -/ exact mul_le_mul_of_nonneg_left (a u m w n) (abs_nonneg _)
  --> ⊢ ∑ r ∈ range nv, ∑ s ∈ range nv, MM0 0 r s * MM1 0 r s + 2 * ∑ r ∈ range nv, ∑ s ∈ range nv, MM0 0 r s * MM1 0 r (mate s) + ∑ r ∈ range nv, ∑ s ∈ range nv, MM0 0 r s * MM1 0 (mate r) (mate s) = ∑ h ∈ range nv, ∑ k ∈ range nv, MM0 0 h k * (MM1 0 h k + 2 * MM1 0 h (mate k) + MM1 0 (mate h) (mate k))
  · simp only [mul_sum, ← sum_add_distrib]; /-> ⊢ ∑ x ∈ range nv, ∑ x_1 ∈ range nv, (MM0 0 x x_1 * MM1 0 x x_1 + 2 * (MM0 0 x x_1 * MM1 0 x (mate x_1)) + MM0 0 x x_1 * MM1 0 (mate x) (mate x_1)) = … -/ exact sum_congr rfl fun _ _ => sum_congr rfl fun _ _ => by ring

lemma residual {v : X → ℝ} (h : H1 v) (y : Sym v) : B 1 lower psi v ≤ resA * √(∫ x, v x ^ 2) + resB * √(K1 v) := by
  have p := psi_h1 F; have q : H1 (fn 2 0 0) := (good_fn F (by simp)).h; have s : Sq (lap 2) := (good_fn F (by simp)).s
  --> p : H1 psi
  have cs : Sq chiS := sq_kr F _ _ id id; have cw : Sq chiW := sq_kr F ..
  have BS : HI volume (fun x => lap 2 x * psi x) kinBS := (lap_hi (mBS0 F) (mBS1 F) (nr 0) one).of_eq (fun _ => rfl) (by simp only [one, one_mul, kinBS])
  have k : KK psi v - KK (fn 2 0 0) v ≤ √missK * √(K1 v) := by
    have sq {f g : X → ℝ} (hf : H1 f) (hg : H1 g) (a : ℝ) : K1 (fun x => a * f x + -1 * g x) = a ^ 2 * K1 f - 2 * a * KK f g + K1 g := by
      rw [← KK_self, KK_lin hf hg (hf.lin hg _ _), KK_comm f, KK_comm g, KK_lin hf hg hf, KK_lin hf hg hg, KK_comm g f, KK_self, KK_self]; /-> ⊢ a * (a * K1 f + -1 * KK f g) + -1 * (a * KK f g + -1 * K1 g) = a ^ 2 * K1 f - 2 * a * KK f g + K1 g -/ ring
    have e : K1 (fun x => 1 * psi x + -1 * fn 2 0 0 x) = missK := by
      rw [sq p q, K1_psi F, KK_comm, KK_lap F (by simp) p (sym_fn F three_pos), BS.2, ← KK_self,
        (KK_lap F (by simp) q (sym_fn F (by simp))).trans (lap_hi (mBB0 F) (mBB1 F) (nr 2) one).2]
      --> ⊢ 1 ^ 2 * kinE - 2 * 1 * kinBS + ∑ r ∈ range (nr 2), ∑ t ∈ range (nr 2), one t * (BB0 1 r t * BB1 0 r t + BB0 0 r t * BB1 1 r t) = missK
      simp only [missK, one, one_mul]; /-> ⊢ 1 ^ 2 * kinE - 2 * 1 * kinBS + ∑ x ∈ range (nr 2), ∑ x_1 ∈ range (nr 2), (BB0 1 x x_1 * BB1 0 x x_1 + BB0 0 x x_1 * BB1 1 x x_1) = ∑ x ∈ range (nr 2), ∑ x_1 ∈ range (nr 2), (BB0 1 x x_1 * BB1 0 x x_1 + BB0 0 x x_1 * BB1 1 x x_1) - 2 * kinBS + kinE -/ ring
    refine le_sqrt_mul (e ▸ K1_nonneg _) fun t => ?_
    --> t : ℝ  ⊢ 2 * t * (KK psi v - KK (fn 2 0 0) v) ≤ t ^ 2 * missK + K1 v
    have := (K1_nonneg _).trans_eq (sq (p.lin q 1 (-1)) h t)
    --> this : 0 ≤ (t ^ 2 * K1 fun x => 1 * psi x + -1 * fn 2 0 0 x) - 2 * t * KK (fun x => 1 * psi x + -1 * fn 2 0 0 x) v + K1 v
    rw [e, KK_lin p q h] at this; /-> this : 0 ≤ t ^ 2 * missK - 2 * t * (1 * KK psi v + -1 * KK (fn 2 0 0) v) + K1 v -/ linarith
  rw [KK_lap F (f := 2) (by simp) h y] at k
  --> k : KK psi v - ∫ (x : X), lap 2 x * v x ≤ √missK * √(K1 v)
  have r := (s.sub ((cs.smul (2 * Zc)).sub cw)).sub (p.l2.smul lower)
  --> r : Sq fun x => lap 2 x - (2 * Zc * chiS x - chiW x) - lower * psi x
  have t := r.cs h.l2 (A := missT) (le_of_eq (by
    --> ⊢ ∫ (x : X), (lap 2 x - (2 * Zc * chiS x - chiW x) - lower * psi x) ^ 2 = missT
    have e (x) : kr (nv + nw) wt (vT 1 0) (vL 1 0) x = 2 * Zc * chiS x - chiW x := by
      simp only [kr, chiS, chiW, sum_range_add, mul_sum, sub_eq_add_neg, ← sum_neg_distrib]
      --> ⊢ ∑ r ∈ range nv, wt r * (vT 1 0 r (sh x).1 * vL 1 0 r (sh x).2) + ∑ x_1 ∈ range nw, wt (nv + x_1) * (vT 1 0 (nv + x_1) (sh x).1 * vL 1 0 (nv + x_1) (sh x).2) = ∑ i ∈ range nv, 2 * Zc * (one i * (vT 1 0 i (sh x).1 * vL 1 0 i (sh x).2)) + ∑ x_1 ∈ range nw, -(one x_1 * (vT 1 0 (nv + x_1) (sh x).1 * vL 1 0 (nv + x_1) (sh x).2))
      congr 1 <;> refine sum_congr rfl fun r m => ?_ <;> simp [wt, mem_range.1 m]
    have TT := (((mBB0 F (k := 2) (by simp)).kron1 (mBB1 F (k := 0) (by simp)) (nr 2) (nr 2)).add ((mBB0 F (k := 0) (by simp)).kron1 (mBB1 F (k := 2) (by simp)) (nr 2) (nr 2))).add
      (((mBB0 F (k := 1) (by simp)).kron1 (w := fun _ => 1) (l := vL 2 0) (l' := vL 2 1)
        (fun r t => (mBB1 F (k := 1) (by simp) t r).of_eq (fun _ => congrArg _ (mul_comm ..)) rfl) (nr 2) (nr 2)).smul 2)
    rw [(hi r.sq).eq ((((TT.sub ((lap_hi (mBM0 F) (mBM1 F) (nv + nw) wt).smul 2)).add ((mMM0 F).kron (mMM1 F) (nv + nw) (nv + nw) wt wt)).add
      ((((mMS0 F).kron (mMS1 F) (nv + nw) (nr 0) wt one).sub BS).smul (2 * lower))).add ((nrm_hi F).smul (lower ^ 2))) fun x => by
        --> x : X  ⊢ (long)
        simp only [e, lap, psi, fn, kl, reduceIte, Nat.reduceEqDiff, Nat.reduceSub]; ring]
    simp only [missT, sum_add_distrib, ← mul_sum _ _ (2 : ℝ), one, mul_one]))
  --> t : |∫ (x : X), (lap 2 x - (2 * Zc * chiS x - chiW x) - lower * psi x) * v x| ≤ √missT * √(∫ (x : X), v x ^ 2)
  rw [(hi (r.int h.l2)).eq (((hi (s.int h.l2)).sub (((hi (cs.int h.l2)).smul (2 * Zc)).sub (hi (cw.int h.l2)))).sub ((hi (p.l2.int h.l2)).smul lower)) fun x => by ring] at t
  --> t : |(∫ (x : X), lap 2 x * v x) - ((2 * Zc * ∫ (x : X), chiS x * v x) - ∫ (x : X), chiW x * v x) - lower * ∫ (x : X), psi x * v x| ≤ √missT * √(∫ (x : X), v x ^ 2)
  have Z := F.gap_.1
  --> Z : 0 ≤ Zc
  rw [B, resA, resB, charge_eq]
  --> ⊢ ((1 * KK psi v + ∫ (x : X), cou cW x * (psi x * v x)) - 2 * Zc * ∫ (x : X), cou cV x * (psi x * v x)) - lower * ∫ (x : X), psi x * v x ≤ (√missT + (√(radW 2) + √missW) + 2 * Zc * (√(radV 2) + (fitV + √missV))) * √(∫ (x : X), v x ^ 2) + (√missK + (√(radW 2) + 2 * Zc * √(radV 2)) * √(4 * hb)) * √(K1 v)
  linarith [(abs_le.1 t).2, (abs_le.1 (short_fit F cW (radW_eq F (by simp)).le h)).2, (abs_le.1 (resW F h.l2)).2,
    mul_le_mul_of_nonneg_left (abs_le.1 (short_fit F cV (radV_le F (by simp)) h)).1 Z, mul_le_mul_of_nonneg_left (abs_le.1 (resV F h.l2 y)).1 Z]

theorem bounds : Claim lower ∧ ¬Claim upper := by
  have p := psi_h1 F; have y : Sym psi := sym_fn F three_pos
  --> p : H1 psi
  have e (E : ℝ) : B 1 E psi psi = kinE + (∫ x, cou cW x * (psi x * psi x)) - 2 * Zc * (∫ x, cou cV x * (psi x * psi x)) - E * nrm := by
    rw [B, KK_self, K1_psi F, (nrm_hi F).2, charge_eq, one_mul]
  have W (q) (h : q < 2) := (cou_le F cW q (.inl h) p).trans_eq (radW_eq F (by omega))
  --> W : ∀ q < 2, sig q * ∫ (x : X), cou cW x * (psi x * psi x) ≤ radW q
  have V (q) (h : q < 2) := mul_le_mul_of_nonneg_left ((cou_le F cV q (.inl h) p).trans (radV_le F (by omega))) F.gap_.1
  --> V : ∀ q < 2, Zc * (sig q * ∫ (x : X), cou cV x * (psi x * psi x)) ≤ Zc * radV q
  have s0 : sig 0 = -1 := by simp [sig]
  have s1 : sig 1 = 1 := by simp [sig]
  refine ⟨?_, not_claim p y (by linarith [e upper, F.upper_, s1 ▸ W 1 one_lt_two, s0 ▸ V 0 two_pos])⟩
  --> ⊢ Claim lower
  rcases F.lower_ with ⟨z, l⟩ | ⟨l, t⟩
  --> z : xn 3 = 0;  l : lower ≤ rho
  · refine claim_of_sym fun f h c s => ((gap F).2 f h c s (by simp [screen, scn, z])).trans ?_
    --> f : X → ℝ;  h : H1 f;  c : HasCompactSupport f;  s : Sym f  ⊢ B (1 - theta) rho f f ≤ B 1 lower f f
    simp only [B, KK_self]
    --> ⊢ (((1 - theta) * K1 f + ∫ (x : X), cou cW x * (f x * f x)) - 2 * charge * ∫ (x : X), cou cV x * (f x * f x)) - rho * ∫ (x : X), f x * f x ≤ ((1 * K1 f + ∫ (x : X), cou cW x * (f x * f x)) - 2 * charge * ∫ (x : X), cou cV x * (f x * f x)) - lower * ∫ (x : X), f x * f x
    linarith [mul_nonneg F.gap_.2.1.le (K1_nonneg f), mul_le_mul_of_nonneg_right l (integral_nonneg (μ := volume) fun x => mul_self_nonneg (f x))]
  --> l : lower < rho
  --> t : resA ^ 2 / (rho - lower) + resB ^ 2 / theta < kinE - radW 0 - 2 * Zc * radV 1 - lower * nrm
  · exact temple (gap F) p y F.gap_.2.1 l (fun v => residual F) (by linarith [e lower, s0 ▸ W 0 two_pos, s1 ▸ V 1 one_lt_two])

end KH
end

theorem main : Facts → Claim (-0.289006241690) ∧ ¬Claim (-0.289006238444) := fun F => by
  --> ⊢ Claim (-0.289006241690) ∧ ¬Claim (-0.289006238444)
  have h := KH.bounds F
  --> h : Claim Numerics.lower ∧ ¬Claim Numerics.upper
  unfold Numerics.lower Numerics.upper at h
  --> h : Claim (-0.289006241690) ∧ ¬Claim (-0.289006238444)
  exact h
```
